# Free energy of a directed polymer in a random medium: bounds proved in Lean

## Problem

Each site of the square lattice has weight 1 or 3, independently and with equal probability. Z(n) is the sum, over the 2ⁿ paths that start at the origin and take n steps east or north, of the product of the weights of the n sites that the path steps from. The number is the quenched free energy: the limit of E[log Z(n)]/n, with the natural logarithm.

## Result

The exact value is between 1.378090408072 and 1.378091014116. The gap is 4.4e-7 of its size. This result is probabilistic: some of the numerical facts use random numbers, and the proof shows that the chance of a false bound passing is at most 10⁻⁹.

## The claim in Lean 4

```lean
import Mathlib

namespace Problem

noncomputable section

abbrev Site := ℕ × ℕ

def box (n : ℕ) : Finset Site := Finset.range n ×ˢ Finset.range n

/-- `partition A n x` sums over the paths of `n` steps from `x`, where the sites in `A` have weight 3. -/
def partition (A : Finset Site) : ℕ → Site → ℝ
  | 0, _ => 1
  | n + 1, x => (if x ∈ A then 3 else 1) * (partition A n (x + (1, 0)) + partition A n (x + (0, 1)))

/-- Only the weights in `box n` matter. -/
def meanLog (n : ℕ) : ℝ := (∑ A ∈ (box n).powerset, Real.log (partition A n 0)) / 2 ^ (box n).card

end

end Problem

noncomputable def value : ℝ :=
  Filter.limsup (fun n : ℕ => Problem.meanLog n / (n : ℝ)) Filter.atTop

def Lower (b : ℝ) : Prop := b ≤ value

def Upper (b : ℝ) : Prop := value ≤ b
```

## Numerical facts for the lower bound

The proof assumes some finite numerical facts, as the proposition `Facts`, with their definitions in the namespace `Numerics`. They were checked in ball arithmetic by a generated program, which isn't shown.

Some assertions are random. `Passes d` says that those hold for a draw `d` of independent uniform numbers, whose law is `Chance.law`. Of them, `Facts` says only that they hold with probability above 10⁻⁹.

## Proof for the lower bound

Comments that start with `-->` or `/->` are Lean's own output: what is new in the first goal and its hypotheses before the next tactic, apart from very long entries. In them, … is a subterm that hasn't changed since that goal or hypothesis was last shown.

```lean
theorem literals : Numerics.NZ = 2 ∧ Numerics.Claim = 1.378090401970 := ⟨rfl, rfl⟩
attribute [irreducible] Numerics.Anchor
attribute [irreducible] Numerics.At
attribute [irreducible] Numerics.AuxChan
attribute [irreducible] Numerics.Bias
attribute [irreducible] Numerics.Claim
attribute [irreducible] Numerics.Cmax
attribute [irreducible] Numerics.Coef
attribute [irreducible] Numerics.Flux
attribute [irreducible] Numerics.Kill
attribute [irreducible] Numerics.Lever
attribute [irreducible] Numerics.Mix
attribute [irreducible] Numerics.NZ
attribute [irreducible] Numerics.Owner
attribute [irreducible] Numerics.Piece
attribute [irreducible] Numerics.Rate
attribute [irreducible] Numerics.Scale
attribute [irreducible] Numerics.Sign
attribute [irreducible] Numerics.Slot
attribute [irreducible] Numerics.Slots
attribute [irreducible] Numerics.Term
attribute [irreducible] Numerics.Twin
attribute [irreducible] Numerics.Unit
attribute [irreducible] Numerics.Wgt
attribute [irreducible] Numerics.Worth
attribute [irreducible] Numerics.d_exp
attribute [irreducible] Numerics.d_int

section -- Eng.Run


/-! The two provers, cut out of `Numerics.verify` as functions of the random numbers that they may see. -/

namespace Eng
open Finset Numerics

structure Run where
  (start comb word : ℕ → ℕ)
  hint : ℕ → ℕ → ℕ

structure Print where
  (across along : ℕ → ℕ)

noncomputable def Print.column (F : Print) (m o j : ℕ) : ℝ :=
  let total (f : ℕ → ℕ) : ℕ := ∑ i ∈ range (rows m o j), F.across i * f (whole m o i j)
  if m = 0 then F.across j else ((total (· / 4294967296) - total fun _ => 1073741824) * 4294967296 + total (· % 4294967296)) * grain m

noncomputable def Print.dual (F : Print) (m o j : ℕ) : ℝ :=
  let f := Owner (Slot m o j)
  if f 0 = m ∧ f 1 = o ∧ f 2 = j then F.column (f 0) (f 1) (f 2) else F.column m o j

lemma dual_column (F : Print) (m o j : ℕ) : F.dual m o j = F.column m o j := ite_eq_right_iff.2 fun h => by rw [h.1, h.2.1, h.2.2]

@[simp] lemma dual_zero (F : Print) (o j : ℕ) : F.dual 0 o j = F.across j := by rw [dual_column, Print.column, if_pos rfl]

@[simp] lemma trim_eq (x y : ℝ) : trim x y = x := add_sub_cancel_right x y

/-- Ends a chain of `let`s at `name`, with `start` and `comb` as parameters. -/
def upTo (name : Lean.Name) : Lean.Expr → Lean.Expr
  | .letE n t v b d =>
    if n == `start || n == `comb then .lam n t (upTo name b) .default
    else .letE n t v (if n == name then .bvar 0 else upTo name b) d
  | e => e

elab "prover%" name:ident : term => do
  let .letE _ _ (.lam t nat (.lam _ _ e _) i) _ _ := (← Lean.getConstInfo ``verify).value!.bindingBody!.letBody!.letBody!.letBody!
    | throwError "run not found"
  return .lam t nat ((upTo name.getId e).lowerLooseBVars 1 1) i

elab "kernel%" : term => do
  let some (.letE f t _ (.letE _ _ e _ _) _) := (← Lean.getConstInfo ``verify).value!.find? (· matches .letE `f _ _ (.letE `kernel ..) _)
    | throwError "kernel not found"
  return .lam `u t (.lam f t (e.lowerLooseBVars (e.looseBVarRange - 1) (e.looseBVarRange - 2)) .default) .default

noncomputable def kernel : (ℕ → ℕ) → (ℕ → ℕ) → ℕ → ℕ → ℕ := kernel%

noncomputable def prover1 : ℕ → (ℕ → ℕ) → ℕ → ℕ → ℕ := prover% hint

noncomputable def prover2 : ℕ → (ℕ → ℕ) → (ℕ → ℕ) → ℕ → ℕ := prover% word

attribute [irreducible] prover1 prover2

noncomputable def answers (t : ℕ) (s c : ℕ → ℕ) : Run :=
  let x (s : ℕ → ℕ) i := ∑ l ∈ range 8, s (l + 8 * i)
  ⟨x s, x c, prover2 t (x s) (x c), prover1 t (x s)⟩

end Eng

end

section -- Eng.Op


/-! Vectors with components indexed by `ℕ`, square-summable signals on `ℤ`, and the basic operators on them. -/

namespace Eng
open Finset
open scoped RealInnerProductSpace BoundedContinuousFunction

noncomputable section

-- The default path goes through étale algebras, which the kernels would have to replay.
attribute [instance high] DivisionSemiring.to_moduleIsTorsionFree

-- Otherwise `gcongr` first tries the lemmas for ordered groups, which fail slowly.
attribute [gcongr high + 2] mul_le_mul_of_nonneg_left mul_le_mul_of_nonneg_right div_le_div_of_nonneg_right div_le_div_of_nonneg_left
attribute [gcongr high + 1] mul_le_mul div_le_div₀

variable {n m k i j a b : ℕ}

section
variable {E F : Type} [NormedAddCommGroup E] [InnerProductSpace ℝ E] [NormedAddCommGroup F] [InnerProductSpace ℝ F]

def Adj (S : E →L[ℝ] F) (T : F →L[ℝ] E) : Prop := ∀ f g, ⟪S f, g⟫ = ⟪f, T g⟫

lemma Adj.symm {S : E →L[ℝ] F} {T} (h : Adj S T) : Adj T S := fun f g => by rw [real_inner_comm, ← h, real_inner_comm]

lemma norm_le_of_inner {f : E} {C : ℝ} (h0 : 0 ≤ C) (h : ∀ g, ⟪g, f⟫ ≤ C * ‖g‖) : ‖f‖ ≤ C := by
  nlinarith [h f, real_inner_self_eq_norm_sq f]

lemma Adj.norm_le {S : E →L[ℝ] F} {T} (h : Adj S T) {C : ℝ} (h0 : 0 ≤ C) (hS : ∀ f, ‖S f‖ ≤ C * ‖f‖) (g : F) :
    ‖T g‖ ≤ C * ‖g‖ :=
  norm_le_of_inner (by positivity) fun f => by grw [← h _ _, real_inner_le_norm, hS, mul_right_comm]

def dyad (u : F) (v : E) : E →L[ℝ] F := (innerSL ℝ v).smulRight u

@[simp] lemma dyad_apply (u : F) (v w : E) : dyad u v w = ⟪v, w⟫ • u := rfl

end

lemma sum_range_lt {M : Type} [AddCommMonoid M] (h : a ≤ n) (f : ℕ → M) :
    ∑ i ∈ range n, (if i < a then f i else 0) = ∑ i ∈ range a, f i := by
  rw [← sum_filter]; congr 1; /-> ⊢ {a_1 ∈ range n | a_1 < a} = range a -/ grind

def Vec (n : ℕ) : Type := EuclideanSpace ℝ (Fin n)
deriving NormedAddCommGroup, InnerProductSpace ℝ, CompleteSpace

instance : FiniteDimensional ℝ (Vec n) := inferInstanceAs (FiniteDimensional ℝ (EuclideanSpace ℝ (Fin n)))

def nth (v : Vec n) (i : ℕ) : ℝ := if h : i < n then WithLp.ofLp v ⟨i, h⟩ else 0

def vec (n : ℕ) (f : ℕ → ℝ) : Vec n := WithLp.toLp 2 fun i : Fin n => f i

def axis (n i : ℕ) : Vec n := vec n fun j => if j = i then 1 else 0

@[simp] lemma nth_vec (f : ℕ → ℝ) : nth (vec n f) i = if i < n then f i else 0 := rfl

lemma nth_of_le (v : Vec n) (h : n ≤ i) : nth v i = 0 := dif_neg h.not_gt

@[ext] lemma Vec.ext {u v : Vec n} (h : ∀ i < n, nth u i = nth v i) : u = v :=
  PiLp.ext fun i => by simpa [nth] using h i i.2

lemma inner_nth (u v : Vec n) : ⟪u, v⟫ = ∑ i ∈ range n, nth u i * nth v i :=
  (PiLp.inner_apply u v).trans (by simp [sum_range, nth, mul_comm])

lemma inner_vec (f : ℕ → ℝ) (v : Vec n) : ⟪vec n f, v⟫ = ∑ i ∈ range n, f i * nth v i :=
  (inner_nth _ _).trans (sum_congr rfl (by simp +contextual))

@[simp] lemma inner_axis (v : Vec n) : ⟪axis n i, v⟫ = nth v i := by simp +contextual [axis, inner_vec, nth_of_le]

@[simp] lemma inner_axis' (v : Vec n) : ⟪v, axis n i⟫ = nth v i := by rw [real_inner_comm, inner_axis]

@[simp] lemma nth_axis : nth (axis n i) j = if j = i ∧ j < n then 1 else 0 := by rw [axis, nth_vec]; /-> ⊢ (if j < n then if j = i then 1 else 0 else 0) = if j = i ∧ j < n then 1 else 0 -/ grind

@[simp] lemma nth_zero : nth (0 : Vec n) i = 0 := by rw [← inner_axis, inner_zero_right]

@[simp] lemma nth_add (u v : Vec n) : nth (u + v) i = nth u i + nth v i := by simp only [← inner_axis, inner_add_right]

@[simp] lemma nth_sub (u v : Vec n) : nth (u - v) i = nth u i - nth v i := by simp only [← inner_axis, inner_sub_right]

@[simp] lemma nth_neg (v : Vec n) : nth (-v) i = -nth v i := by simp only [← inner_axis, inner_neg_right]

@[simp] lemma nth_smul (c : ℝ) (v : Vec n) : nth (c • v) i = c * nth v i := by simp only [← inner_axis, inner_smul_right]

@[simp] lemma nth_ite (P : Prop) [Decidable P] (u v : Vec n) : nth (if P then u else v) i = if P then nth u i else nth v i :=
  apply_ite (nth · i) ..

@[simp] lemma nth_sum {ι : Type} (s : Finset ι) (v : ι → Vec n) : nth (∑ a ∈ s, v a) i = ∑ a ∈ s, nth (v a) i := by
  simp only [← inner_axis, inner_sum]

lemma norm_sq_nth (v : Vec n) : ‖v‖ ^ 2 = ∑ i ∈ range n, nth v i ^ 2 := by
  rw [← real_inner_self_eq_norm_sq, inner_nth]; /-> ⊢ ∑ i ∈ range n, nth v i * nth v i = ∑ i ∈ range n, nth v i ^ 2 -/ simp only [sq]

lemma norm_vec (f : ℕ → ℝ) : ‖vec n f‖ = √(∑ i ∈ range n, f i ^ 2) := by
  rw [← Real.sqrt_sq (norm_nonneg _), norm_sq_nth, sum_congr rfl]; /-> ⊢ ∀ x ∈ range n, nth (vec n f) x ^ 2 = f x ^ 2 -/ simp +contextual

lemma sum_nth_sq_le (v : Vec n) : ∑ i ∈ range a, nth v i ^ 2 ≤ ‖v‖ ^ 2 := by
  rw [norm_sq_nth, ← sum_range_lt (le_max_left a n), ← sum_range_lt (le_max_right a n)]
  --> ⊢ (∑ i ∈ range (max a n), if i < a then nth v i ^ 2 else 0) ≤ ∑ i ∈ range (max a n), if i < n then nth v i ^ 2 else 0
  exact sum_le_sum fun i _ => by have := sq_nonneg (nth v i); /-> i : ℕ;  x✝ : i ∈ range (max a n);  this : 0 ≤ nth v i ^ 2  ⊢ (if i < a then nth v i ^ 2 else 0) ≤ if i < n then nth v i ^ 2 else 0 -/ grind [nth_of_le]

lemma norm_axis_le : ‖axis n i‖ ≤ 1 := by
  rw [norm_eq_sqrt_real_inner, inner_axis, nth_axis]; /-> ⊢ √(if i = i ∧ i < n then 1 else 0) ≤ 1 -/ split_ifs <;> simp

/-- An `a` by `b` matrix, padded with zeros. -/
def mat (a b : ℕ) (M : ℕ → ℕ → ℝ) : Vec m →L[ℝ] Vec n := ∑ i ∈ range a, ∑ j ∈ range b, M i j • dyad (axis n i) (axis m j)

lemma inner_mat (M : ℕ → ℕ → ℝ) (u : Vec n) (v : Vec m) :
    ⟪u, mat a b M v⟫ = ∑ i ∈ range a, ∑ j ∈ range b, M i j * (nth v j * nth u i) := by
  simp [mat, inner_sum, inner_smul_right]

lemma nth_mat (M : ℕ → ℕ → ℝ) (v : Vec m) :
    nth (mat a b M v : Vec n) i = if i < a ∧ i < n then ∑ j ∈ range b, M i j * nth v j else 0 := by
  simp [mat, ite_and]

lemma adj_mat (M : ℕ → ℕ → ℝ) : Adj (mat a b M : Vec m →L[ℝ] Vec n) (mat b a fun i j => M j i) := fun u v => by
  --> ⊢ ⟪(mat a b M) u, v⟫ = ⟪u, (mat b a fun i j => M j i) v⟫
  rw [real_inner_comm, inner_mat, inner_mat, sum_comm]; /-> ⊢ ∑ y ∈ range b, ∑ x ∈ range a, M x y * (nth u y * nth v x) = ∑ i ∈ range b, ∑ j ∈ range a, M j i * (nth v j * nth u i) -/ simp only [mul_comm]

lemma norm_mat_le (M : ℕ → ℕ → ℝ) (v : Vec m) :
    ‖(mat a b M v : Vec n)‖ ≤ √(∑ i ∈ range a, ∑ j ∈ range b, M i j ^ 2) * ‖v‖ := by
  refine norm_le_of_inner (by positivity) fun u => ?_
  --> u : Vec n  ⊢ ⟪u, (mat a b M) v⟫ ≤ √(∑ i ∈ range a, ∑ j ∈ range b, M i j ^ 2) * ‖v‖ * ‖u‖
  grw [inner_mat, ← sum_product', Real.sum_mul_le_sqrt_mul_sqrt, sum_product, sum_product, mul_assoc]
  --> ⊢ √(∑ x ∈ range a, ∑ y ∈ range b, M (x, y).1 (x, y).2 ^ 2) * √(∑ x ∈ range a, ∑ y ∈ range b, (nth v (x, y).2 * nth u (x, y).1) ^ 2) ≤ … * (‖v‖ * ‖u‖)
  gcongr
  --> ⊢ √(∑ x ∈ range a, ∑ y ∈ range b, (nth v (x, y).2 * nth u (x, y).1) ^ 2) ≤ ‖v‖ * ‖u‖
  simp only [mul_pow, ← sum_mul, ← mul_sum]
  --> ⊢ √((∑ i ∈ range b, nth v i ^ 2) * ∑ i ∈ range a, nth u i ^ 2) ≤ ‖v‖ * ‖u‖
  grw [sum_nth_sq_le, sum_nth_sq_le, ← mul_pow, Real.sqrt_sq (by positivity)]

lemma norm_mat_band {M : ℕ → ℕ → ℝ} {l : ℕ} (h : ∀ i < a, ∀ j < b, |M i j| ≤ if i + k = j + l then 1 else 0) (v : Vec m) :
    ‖(mat a b M v : Vec n)‖ ≤ ‖v‖ := by
  have e (a k c : ℕ) (x : ℝ) : ∑ i ∈ range a, (if i + k = c then 1 else 0) * x ^ 2 ≤ x ^ 2 := by
    grw [← sum_mul, sum_boole, card_le_one.2 (by simp; omega)]; /-> ⊢ ↑1 * x ^ 2 ≤ x ^ 2 -/ simp
  have h1 := inner_mat (a := a) (b := b) M (mat a b M v : Vec n) v
  --> h1 : ⟪(mat a b M) v, (mat a b M) v⟫ = ∑ i ∈ range a, ∑ j ∈ range b, M i j * (nth v j * nth ((mat a b M) v) i)
  generalize (mat a b M v : Vec n) = u at h1
  --> u : Vec n;  h1 : ⟪u, u⟫ = ∑ i ∈ range a, ∑ j ∈ range b, M i j * (nth v j * nth u i)  ⊢ ‖u‖ ≤ ‖v‖
  have h2 : 2 * ⟪u, u⟫ ≤ ‖v‖ ^ 2 + ‖u‖ ^ 2 := by
    grw [← sum_nth_sq_le (a := b) v, ← sum_nth_sq_le (a := a) u, ← sum_le_sum fun j _ => e a k (j + l) (nth v j),
      ← sum_le_sum fun i _ => e b l (i + k) (nth u i), sum_comm]
    --> ⊢ 2 * ⟪u, u⟫ ≤ ∑ y ∈ range a, ∑ x ∈ range b, (if y + k = x + l then 1 else 0) * nth v x ^ 2 + ∑ i ∈ range a, ∑ i_1 ∈ range b, (if i_1 + l = i + k then 1 else 0) * nth u i ^ 2
    simp only [h1, mul_sum, ← sum_add_distrib, eq_comm (a := _ + l), ← mul_add, mul_left_comm (2 : ℝ) (M ..)]
    --> ⊢ ∑ x ∈ range a, ∑ x_1 ∈ range b, M x x_1 * (2 * (nth v x_1 * nth u x)) ≤ ∑ x ∈ range a, ∑ x_1 ∈ range b, (if x + k = x_1 + l then 1 else 0) * (nth v x_1 ^ 2 + nth u x ^ 2)
    gcongr ∑ i ∈ _, ∑ j ∈ _, ?_ with i hi j hj
    --> i : ℕ;  hi : i ∈ range a;  j : ℕ;  hj : j ∈ range b
    --> ⊢ M i j * (2 * (nth v j * nth u i)) ≤ (if i + k = j + l then 1 else 0) * (nth v j ^ 2 + nth u i ^ 2)
    grw [← h i (mem_range.1 hi) j (mem_range.1 hj), le_abs_self (M i j * _), ← sq_abs, ← sq_abs (nth u i), ← two_mul_le_add_sq]
    --> ⊢ |M i j * (2 * (nth v j * nth u i))| ≤ |M i j| * (2 * |nth v j| * |nth u i|)
    simp [mul_assoc]
  exact le_of_sq_le_sq (by linarith [real_inner_self_eq_norm_sq u]) (norm_nonneg _)

def resize (n : ℕ) : Vec m →L[ℝ] Vec n := mat n m fun i j => if j = i then 1 else 0

@[simp] lemma nth_resize (v : Vec m) : nth (resize n v) i = if i < n then nth v i else 0 := by
  simp [resize, nth_mat]; /-> ⊢ (if i < n then if i < m then nth v i else 0 else 0) = if i < n then nth v i else 0 -/ grind [nth_of_le]

lemma adj_resize : Adj (resize n) (resize m) := by
  simpa only [resize, eq_comm] using adj_mat fun i j => if j = i then 1 else 0

lemma resize_resize (h : m ≤ n) (v : Vec m) : resize m (resize n v) = v := by ext i hi; /-> i : ℕ;  hi : i < m  ⊢ nth ((resize m) ((resize n) v)) i = nth v i -/ simp [hi, hi.trans_le h]

def Sig (n : ℕ) : Type := lp (fun _ : ℤ => Vec n) 2
deriving NormedAddCommGroup, InnerProductSpace ℝ, CompleteSpace

abbrev Op (n : ℕ) := Sig n →L[ℝ] Sig n

namespace Sig

@[coe] def val (f : Sig n) : ℤ → Vec n := Subtype.val f

instance : CoeFun (Sig n) fun _ => ℤ → Vec n := ⟨val⟩

variable (f g : Sig n) (x : ℤ)

@[ext] lemma ext {f g : Sig n} (h : ∀ x, f x = g x) : f = g := Subtype.ext (funext h)

@[simp] lemma val_zero : (0 : Sig n) x = 0 := rfl
@[simp] lemma val_add : (f + g) x = f x + g x := rfl
@[simp] lemma val_sub : (f - g) x = f x - g x := rfl
@[simp] lemma val_neg : (-f) x = -f x := rfl
@[simp] lemma val_smul (c : ℝ) : (c • f) x = c • f x := rfl

@[simp] lemma val_sum {ι : Type} (s : Finset ι) (f : ι → Sig n) : (∑ i ∈ s, f i) x = ∑ i ∈ s, f i x :=
  map_sum (AddMonoidHom.mk' (fun f : Sig n => f x) fun _ _ => rfl) _ _

lemma hasSum_inner : HasSum (fun x => ⟪f x, g x⟫) ⟪f, g⟫ := lp.hasSum_inner f g

lemma hasSum_norm : HasSum (fun x => ‖f x‖ ^ 2) (‖f‖ ^ 2) := by simpa using hasSum_inner f f

lemma norm_val_le : ‖f x‖ ≤ ‖f‖ := lp.norm_apply_le_norm two_ne_zero f x

variable {f g}

lemma norm_le {g : Sig m} {C : ℝ} (r : ℤ) (h0 : 0 ≤ C) (h : ∀ x, ‖f x‖ ≤ C * ‖g (x + r)‖) : ‖f‖ ≤ C * ‖g‖ := by
  rw [← sq_le_sq₀ (by positivity) (by positivity), mul_pow]
  --> ⊢ ‖f‖ ^ 2 ≤ C ^ 2 * ‖g‖ ^ 2
  exact hasSum_le (fun x => by grw [h, mul_pow]; rfl) f.hasSum_norm
    (((Equiv.addRight r).hasSum_iff.2 g.hasSum_norm).mul_left _)

lemma inner_congr {f' g' : Sig m} (r : ℤ) (h : ∀ x, ⟪f x, g x⟫ = ⟪f' (x + r), g' (x + r)⟫) : ⟪f, g⟫ = ⟪f', g'⟫ :=
  (hasSum_inner f g).unique (((Equiv.addRight r).hasSum_iff.2 (hasSum_inner f' g')).congr_fun h)

lemma inner_eq_sum (a : ℤ) (k : ℕ) (h : ∀ x, x < a ∨ a + k ≤ x → ⟪f x, g x⟫ = 0) :
    ⟪f, g⟫ = ∑ y ∈ range k, ⟪f (a + y), g (a + y)⟫ := by
  rw [(hasSum_inner f g).unique (hasSum_sum_of_ne_finset_zero (s := Ico a (a + k)) fun x hx => h x (by grind)),
    Int.Ico_eq_finset_map]
  --> ⊢ ∑ b ∈ map (Nat.castEmbedding.trans (addLeftEmbedding a)) (range (a + ↑k - a).toNat), ⟪↑f b, ↑g b⟫ = …
  simp

def mk (f : ℤ → Vec n) (h : Summable fun x => ‖f x‖ ^ 2) : Sig n := ⟨f, memℓp_gen (by simpa using h)⟩

@[simp] lemma val_mk (f : ℤ → Vec n) (h) : mk f h x = f x := rfl

def map (T : ℤ → Vec m →L[ℝ] Vec n) (r : ℤ) (C : ℝ) (h : ∀ x, ‖T x‖ ≤ C) : Sig m →L[ℝ] Sig n :=
  LinearMap.mkContinuous
    { toFun f := mk (fun x => T x (f (x + r))) <|
        (((Equiv.addRight r).hasSum_iff.2 f.hasSum_norm).mul_left (C ^ 2)).summable.of_nonneg_of_le
          (fun _ => sq_nonneg _) fun x => by grw [(T x).le_opNorm, h, mul_pow]; /-> ⊢ C ^ 2 * ‖↑f (x + r)‖ ^ 2 ≤ C ^ 2 * ((fun x => ‖↑f x‖ ^ 2) ∘ ⇑(Equiv.addRight r)) x -/ rfl
      map_add' f g := by ext1; /-> ⊢ ↑(mk (fun x => (T x) (↑(f + g) (x + r))) ⋯) x✝ = ↑(mk (fun x => (T x) (↑f (x + r))) ⋯ + mk (fun x => (T x) (↑g (x + r))) ⋯) x✝ -/ simp
      map_smul' c f := by ext1; simp }
    C fun f => norm_le r ((norm_nonneg _).trans (h 0)) fun x => (T x).le_of_opNorm_le (h x) _

end Sig

def spike (x : ℤ) (v : Vec n) : Sig n := lp.single (E := fun _ : ℤ => Vec n) 2 x v

@[simp] lemma spike_val (x y : ℤ) (v : Vec n) : spike x v y = if y = x then v else 0 := Pi.single_apply ..

@[simp] lemma inner_spike (x : ℤ) (v : Vec n) (f : Sig n) : ⟪spike x v, f⟫ = ⟪v, f x⟫ := lp.inner_single_left ..

@[simp] lemma inner_spike' (x : ℤ) (v : Vec n) (f : Sig n) : ⟪f, spike x v⟫ = ⟪f x, v⟫ := lp.inner_single_right ..

@[simp] lemma norm_spike (x : ℤ) (v : Vec n) : ‖spike x v‖ = ‖v‖ := lp.norm_single two_pos ..

def bdd (c : ℤ → ℝ) (h : ∃ C, ∀ x, |c x| ≤ C) : ℤ →ᵇ ℝ := .ofNormedAddCommGroupDiscrete c _ h.choose_spec

@[simp] lemma bdd_apply (c : ℤ → ℝ) (h) (x : ℤ) : bdd c h x = c x := rfl

def shift (r : ℤ) : Op n := Sig.map (fun _ => 1) r _ fun _ => le_rfl

def lift (M : Vec m →L[ℝ] Vec n) : Sig m →L[ℝ] Sig n := Sig.map (fun _ => M) 0 _ fun _ => le_rfl

def mul (c : ℤ →ᵇ ℝ) : Op n := Sig.map (fun x => c x • .id ℝ _) 0 ‖c‖ fun x => by
  --> ⊢ ‖c x • ContinuousLinearMap.id ℝ (Vec n)‖ ≤ ‖c‖
  grw [norm_smul, ContinuousLinearMap.norm_id_le, mul_one, c.norm_coe_le_norm]

def cut (S : ℤ → Prop) [DecidablePred S] : Op n := mul (bdd (fun x => if S x then 1 else 0) ⟨1, by grind⟩)

variable (f g : Sig n) (x r : ℤ) (c : ℤ →ᵇ ℝ) (S : ℤ → Prop) [DecidablePred S]

@[simp] lemma shift_val : shift r f x = f (x + r) := rfl

@[simp] lemma lift_val (M : Vec n →L[ℝ] Vec m) : lift M f x = M (f x) := congrArg (M <| f ·) (add_zero x)

@[simp] lemma mul_val : mul c f x = c x • f x := congrArg (c x • f ·) (add_zero x)

@[simp] lemma cut_val : cut S f x = if S x then f x else 0 := by simp [cut]

@[simp] lemma shift_zero : shift 0 f = f := by ext1; /-> x✝ : ℤ  ⊢ ↑((shift 0) f) x✝ = ↑f x✝ -/ simp

@[simp] lemma shift_shift : shift x (shift r f) = shift (x + r) f := by ext1; /-> ⊢ ↑((shift x) ((shift r) f)) x✝ = ↑((shift (x + r)) f) x✝ -/ simp [add_assoc]

lemma adj_shift : Adj (shift r : Op n) (shift (-r)) := fun _ _ => Sig.inner_congr r (by simp)

lemma adj_mul : Adj (mul c : Op n) (mul c) := fun _ _ => Sig.inner_congr 0 (by simp [inner_smul_left, inner_smul_right])

lemma adj_cut : Adj (cut S : Op n) (cut S) := adj_mul _

lemma Adj.lift {M : Vec m →L[ℝ] Vec n} {M'} (h : Adj M M') : Adj (lift M) (lift M') :=
  fun _ _ => Sig.inner_congr 0 (by simp [h _ _])

@[simp] lemma inner_shift : ⟪shift r f, shift r g⟫ = ⟪f, g⟫ := Sig.inner_congr r fun _ => rfl

@[simp] lemma norm_shift : ‖shift r f‖ = ‖f‖ := by simp only [norm_eq_sqrt_real_inner, inner_shift]

lemma norm_cut_le : ‖cut S f‖ ≤ ‖f‖ :=
  (Sig.norm_le 0 zero_le_one fun x => by simp; split_ifs <;> simp).trans_eq (one_mul _)

/-- One tap of a filter with a variable coefficient, transposed if `o = 1`. -/
def tap (c : ℤ →ᵇ ℝ) (r o : ℕ) (M : Vec n →L[ℝ] Vec n) : Op n := shift (-(o * r)) ∘L mul c ∘L lift M ∘L shift (r - o * r)

@[simp] lemma tap_val (r o : ℕ) (M) : tap c r o M f x = c (x - o * r) • M (f (x + (r - 2 * o * r))) := by
  simp [tap]; /-> ⊢ c (x + -(↑o * ↑r)) • M (↑f (x + -(↑o * ↑r) + (↑r - ↑o * ↑r))) = … -/ ring_nf

lemma Adj.tap {M M' : Vec n →L[ℝ] Vec n} (h : Adj M M') (r : ℕ) {o : ℕ} (ho : o < 2) :
    Adj (tap c r o M) (tap c r (1 - o) M') := fun f g => Sig.inner_congr (r - 2 * o * r) fun x => by
  --> ⊢ ⟪↑((Eng.tap c r o M) f) x, ↑g x⟫ = ⟪↑f (x + (↑r - 2 * ↑o * ↑r)), ↑((Eng.tap c r (1 - o) M') g) (x + (↑r - 2 * ↑o * ↑r))⟫
  simp only [tap_val, real_inner_smul_left, inner_smul_right, h _ _, Nat.cast_sub (show o ≤ 1 by omega)]
  --> ⊢ c (x - ↑o * ↑r) * ⟪↑f (x + (↑r - 2 * ↑o * ↑r)), M' (↑g x)⟫ = c (x + (↑r - 2 * ↑o * ↑r) - (↑1 - ↑o) * ↑r) * ⟪↑f (x + (↑r - 2 * ↑o * ↑r)), M' (↑g (x + (↑r - 2 * ↑o * ↑r) + (↑r - 2 * (↑1 - ↑o) * ↑r)))⟫
  ring_nf

lemma Adj.sum {ι : Type} {s : Finset ι} {S T : ι → Op n} (h : ∀ i, Adj (S i) (T i)) :
    Adj (∑ i ∈ s, S i) (∑ i ∈ s, T i) := fun f g => by simp [inner_sum, sum_inner, h _ _ _]

/-- Lays a vector out in rows of `p` components, from position `x` on, with weights `w`. -/
def emb (p : ℕ) (x : ℤ) (w : ℕ → ℝ) : Vec m →L[ℝ] Sig n :=
  ∑ i ∈ range m, w (i / p) • dyad (spike (x + (i / p : ℕ)) (axis n (i % p))) (axis m i)

def embT (p : ℕ) (x : ℤ) (w : ℕ → ℝ) : Sig n →L[ℝ] Vec m := (emb p x w).adjoint

variable {p : ℕ} {w : ℕ → ℝ}

lemma inner_emb (v : Vec m) :
    ⟪f, emb p x w v⟫ = ∑ i ∈ range m, w (i / p) * nth v i * nth (f (x + (i / p : ℕ))) (i % p) := by
  simp [emb, inner_sum, inner_smul_right, mul_assoc]

lemma adj_emb : Adj (emb p x w : Vec m →L[ℝ] Sig n) (embT p x w) := fun _ _ =>
  (ContinuousLinearMap.adjoint_inner_right ..).symm

lemma nth_embT (h : i < m) : nth (embT p x w f : Vec m) i = w (i / p) * nth (f (x + (i / p : ℕ))) (i % p) := by
  rw [← inner_axis', (adj_emb x).symm, inner_emb]; /-> ⊢ ∑ i_1 ∈ range m, w (i_1 / p) * nth (axis m i) i_1 * nth (↑f (x + ↑(i_1 / p))) (i_1 % p) = … -/ simp [ite_and, h]

lemma nth_emb (h0 : 0 < p) (h : p ≤ n) (v : Vec m) (y : ℤ) : nth ((emb p x w v : Sig n) y) j =
    if x ≤ y ∧ j < p then w (y - x).toNat * nth v (j + p * (y - x).toNat) else 0 := by
  rw [← inner_axis, ← inner_spike, inner_emb, sum_eq_single (j + p * (y - x).toNat)]
  --> ⊢ w ((j + p * (y - x).toNat) / p) * nth v (j + p * (y - x).toNat) * nth (↑(spike y (axis n j)) (x + ↑((j + p * (y - x).toNat) / p))) ((j + p * (y - x).toNat) % p) = …
  all_goals simp only [spike_val, nth_ite, nth_axis, nth_zero]
  --> ⊢ (… * if x + ↑((j + p * (y - x).toNat) / p) = y then if (j + p * (y - x).toNat) % p = j ∧ (j + p * (y - x).toNat) % p < n then 1 else 0 else 0) = …
  · have := Nat.mod_lt j h0
    --> this : j % p < p
    rw [Nat.add_mul_div_left _ _ h0, Nat.add_mul_mod_self_left]
    --> ⊢ (w (j / p + (y - x).toNat) * nth v (j + p * (y - x).toNat) * if x + ↑(j / p + (y - x).toNat) = y then if j % p = j ∧ j % p < n then 1 else 0 else 0) = …
    by_cases hj : j < p
    --> hj : j < p
    · rw [Nat.div_eq_of_lt hj, Nat.mod_eq_of_lt hj]; /-> ⊢ (w (0 + (y - x).toNat) * nth v (j + p * (y - x).toNat) * if x + ↑(0 + (y - x).toNat) = y then if j = j ∧ j < n then 1 else 0 else 0) = … -/ grind
    --> hj : ¬j < p
    · grind
  --> ⊢ ∀ b ∈ range m, b ≠ j + p * (y - x).toNat → (w (b / p) * nth v b * if x + ↑(b / p) = y then if b % p = j ∧ b % p < n then 1 else 0 else 0) = 0
  · intro i _ hi
    --> i : ℕ;  a✝ : i ∈ range m;  hi : i ≠ j + p * (y - x).toNat
    --> ⊢ (w (i / p) * nth v i * if x + ↑(i / p) = y then if i % p = j ∧ i % p < n then 1 else 0 else 0) = 0
    split_ifs with h1 h2
    --> h1 : x + ↑(i / p) = y;  h2 : i % p = j ∧ i % p < n  ⊢ w (i / p) * nth v i * 1 = 0
    · exact absurd (by rw [← h1, ← h2.1, add_sub_cancel_left, Int.toNat_natCast, Nat.mod_add_div]) hi
    --> h1 : x + ↑(i / p) = y;  h2 : ¬(i % p = j ∧ i % p < n)  ⊢ w (i / p) * nth v i * 0 = 0
    all_goals simp
  --> ⊢ j + p * (y - x).toNat ∉ range m → (… * if x + ↑((j + p * (y - x).toNat) / p) = y then if (j + p * (y - x).toNat) % p = j ∧ (j + p * (y - x).toNat) % p < n then 1 else 0 else 0) = 0
  · simp +contextual [nth_of_le]

lemma norm_emb_le (h0 : 0 < p) (h : p ≤ n) (hw : ∀ y, |w y| ≤ 1) (v : Vec m) : ‖(emb p x w v : Sig n)‖ ≤ ‖v‖ := by
  rw [← sq_le_sq₀ (by positivity) (by positivity), ← real_inner_self_eq_norm_sq, inner_emb, norm_sq_nth]
  --> ⊢ ∑ i ∈ range m, w (i / p) * nth v i * nth (↑((emb p x w) v) (x + ↑(i / p))) (i % p) ≤ ∑ i ∈ range m, nth v i ^ 2
  refine sum_le_sum fun i _ => ?_
  --> i : ℕ;  x✝ : i ∈ range m
  --> ⊢ w (i / p) * nth v i * nth (↑((emb p x w) v) (x + ↑(i / p))) (i % p) ≤ nth v i ^ 2
  rw [nth_emb x h0 h, if_pos ⟨Int.le.intro _ rfl, Nat.mod_lt i h0⟩, add_sub_cancel_left, Int.toNat_natCast, Nat.mod_add_div]
  --> ⊢ w (i / p) * nth v i * (w (i / p) * nth v i) ≤ nth v i ^ 2
  nlinarith [(sq_le_one_iff_abs_le_one _).2 (hw (i / p)), sq_nonneg (nth v i)]

lemma norm_embT_le (h0 : 0 < p) (h : p ≤ n) (hw : ∀ y, |w y| ≤ 1) : ‖(embT p x w f : Vec m)‖ ≤ ‖f‖ := by
  simpa using (adj_emb (m := m) x).norm_le zero_le_one (by simpa using norm_emb_le x h0 h hw) f

attribute [irreducible] nth vec axis mat resize Sig.val Sig.mk spike shift lift mul cut tap emb embT

end
end Eng

end

section -- Eng.Circuit


/-! Linear circuits. Half `k < 2` of edge `e < ne` applies `E e k` to wire `tl e k` and adds it to wire `hd e k`. -/

namespace Eng
open Finset
open scoped RealInnerProductSpace

noncomputable section

variable {n ne last v : ℕ} {tl hd : ℕ → ℕ → ℕ} {E E' : ℕ → ℕ → Op n}

def wireRec (ne : ℕ) (tl hd : ℕ → ℕ → ℕ) (E : ℕ → ℕ → Op n) (v : ℕ) : Op n :=
  (if v = 0 then 1 else 0) + ∑ e ∈ range ne, ∑ k ∈ range 2,
    if _h : hd e k = v ∧ tl e k < v then E e k * wireRec ne tl hd E (tl e k) else 0
termination_by v
decreasing_by exact _h.2

lemma exists_wire (ne : ℕ) (tl hd : ℕ → ℕ → ℕ) (E : ℕ → ℕ → Op n) : ∃ w : ℕ → Op n, ∀ v, w v =
    (if v = 0 then 1 else 0) + ∑ e ∈ range ne, ∑ k ∈ range 2, if hd e k = v ∧ tl e k < v then E e k * w (tl e k) else 0 :=
  ⟨wireRec ne tl hd E, wireRec.eq_1 ne tl hd E⟩

/-- Chosen, so that no kernel tries to run the recursion. -/
def wire (ne : ℕ) (tl hd : ℕ → ℕ → ℕ) (E : ℕ → ℕ → Op n) : ℕ → Op n := (exists_wire ne tl hd E).choose

lemma wire_def : wire ne tl hd E v = (if v = 0 then 1 else 0) + ∑ e ∈ range ne, ∑ k ∈ range 2,
    if hd e k = v ∧ tl e k < v then E e k * wire ne tl hd E (tl e k) else 0 := (exists_wire ne tl hd E).choose_spec v

def inflow (ne : ℕ) (tl hd : ℕ → ℕ → ℕ) (E : ℕ → ℕ → Op n) (W : ℕ → Sig n) (v : ℕ) : Sig n :=
  ∑ e ∈ range ne, ∑ k ∈ range 2, if hd e k = v then E e k (W (tl e k)) else 0

def Acyclic (ne last : ℕ) (tl hd : ℕ → ℕ → ℕ) : Prop :=
  ∀ e < ne, ∀ k < 2, tl e k < hd e k ∧ tl e (1 - k) + hd e k = last

variable (hG : Acyclic ne last tl hd)
include hG

lemma wire_eq (f : Sig n) :
    wire ne tl hd E v f = (if v = 0 then f else 0) + inflow ne tl hd E (wire ne tl hd E · f) v := by
  rw [wire_def]
  --> ⊢ ((if v = 0 then 1 else 0) + ∑ e ∈ range ne, ∑ k ∈ range 2, if hd e k = v ∧ tl e k < v then E e k * wire ne tl hd E (tl e k) else 0) f = …
  simp only [add_apply, _root_.sum_apply]
  --> ⊢ (if v = 0 then 1 else 0) f + ∑ x ∈ range ne, ∑ i ∈ range 2, (if hd x i = v ∧ tl x i < v then E x i * wire ne tl hd E (tl x i) else 0) f = …
  refine congrArg₂ _ (by split_ifs <;> rfl) (sum_congr rfl fun e he => sum_congr rfl fun k hk => ?_)
  --> e : ℕ;  he : e ∈ range ne;  k : ℕ;  hk : k ∈ range 2
  --> ⊢ (if hd e k = v ∧ tl e k < v then E e k * wire ne tl hd E (tl e k) else 0) f = if hd e k = v then (E e k) ((fun x => (wire ne tl hd E x) f) (tl e k)) else 0
  have := hG e (mem_range.1 he) k (mem_range.1 hk)
  --> this : tl e k < hd e k ∧ tl e (1 - k) + hd e k = last
  split_ifs <;> first | omega | rfl

lemma wire_pair (f : Sig n) (W : ℕ → Sig n) : ∑ v ∈ range (last + 1), ⟪wire ne tl hd E v f, W (last - v)⟫ =
    ⟪f, W last⟫ + ∑ e ∈ range ne, ∑ k ∈ range 2, ⟪E e k (wire ne tl hd E (tl e k) f), W (tl e (1 - k))⟫ := by
  conv_lhs => enter [2, v]; rw [wire_eq hG]
  --> ⊢ ∑ v ∈ range (last + 1), ⟪(if v = 0 then f else 0) + inflow ne tl hd E (fun x => (wire ne tl hd E x) f) v, W (last - v)⟫ = …
  simp only [inner_add_left, sum_add_distrib, inflow, sum_inner, sum_comm (s := range (last + 1))]
  --> ⊢ ∑ x ∈ range (last + 1), ⟪if x = 0 then f else 0, W (last - x)⟫ + ∑ x ∈ range ne, ∑ y ∈ range 2, ∑ x_1 ∈ range (last + 1), ⟪if hd x y = x_1 then (E x y) ((wire ne tl hd E (tl x y)) f) else 0, W (last - x_1)⟫ = …
  refine congrArg₂ _ (by simp [sum_range_succ']) (sum_congr rfl fun e he => sum_congr rfl fun k hk => ?_)
  --> e : ℕ;  he : e ∈ range ne;  k : ℕ;  hk : k ∈ range 2
  --> ⊢ ∑ x ∈ range (last + 1), ⟪if hd e k = x then … else 0, W (last - x)⟫ = ⟪(E e k) ((wire ne tl hd E (tl e k)) f), W (tl e (1 - k))⟫
  have := (hG e (mem_range.1 he) k (mem_range.1 hk)).2
  --> this : tl e (1 - k) + hd e k = last
  rw [sum_eq_single_of_mem (hd e k) (by grind) fun v _ h => by simp [h.symm], ← this]
  --> ⊢ ⟪if hd e k = hd e k then … else 0, W (tl e (1 - k) + hd e k - hd e k)⟫ = …
  simp

theorem adj_wire (h : ∀ e, ∀ k < 2, Adj (E e k) (E' e (1 - k))) :
    Adj (wire ne tl hd E last) (wire ne tl hd E' last) := fun f g => by
  --> ⊢ ⟪(wire ne tl hd E last) f, g⟫ = ⟪f, (wire ne tl hd E' last) g⟫
  have h1 := wire_pair (E := E) hG f (wire ne tl hd E' · g)
  --> h1 : ∑ v ∈ range (last + 1), ⟪(wire ne tl hd E v) f, (wire ne tl hd E' (last - v)) g⟫ = ⟪f, (wire ne tl hd E' last) g⟫ + ∑ e ∈ range ne, ∑ k ∈ range 2, ⟪(E e k) ((wire ne tl hd E (tl e k)) f), (wire ne tl hd E' (tl e (1 - k))) g⟫
  have h2 := wire_pair (E := E') hG g (wire ne tl hd E · f)
  --> h2 : ∑ v ∈ range (last + 1), ⟪(wire ne tl hd E' v) g, (wire ne tl hd E (last - v)) f⟫ = ⟪g, (wire ne tl hd E last) f⟫ + ∑ e ∈ range ne, ∑ k ∈ range 2, ⟪(E' e k) ((wire ne tl hd E' (tl e k)) g), (wire ne tl hd E (tl e (1 - k))) f⟫
  rw [← sum_flip, sum_congr rfl fun v hv => by rw [Nat.sub_sub_self (by grind), real_inner_comm], h1] at h2
  --> h2 : ⟪f, (wire ne tl hd E' last) g⟫ + ∑ e ∈ range ne, ∑ k ∈ range 2, ⟪(E e k) ((wire ne tl hd E (tl e k)) f), (wire ne tl hd E' (tl e (1 - k))) g⟫ = …
  simp only [sum_range_succ, h _ 0 two_pos _ _, h _ 1 one_lt_two _ _] at h2
  simpa [real_inner_comm, add_comm] using h2.symm

theorem wire_rel (Rel : ℕ → Sig n → Sig n → Prop) (h0 : ∀ v, Rel v 0 0)
    (hadd : ∀ v f g f' g', Rel v f g → Rel v f' g' → Rel v (f + f') (g + g'))
    (h : ∀ e < ne, ∀ k < 2, ∀ f g, Rel (tl e k) f g → Rel (hd e k) (E e k f) (E' e k g))
    {f g : Sig n} (hf : Rel 0 f g) (v : ℕ) : Rel v (wire ne tl hd E v f) (wire ne tl hd E' v g) := by
  induction v using Nat.strong_induction_on with | _ v ih
  --> ih : ∀ m < v, Rel m ((wire ne tl hd E m) f) ((wire ne tl hd E' m) g)
  have hs (m : ℕ) (F G : ℕ → Sig n) : (∀ i < m, Rel v (F i) (G i)) → Rel v (∑ i ∈ range m, F i) (∑ i ∈ range m, G i) := by
    induction m with
    --> ⊢ (∀ i < 0, Rel v (F i) (G i)) → Rel v (∑ i ∈ range 0, F i) (∑ i ∈ range 0, G i)
    | zero => exact fun _ => h0 v
    --> ih : (∀ i < m, Rel v (F i) (G i)) → Rel v (∑ i ∈ range m, F i) (∑ i ∈ range m, G i)
    --> ⊢ (∀ i < m + 1, Rel v (F i) (G i)) → Rel v (∑ i ∈ range (m + 1), F i) (∑ i ∈ range (m + 1), G i)
    | succ m ih => rw [sum_range_succ, sum_range_succ, Nat.forall_lt_succ_right]; /-> ⊢ (∀ m_1 < m, Rel v (F m_1) (G m_1)) ∧ Rel v (F m) (G m) → Rel v (∑ x ∈ range m, F x + F m) (∑ x ∈ range m, G x + G m) -/ exact fun h => hadd _ _ _ _ _ (ih h.1) h.2
  rw [wire_eq hG, wire_eq hG g]
  --> ⊢ Rel v ((if v = 0 then f else 0) + inflow ne tl hd E (fun x => (wire ne tl hd E x) f) v) ((if v = 0 then g else 0) + inflow ne tl hd E' (fun x => (wire ne tl hd E' x) g) v)
  refine hadd _ _ _ _ _ (by split_ifs <;> simp [*]) (hs _ _ _ fun e he => hs _ _ _ fun k hk => ?_)
  --> e : ℕ;  he : e < ne;  k : ℕ;  hk : k < 2
  --> ⊢ Rel v (if hd e k = v then (E e k) ((fun x => (wire ne tl hd E x) f) (tl e k)) else 0) (if hd e k = v then (E' e k) ((fun x => (wire ne tl hd E' x) g) (tl e k)) else 0)
  split_ifs with hv
  --> hv : hd e k = v  ⊢ Rel v ((E e k) …) ((E' e k) …)
  · exact hv ▸ h e he k hk _ _ (ih _ (hv ▸ (hG e he k hk).1))
  --> hv : ¬hd e k = v  ⊢ Rel v 0 0
  · exact h0 v

theorem wire_agree (S : ℕ → ℤ → Prop) (a : ℤ) (h : ∀ e < ne, ∀ k < 2, ∀ f g : Sig n,
    (∀ x, S (tl e k) x → f (x + a) = g x) → ∀ x, S (hd e k) x → E e k f (x + a) = E' e k g x)
    {f g : Sig n} (hf : ∀ x, S 0 x → f (x + a) = g x) :
    ∀ x, S v x → wire ne tl hd E v f (x + a) = wire ne tl hd E' v g x :=
  wire_rel hG (fun v f g => ∀ x, S v x → f (x + a) = g x) (by simp) (by simp +contextual) h hf v

theorem wire_err (χ : ℕ → Op n) (gain : ℕ → ℕ → ℝ) (err : ℕ → ℝ) {W : ℕ → Sig n} {f : Sig n}
    (h : ∀ e < ne, ∀ k < 2, ∀ g, ‖χ (tl e k) g‖ ≤ err (tl e k) → ‖χ (hd e k) (E e k g)‖ ≤ gain e k)
    (hW : ∀ v ≤ last, ‖χ v (W v - (if v = 0 then f else 0) - inflow ne tl hd E W v)‖ ≤
      err v - ∑ e ∈ range ne, ∑ k ∈ range 2, if hd e k = v then gain e k else 0)
    (hv : v ≤ last) : ‖χ v (W v - wire ne tl hd E v f)‖ ≤ err v := by
  induction v using Nat.strong_induction_on with | _ v ih
  --> ih : ∀ m < v, m ≤ last → ‖(χ m) (W m - (wire ne tl hd E m) f)‖ ≤ err m
  grw [wire_eq hG, ← sub_sub, ← sub_add_sub_cancel _ (inflow ne tl hd E W v), map_add, norm_add_le, hW v hv,
    sub_add, sub_le_self_iff, sub_nonneg]
  --> ⊢ ‖(χ v) (inflow ne tl hd E W v - inflow ne tl hd E (fun x => (wire ne tl hd E x) f) v)‖ ≤ ∑ e ∈ range ne, ∑ k ∈ range 2, if hd e k = v then gain e k else 0
  simp only [inflow, ← sum_sub_distrib, map_sum]
  --> ⊢ ‖∑ x ∈ range ne, ∑ x_1 ∈ range 2, (χ v) ((if hd x x_1 = v then (E x x_1) (W (tl x x_1)) else 0) - if hd x x_1 = v then (E x x_1) ((wire ne tl hd E (tl x x_1)) f) else 0)‖ ≤ …
  refine norm_sum_le_of_le _ fun e he => norm_sum_le_of_le _ fun k hk => ?_
  --> e : ℕ;  he : e ∈ range ne;  k : ℕ;  hk : k ∈ range 2
  --> ⊢ ‖(χ v) ((if hd e k = v then (E e k) (W (tl e k)) else 0) - if hd e k = v then (E e k) ((wire ne tl hd E (tl e k)) f) else 0)‖ ≤ if hd e k = v then gain e k else 0
  rw [mem_range] at he hk
  --> he : e < ne;  hk : k < 2
  have := hG e he k hk
  --> this : tl e k < hd e k ∧ tl e (1 - k) + hd e k = last
  split_ifs with hv
  --> hv : hd e k = v  ⊢ ‖(χ v) ((E e k) (W (tl e k)) - (E e k) ((wire ne tl hd E (tl e k)) f))‖ ≤ gain e k
  · rw [← map_sub, ← hv]; /-> ⊢ ‖(χ (hd e k)) ((E e k) (W (tl e k) - (wire ne tl hd E (tl e k)) f))‖ ≤ gain e k -/ exact h e he k hk _ (ih _ (by omega) (by omega))
  --> hv : ¬hd e k = v  ⊢ ‖(χ v) (0 - 0)‖ ≤ 0
  · simp

end
end Eng

end

section -- Eng.Graph



/-! The operator that a circuit of the numerics computes. -/

namespace Eng
open Finset Numerics
open scoped RealInnerProductSpace BoundedContinuousFunction

noncomputable section

variable {m o c p e k b : ℕ}

def matrix (m o : ℕ) : Vec DM →L[ℝ] Vec DM := if m = 0 then 1 else mat (dim m o) (dim m (1 - o)) (entry m o)

lemma entry_one : entry m 1 = fun i j => entry m 0 j i := by ext; /-> ⊢ entry m 1 x✝¹ x✝ = entry m 0 x✝ x✝¹ -/ simp [entry]

lemma adj_matrix (ho : o < 2) : Adj (matrix m o) (matrix m (1 - o)) := by
  unfold matrix
  --> ⊢ Adj (if m = 0 then 1 else mat (dim m o) (dim m (1 - o)) (entry m o)) (if m = 0 then 1 else mat (dim m (1 - o)) (dim m (1 - (1 - o))) (entry m (1 - o)))
  split_ifs
  --> h✝ : m = 0  ⊢ Adj 1 1
  · exact fun _ _ => rfl
  --> h✝ : ¬m = 0
  --> ⊢ Adj (mat (dim m o) (dim m (1 - o)) (entry m o)) (mat (dim m (1 - o)) (dim m (1 - (1 - o))) (entry m (1 - o)))
  · interval_cases o <;> simp only [Nat.reduceSub, entry_one] <;> exact adj_mat _

lemma entry_eq (i j : ℕ) : entry m o i j = (whole m o i j - 4611686018427387904) * grain m := by unfold entry whole; /-> ⊢ (if o = 0 then ent m i j else ent m j i) = (↑(if o = 0 then d_int m i j else d_int m j i) - 4611686018427387904) * grain m -/ split_ifs <;> rfl

lemma sq_le_round (x y d : ℕ) (g : ℝ) : ((x - y) * g) ^ 2 ≤ (((Numerics.apart x y + d) / (d + 1)) ^ 2 : ℕ) * ((d + 1 : ℕ) * g) ^ 2 := by
  have h := Nat.le_of_add_le_add_right (Nat.le_of_lt_succ (Nat.lt_div_mul_add (a := Numerics.apart x y + d) d.succ_pos))
  --> h : apart x y ≤ (apart x y + d) / d.succ * d.succ
  have e : |(x - y : ℝ)| = Numerics.apart x y := by simp [Numerics.apart, max_sub_min_eq_abs']
  grw [mul_pow, ← sq_abs, e, Nat.cast_le.2 h]
  --> ⊢ ↑((apart x y + d) / d.succ * d.succ) ^ 2 * g ^ 2 ≤ ↑(((apart x y + d) / (d + 1)) ^ 2) * (↑(d + 1) * g) ^ 2
  simp [mul_pow, mul_assoc]

lemma le_energy (n j : ℕ) : ∑ i ∈ range n, entry m o i j ^ 2 ≤ Numerics.energy m o n j := by
  refine le_of_le_of_eq ?_ (congrArg (· * _) (Nat.cast_sum ..).symm)
  --> ⊢ ∑ i ∈ range n, entry m o i j ^ 2 ≤ (∑ x ∈ range n, ↑(((apart (whole m o x j) 4611686018427387904 + ∑ i ∈ range n, apart (whole m o i j) 4611686018427387904 / 67108864) / (∑ i ∈ range n, apart (whole m o i j) 4611686018427387904 / 67108864 + 1)) ^ 2)) * (↑(∑ i ∈ range n, apart (whole m o i j) 4611686018427387904 / 67108864 + 1) * grain m) ^ 2
  simp only [sum_mul, entry_eq]
  --> ⊢ ∑ x ∈ range n, ((↑(whole m o x j) - 4611686018427387904) * grain m) ^ 2 ≤ ∑ i ∈ range n, ↑(((… + …) / …) ^ 2) * (↑(∑ i ∈ range n, apart (whole m o i j) 4611686018427387904 / 67108864 + 1) * grain m) ^ 2
  exact sum_le_sum fun i _ => sq_le_round (whole m o i j) 4611686018427387904 _ _

lemma idle_zero {r : ℕ} (h : NZ ≤ c ∧ Idle c e r = 1) (x : ℕ) : coef c p e x r = 0 := (if_neg h.1.not_gt).trans (if_pos h.2)

lemma gain_nonneg : 0 ≤ gain m := by unfold gain; /-> ⊢ 0 ≤ if m = 0 ∨ Band m ≠ 0 ∧ ∀ i < dim m 0, ∀ j < dim m 1, band m i j = 1 then 1 else √(∑ i ∈ range (dim m 0), energy m 1 (dim m 1) i) -/ positivity

lemma norm_entry_le {n : ℕ} (hm : m ≠ 0) (v : Vec n) : ‖(mat (dim m 0) (dim m 1) (entry m 0) v : Vec n)‖ ≤ gain m * ‖v‖ := by
  unfold gain
  --> ⊢ … ≤ (if m = 0 ∨ Band m ≠ 0 ∧ ∀ i < dim m 0, ∀ j < dim m 1, band m i j = 1 then 1 else √(∑ i ∈ range (dim m 0), energy m 1 (dim m 1) i)) * ‖v‖
  split_ifs with h
  --> h : m = 0 ∨ Band m ≠ 0 ∧ ∀ i < dim m 0, ∀ j < dim m 1, band m i j = 1
  --> ⊢ ‖(mat (dim m 0) (dim m 1) (entry m 0)) v‖ ≤ 1 * ‖v‖
  · refine (norm_mat_band (k := Band m) (l := DM) (fun i hi j hj => ?_) v).trans (one_mul _).ge
    --> i : ℕ;  hi : i < dim m 0;  j : ℕ;  hj : j < dim m 1
    --> ⊢ |entry m 0 i j| ≤ if i + Band m = j + DM then 1 else 0
    rcases one_ne_zero.ite_eq_left_iff.1 ((h.resolve_left hm).2 i hi j hj) with h | h
    --> h : d_int m i j = 4611686018427387904
    · simp [entry, ent, h]; /-> ⊢ 0 ≤ if i + Band m = j + DM then 1 else 0 -/ positivity
    --> h : i + Band m = j + DM ∧ |ent m i j| ≤ 1
    · simp [entry, h]
  --> h : ¬(m = 0 ∨ Band m ≠ 0 ∧ ∀ i < dim m 0, ∀ j < dim m 1, band m i j = 1)
  --> ⊢ ‖(mat (dim m 0) (dim m 1) (entry m 0)) v‖ ≤ √(∑ i ∈ range (dim m 0), energy m 1 (dim m 1) i) * ‖v‖
  · refine (norm_mat_le _ _).trans ?_
    --> ⊢ √(∑ i ∈ range (dim m 0), ∑ j ∈ range (dim m 1), entry m 0 i j ^ 2) * ‖v‖ ≤ …
    gcongr with i
    --> i : ℕ;  a✝ : i ∈ range (dim m 0)  ⊢ ∑ j ∈ range (dim m 1), entry m 0 i j ^ 2 ≤ energy m 1 (dim m 1) i
    simpa only [entry_one] using le_energy (o := 1) _ i

lemma norm_matrix_le (ho : o < 2) : ∀ v, ‖matrix m o v‖ ≤ gain m * ‖v‖ := by
  have h v : ‖matrix m 0 v‖ ≤ gain m * ‖v‖ := by
    unfold matrix
    --> ⊢ ‖(if m = 0 then 1 else mat (dim m 0) (dim m (1 - 0)) (entry m 0)) v‖ ≤ gain m * ‖v‖
    split_ifs with h
    --> h : m = 0  ⊢ ‖1 v‖ ≤ gain m * ‖v‖
    exacts [by simp [gain, h], norm_entry_le h v]
  interval_cases o
  --> ho : 0 < 2  ⊢ ∀ (v : Vec DM), ‖(matrix m 0) v‖ ≤ gain m * ‖v‖
  exacts [h, (adj_matrix two_pos).norm_le gain_nonneg h]

lemma dual_eq (F : Print) (j : ℕ) : F.dual m o j =
    if m = 0 then (F.across j : ℝ) else if j < dim m (1 - o) then ∑ i ∈ range (dim m o), F.across i * entry m o i j else 0 := by
  rw [dual_column, Print.column, rows]
  split_ifs <;> simp only [Nat.cast_sum, ← sum_sub_distrib, sum_mul, ← sum_add_distrib, sum_range_zero]
  swap; /-> h✝¹ : ¬m = 0;  h✝ : ¬j < dim m (1 - o)  ⊢ ((↑0 - ↑0) * 4294967296 + ↑0) * grain m = 0 -/ simp
  --> h✝¹ : ¬m = 0;  h✝ : j < dim m (1 - o)
  --> ⊢ ∑ i ∈ range (dim m o), ((↑(F.across i * (whole m o i j / 4294967296)) - ↑(F.across i * 1073741824)) * 4294967296 + ↑(F.across i * (whole m o i j % 4294967296))) * grain m = …
  refine sum_congr rfl fun i _ => ?_
  --> i : ℕ;  x✝ : i ∈ range (dim m o)  ⊢ … = ↑(F.across i) * entry m o i j
  rw [entry_eq]
  --> ⊢ … = ↑(F.across i) * ((↑(whole m o i j) - 4611686018427387904) * grain m)
  conv_rhs => rw [← Nat.div_add_mod (whole ..) 4294967296]
  --> ⊢ … = ↑(F.across i) * ((↑(4294967296 * (whole m o i j / 4294967296) + whole m o i j % 4294967296) - 4611686018427387904) * grain m)
  push_cast; /-> ⊢ ((↑(F.across i) * ↑(whole m o i j / 4294967296) - ↑(F.across i) * 1073741824) * 4294967296 + ↑(F.across i) * ↑(whole m o i j % 4294967296)) * grain m = ↑(F.across i) * ((4294967296 * ↑(whole m o i j / 4294967296) + ↑(whole m o i j % 4294967296) - 4611686018427387904) * grain m) -/ ring

lemma inner_matrix (F : Print) (v : Vec DM) :
    ⟪vec DM (F.across ·), matrix m o v⟫ = ∑ j ∈ range DM, F.dual m o j * nth v j := by
  simp only [matrix, dual_eq]
  --> ⊢ ⟪vec DM fun x => ↑(F.across x), (if m = 0 then 1 else mat (dim m o) (dim m (1 - o)) (entry m o)) v⟫ = ∑ x ∈ range DM, (if m = 0 then ↑(F.across x) else if x < dim m (1 - o) then ∑ i ∈ range (dim m o), ↑(F.across i) * entry m o i x else 0) * nth v x
  split_ifs
  --> h✝ : m = 0  ⊢ ⟪vec DM fun x => ↑(F.across x), 1 v⟫ = ∑ x ∈ range DM, ↑(F.across x) * nth v x
  · exact inner_vec ..
  --> h✝ : ¬m = 0
  --> ⊢ ⟪vec DM fun x => ↑(F.across x), (mat (dim m o) (dim m (1 - o)) (entry m o)) v⟫ = ∑ x ∈ range DM, (if x < dim m (1 - o) then … else 0) * nth v x
  have h o : dim m o ≤ DM := min_le_right ..
  simp only [ite_mul, zero_mul, sum_range_lt (h _), inner_mat, sum_mul]
  --> ⊢ ∑ i ∈ range (dim m o), ∑ j ∈ range (dim m (1 - o)), entry m o i j * (nth v j * nth (vec DM fun x => ↑(F.across x)) i) = ∑ i ∈ range (dim m (1 - o)), ∑ i_1 ∈ range (dim m o), ↑(F.across i_1) * entry m o i_1 i * nth v i
  refine sum_comm.trans (sum_congr rfl fun j _ => sum_congr rfl fun i hi => ?_)
  --> j : ℕ;  x✝ : j ∈ range (dim m (1 - o));  i : ℕ;  hi : i ∈ range (dim m o)
  --> ⊢ entry m o i j * (nth v j * nth (vec DM fun x => ↑(F.across x)) i) = ↑(F.across i) * entry m o i j * nth v j
  rw [nth_vec, if_pos ((mem_range.1 hi).trans_le (h o))]; /-> ⊢ entry m o i j * (nth v j * ↑(F.across i)) = ↑(F.across i) * entry m o i j * nth v j -/ ring

def cf (c p e r : ℕ) : ℤ →ᵇ ℝ := bdd (fun x => coef c p e x.toNat r) ⟨∑ y ∈ Iic (Zone c e 1), |coef c p e y r|, fun x =>
  le_of_eq_of_le (by rcases le_total x.toNat (Zone c e 1) with h | h <;> simp only [min_eq_left, min_eq_right, h]; /-> h : Zone c e 1 ≤ x.toNat  ⊢ |coef c p e x.toNat r| = |coef c p e (Zone c e 1) r| -/ grind [coef])
    (single_le_sum (fun y _ => abs_nonneg (coef c p e y r)) (mem_Iic.2 (min_le_right x.toNat _)))⟩

@[simp] lemma cf_apply (r : ℕ) (x : ℤ) : cf c p e r x = coef c p e x.toNat r := rfl

def edge (c p e o : ℕ) : Op DM := ∑ r ∈ range (Taps c e), tap (cf c p e r) r o (matrix (Mat c e r) o)

/-- Only the forward halves run if `b = 0`, and only the backward halves if `b = 1`. -/
def halves (c p b e k : ℕ) : Op DM := if b + k = 1 then 0 else edge c p e (turn c e k)

def circuit (c p b : ℕ) : Op DM := wire (NE c) (tail c) (head c) (halves c p b) (Last c)

lemma turn_lt (hk : k < 2) : turn c e k < 2 := by grind [turn]

def Ordered (c : ℕ) : Prop := Acyclic (NE c) (Last c) (tail c) (head c)

lemma adj_circuit {b' : ℕ} (h : Ordered c) (hb : b + b' = 1 ∨ 2 ≤ b ∧ 2 ≤ b') : Adj (circuit c p b) (circuit c p b') := by
  refine adj_wire h fun e k hk => ?_
  --> e k : ℕ;  hk : k < 2  ⊢ Adj (halves c p b e k) (halves c p b' e (1 - k))
  rw [halves, halves, show turn c e (1 - k) = 1 - turn c e k by grind [turn]]
  --> ⊢ Adj (if b + k = 1 then 0 else edge c p e (turn c e k)) (if b' + (1 - k) = 1 then 0 else edge c p e (1 - turn c e k))
  split_ifs
  --> h✝¹ : b + k = 1;  h✝ : b' + (1 - k) = 1  ⊢ Adj 0 0
  exacts [by simp [Adj], by omega, by omega, .sum fun r => (adj_matrix (turn_lt hk)).tap _ _ (turn_lt hk)]

lemma circuit_two (h : 2 ≤ b) : circuit c p b = circuit c p 2 := by
  rw [circuit, circuit, show halves c p b = halves c p 2 by funext e k; /-> e k : ℕ  ⊢ halves c p b e k = halves c p 2 e k -/ rw [halves, halves, if_neg, if_neg] <;> omega]

-- Left out here: 16 repetitive declarations (fact0, fact1, fact2, …, fact15).
end
end Eng
namespace Eng

theorem fact_law (H : Facts) : (1 : ℝ) / 10 ^ 9 < Chance.law.real {d | Passes d} := H.2.2.2.2.2.2.2.2.2.2.2.2.2.2.2.2.2.1

-- Left out here: 11 repetitive declarations (mix, digits, iterate, …, output).

noncomputable def psi (t : ℕ) (R : Run) («i» : ℕ) : ℝ := ((output t R (0 : ℕ) «i»))

-- Left out here: 18 repetitive declarations (fringe, feed, small, …, honest).
open Finset

theorem kernel_eq (u f : ℕ → ℕ) {a n : ℕ} (ha : a + 31 < 4294967296) (hn : n ≤ a) :
    kernel u f a n = ∑ y ∈ range 32, u (a + y) * f (n + y) := by
  have hn := (Nat.add_le_add_right hn 31).trans_lt ha
  --> hn : n + 31 < 4294967296
  have h a j : a % 4294967296 - j < 4611686018427387904 := (Nat.sub_le ..).trans_lt ((Nat.mod_lt _ (by simp)).trans (by simp))
  delta kernel
  simp only [↓reduceIte, h, ↓true_or, true_or]
  rw [Nat.mod_eq_of_lt ha, Nat.mod_eq_of_lt hn]
  simp only [sum_range_succ_comm]
  rfl

lemma corr_eq (u f : ℕ → ℕ) (z m : ℕ) :
    (if z + m < 1000000 then ∑ y ∈ range ((m + 31) / 32), kernel u (fun y => if y < m then f y else 0) (z + y * 32) (y * 32)
      else ∑ y ∈ range m, u (z + y) * if y < m then f y else 0) = ∑ y ∈ range m, u (z + y) * f y := by
  have e n (h : m ≤ n) : ∑ y ∈ range n, u (z + y) * (if y < m then f y else 0) = ∑ y ∈ range m, u (z + y) * f y :=
    (sum_subset_zero_on_sdiff (range_mono h) (by simp; omega) (by simp +contextual)).symm
  split_ifs with h
  swap; /-> h : ¬z + m < 1000000  ⊢ (∑ y ∈ range m, u (z + y) * if y < m then f y else 0) = ∑ y ∈ range m, u (z + y) * f y -/ exact e m le_rfl
  --> h : z + m < 1000000  ⊢ … = ∑ y ∈ range m, u (z + y) * f y
  rw [← e ((m + 31) / 32 * 32) (by clear h; omega), sum_congr rfl fun y hy => kernel_eq _ _
    ((Nat.add_lt_add_right (h.trans_le' (by clear h; grind)) 31).trans (by simp)) (Nat.le_add_left ..)]
  --> ⊢ (∑ y ∈ range ((m + 31) / 32), ∑ y_1 ∈ range 32, u (z + y * 32 + y_1) * if y * 32 + y_1 < m then f (y * 32 + y_1) else 0) = ∑ y ∈ range ((m + 31) / 32 * 32), u (z + y) * if y < m then f y else 0
  induction (m + 31) / 32 with
  --> ⊢ (∑ y ∈ range 0, …) = ∑ y ∈ range (0 * 32), …
  | zero => rw [zero_mul, sum_range_zero, sum_range_zero]
  --> k : ℕ
  --> ih : (∑ y ∈ range k, ∑ y_1 ∈ range 32, u (z + y * 32 + y_1) * if y * 32 + y_1 < m then f (y * 32 + y_1) else 0) = ∑ y ∈ range (k * 32), u (z + y) * if y < m then f y else 0
  --> ⊢ (∑ y ∈ range (k + 1), …) = ∑ y ∈ range ((k + 1) * 32), …
  | succ k ih => rw [sum_range_succ, ih, Nat.succ_mul, sum_range_add _ (k * 32)]; /-> ⊢ ((∑ y ∈ range (k * 32), …) + ∑ y ∈ range 32, u (z + k * 32 + y) * if k * 32 + y < m then f (k * 32 + y) else 0) = (∑ x ∈ range (k * 32), u (z + x) * if x < m then f x else 0) + ∑ x ∈ range 32, u (z + (k * 32 + x)) * if k * 32 + x < m then f (k * 32 + x) else 0 -/ simp only [add_assoc]

end Eng

end

section -- Eng.Terms




/-! The ways of summing a stored wire against weights all agree with its entries. -/

namespace Eng
open Finset Numerics

noncomputable section

attribute [local irreducible] kernel

variable {t b s h m o y e v : ℕ} {R : Run} {F : Print}

def strip (R : Run) (g : ℕ → ℝ) (p z : ℕ) : ℝ :=
  if inside p 0 z = 1 then ∑ j ∈ range (Side p 1), ∑ l ∈ range (Limbs p), g (Corner p 1 + j) * (Worth p l * R.word (address p l z j)) else 0

lemma sum_cell (ok : termok t b s h = 1) (f : ℕ → ℝ) (z : ℕ) {n : ℕ} (hn : wid t b s ≤ n) :
    ∑ i ∈ range n, f i * cell t R (View h) z i = ∑ k ∈ range (Pieces (Numerics.Array t (View h))),
      strip R (fun j => f (col t (View h) j) * Scale t (View h) j) (Piece (Numerics.Array t (View h)) k) z := by
  replace ok := (one_ne_zero.ite_eq_left_iff.1 ok).2
  --> ok : ∀ n < Pieces (Numerics.Array t (View h)), (fun p => have i := Corner p 1; if ∀ j < Side p 1, Scale t (View h) (i + j) = 0 ∨ DM ≤ Col t (View h) + (i + j) ∧ col t (View h) (i + j) < wid t b s then 1 else 0) (Piece (Numerics.Array t (View h)) n) = 1
  generalize View h = q at *
  --> q : ℕ
  --> ok : ∀ n < Pieces (Numerics.Array t q), (fun p => have i := Corner p 1; if ∀ j < Side p 1, Scale t q (i + j) = 0 ∨ DM ≤ Col t q + (i + j) ∧ col t q (i + j) < wid t b s then 1 else 0) (Piece (Numerics.Array t q) n) = 1
  --> ⊢ ∑ i ∈ range n, f i * cell t R q z i = ∑ k ∈ range (Pieces (Numerics.Array t q)), strip R (fun j => f (col t q j) * ↑(Scale t q j)) (Piece (Numerics.Array t q) k) z
  simp only [cell, ← ite_not (_ ∨ _), ← ite_zero_mul (¬_)]
  simp only [mul_sum]
  refine sum_comm.trans (sum_congr rfl fun k hk => ?_)
  --> k : ℕ;  hk : k ∈ range (Pieces (Numerics.Array t q))  ⊢ (long)
  replace ok := one_ne_zero.ite_eq_left_iff.1 (ok k (mem_range.1 hk))
  --> ok : ∀ j < Side (Piece (Numerics.Array t q) k) 1, Scale t q (Corner (Piece (Numerics.Array t q) k) 1 + j) = 0 ∨ DM ≤ Col t q + (Corner (Piece (Numerics.Array t q) k) 1 + j) ∧ col t q (Corner (Piece (Numerics.Array t q) k) 1 + j) < wid t b s
  --> ⊢ (long)
  generalize Piece _ k = p at *
  --> p : ℕ
  --> ok : ∀ j < Side p 1, Scale t q (Corner p 1 + j) = 0 ∨ DM ≤ Col t q + (Corner p 1 + j) ∧ col t q (Corner p 1 + j) < wid t b s
  --> ⊢ ∑ x ∈ range n, f x * ((if ¬(x + DM < Col t q ∨ Scale t q (x + DM - Col t q) = 0) then ↑(Scale t q (x + DM - Col t q)) else 0) * if inside p 1 (x + DM - Col t q) = 1 ∧ inside p 0 z = 1 then ∑ l ∈ range (Limbs p), Worth p l * ↑(R.word (address p l z (x + DM - Col t q - Corner p 1))) else 0) = strip R … p z
  by_cases hz : inside p 0 z = 1
  swap; /-> hz : ¬inside p 0 z = 1 -/ simp [strip, hz]
  --> hz : inside p 0 z = 1
  simp only [strip, hz, and_true, if_true, ← mul_sum]
  --> ⊢ ∑ x ∈ range n, f x * (… * if inside p 1 (x + DM - Col t q) = 1 then … else 0) = ∑ x ∈ range (Side p 1), f (col t q (Corner p 1 + x)) * ↑(Scale t q (Corner p 1 + x)) * ∑ i ∈ range (Limbs p), Worth p i * ↑(R.word (address p i z x))
  simp only [inside, one_ne_zero.ite_eq_left_iff, ite_zero_mul_ite_zero, mul_ite_zero _ (f _)]
  --> ⊢ (∑ x ∈ range n, if … ∧ Corner p 1 ≤ x + DM - Col t q ∧ x + DM - Col t q < Corner p 1 + Side p 1 then f x * (↑(Scale t q (x + DM - Col t q)) * …) else 0) = …
  have e j (hj : j ∈ range (Side p 1)) {x y : ℝ} (h : x * Scale t q (Corner p 1 + j) * y ≠ 0) :=
    (ok j (mem_range.1 hj)).resolve_left fun e => by simp [e] at h
  --> e : ∀ j ∈ range (Side p 1), ∀ {x y : ℝ}, x * ↑(Scale t q (Corner p 1 + j)) * y ≠ 0 → DM ≤ Col t q + (Corner p 1 + j) ∧ col t q (Corner p 1 + j) < wid t b s
  refine (sum_bij_ne_zero (fun j _ _ => col t q (Corner p 1 + j)) (fun j hj h => mem_range.2 ((e j hj h).2.trans_le hn))
    (fun i hi h j hj h' => ?_) (fun i _ h => ?_) fun j hj h => ?_).symm
  --> i : ℕ;  hi : i ∈ range (Side p 1)
  --> h : f (col t q (Corner p 1 + i)) * ↑(Scale t q (Corner p 1 + i)) * ∑ i_1 ∈ range (Limbs p), Worth p i_1 * ↑(R.word (address p i_1 z i)) ≠ 0
  --> j : ℕ;  hj : j ∈ range (Side p 1)
  --> h' : f (col t q (Corner p 1 + j)) * ↑(Scale t q (Corner p 1 + j)) * ∑ i ∈ range (Limbs p), Worth p i * ↑(R.word (address p i z j)) ≠ 0
  --> ⊢ col t q (Corner p 1 + i) = col t q (Corner p 1 + j) → i = j
  · have := e i hi h; have := e j hj h'; unfold col; /-> this✝ : DM ≤ Col t q + (Corner p 1 + i) ∧ col t q (Corner p 1 + i) < wid t b s;  this : DM ≤ Col t q + (Corner p 1 + j) ∧ col t q (Corner p 1 + j) < wid t b s  ⊢ Col t q + (Corner p 1 + i) - DM = Col t q + (Corner p 1 + j) - DM → i = j -/ omega
  --> i : ℕ;  x✝ : i ∈ range n
  --> h : (if ¬(i + DM < Col t q ∨ Scale t q (i + DM - Col t q) = 0) ∧ Corner p 1 ≤ i + DM - Col t q ∧ i + DM - Col t q < Corner p 1 + Side p 1 then f i * (↑(Scale t q (i + DM - Col t q)) * ∑ l ∈ range (Limbs p), Worth p l * ↑(R.word (address p l z (i + DM - Col t q - Corner p 1)))) else 0) ≠ 0
  --> ⊢ ∃ a, ∃ (_ : a ∈ range (Side p 1)) (_ : f (col t q (Corner p 1 + a)) * ↑(Scale t q (Corner p 1 + a)) * ∑ i ∈ range (Limbs p), Worth p i * ↑(R.word (address p i z a)) ≠ 0), col t q (Corner p 1 + a) = i
  · have := (ite_ne_right_iff.1 h).1
    --> this : ¬(i + DM < Col t q ∨ Scale t q (i + DM - Col t q) = 0) ∧ Corner p 1 ≤ i + DM - Col t q ∧ i + DM - Col t q < Corner p 1 + Side p 1
    have e : col t q (i + DM - Col t q) = i := by unfold col; /-> ⊢ Col t q + (i + DM - Col t q) - DM = i -/ omega
    refine ⟨i + DM - Col t q - Corner p 1, mem_range.2 (by omega), ?_⟩
    --> ⊢ ∃ (_ : f (col t q (Corner p 1 + (i + DM - Col t q - Corner p 1))) * ↑(Scale t q (Corner p 1 + (i + DM - Col t q - Corner p 1))) * ∑ i_1 ∈ range (Limbs p), Worth p i_1 * ↑(R.word (address p i_1 z (i + DM - Col t q - Corner p 1))) ≠ 0), col t q (Corner p 1 + (i + DM - Col t q - Corner p 1)) = i
    rw [if_pos this, ← mul_assoc] at h
    --> h : f i * ↑(Scale t q (i + DM - Col t q)) * … ≠ 0
    simpa only [Nat.add_sub_cancel' this.2.1, e] using ⟨h, trivial⟩
  --> j : ℕ;  hj : j ∈ range (Side p 1)
  --> h : f (col t q (Corner p 1 + j)) * ↑(Scale t q (Corner p 1 + j)) * ∑ i ∈ range (Limbs p), Worth p i * ↑(R.word (address p i z j)) ≠ 0
  --> ⊢ (long)
  · have := e j hj h
    --> this : DM ≤ Col t q + (Corner p 1 + j) ∧ col t q (Corner p 1 + j) < wid t b s  ⊢ (long)
    rw [show col t q (Corner p 1 + j) + DM = Col t q + (Corner p 1 + j) by unfold col; /-> ⊢ Col t q + (Corner p 1 + j) - DM + DM = Col t q + (Corner p 1 + j) -/ omega]
    simp +contextual [mem_range.1 hj, mul_assoc]

lemma view_eq (q z : ℕ) : view t R F q z =
    ∑ k ∈ range (Pieces (Numerics.Array t q)), strip R (lens t R F q ·) (Piece (Numerics.Array t q) k) z := by
  refine sum_congr rfl fun k _ => if_congr .rfl ?_ rfl
  --> k : ℕ;  x✝ : k ∈ range (Pieces (Numerics.Array t q))  ⊢ (long)
  rw [sum_comm]
  simp only [dot, Nat.cast_sum, mul_sum]
  congr! 2
  --> a✝¹ : x✝¹ ∈ range (Limbs (Piece (Numerics.Array t q) k))
  --> a✝ : x✝ ∈ range (Side (Piece (Numerics.Array t q) k) 1)  ⊢ (long)
  split_ifs <;> simp [*, address, mul_left_comm]

lemma sum_window {a b n : ℕ} (h : b ≤ n) {f : ℕ → ℝ} (hf : ∀ y, y < a ∨ b ≤ y → f y = 0) :
    ∑ y ∈ range n, f y = ∑ y ∈ range (b - a), f (a + y) := by
  rw [← sum_Ico_eq_sum_range]
  --> ⊢ ∑ y ∈ range n, f y = ∑ k ∈ Ico a b, f k
  exact (sum_subset (by grind) fun y _ h => hf y (by grind)).symm

lemma bylimb_eq (hh : End h ≤ Len t b s) (hl : Taps (circ t b) e ≤ Lo t b s) (p : ℕ) : bylimb t R F b e o s v h p =
    ∑ r ∈ range (Taps (circ t b) e), ∑ y ∈ range (Len t b s), weight t R F b v (Lo t b s + y + o * r - r + o * r) * Chan (circ t b) 0 e 0 r *
      if Begin h ≤ y ∧ y < End h then
        strip R (fun j => F.dual (Mat (circ t b) e r) o (col t (View h) j) * Scale t (View h) j) p (y + Shift h) else 0 := by
  have e0 (n : ℕ) (x : ℝ) : (if n = 0 then 0 else n * x) = n * x := by simp +contextual
  rw [sum_comm, sum_window (a := max (Begin h) (Corner p 0 - Shift h)) ((min_le_left _ (Corner p 0 + Side p 0 - Shift h)).trans hh)]
  swap
  --> ⊢ ∀ (y : ℕ), y < max (Begin h) (Corner p 0 - Shift h) ∨ min (End h) (Corner p 0 + Side p 0 - Shift h) ≤ y → (∑ x ∈ range (Taps (circ t b) e), ↑(weight t R F b v (Lo t b s + y + o * x - x + o * x)) * Chan (circ t b) 0 e 0 x * if Begin h ≤ y ∧ y < End h then strip R (fun j => F.dual (Mat (circ t b) e x) o (col t (View h) j) * ↑(Scale t (View h) j)) p (y + Shift h) else 0) = 0
  · exact fun y hy => sum_eq_zero fun r _ => mul_eq_zero_of_right _ (ite_eq_right_iff.2 fun _ => if_neg (by simp [inside]; /-> y : ℕ;  hy : y < max (Begin h) (Corner p 0 - Shift h) ∨ min (End h) (Corner p 0 + Side p 0 - Shift h) ≤ y;  r : ℕ;  x✝¹ : r ∈ range (Taps (circ t b) e);  x✝ : Begin h ≤ y ∧ y < End h  ⊢ Corner p 0 ≤ y + Shift h → Corner p 0 + Side p 0 ≤ y + Shift h -/ omega))
  simp only [bylimb, corr_eq, e0]
  generalize h1 : max (Begin h) _ = lo
  --> lo : ℕ;  h1 : max (Begin h) (Corner p 0 - Shift h) = lo  ⊢ (long)
  generalize h2 : min (End h) _ - lo = m
  --> m : ℕ;  h2 : min (End h) (Corner p 0 + Side p 0 - Shift h) - lo = m  ⊢ (long)
  split_ifs with hm
  --> hm : m = 0
  --> ⊢ 0 = ∑ y ∈ range m, ∑ x ∈ range (Taps (circ t b) e), ↑(weight t R F b v (Lo t b s + (lo + y) + o * x - x + o * x)) * Chan (circ t b) 0 e 0 x * if Begin h ≤ lo + y ∧ lo + y < End h then strip R (fun j => F.dual (Mat (circ t b) e x) o (col t (View h) j) * ↑(Scale t (View h) j)) p (lo + y + Shift h) else 0
  · simp [hm]
  --> hm : ¬m = 0  ⊢ (long)
  simp only [Nat.cast_sum, mul_sum, sum_comm (t := range m)]
  simp only [sum_comm (t := range (Taps ..))]
  refine sum_congr rfl fun r hr => sum_congr rfl fun y hy => ?_
  --> r : ℕ;  hr : r ∈ range (Taps (circ t b) e);  y : ℕ;  hy : y ∈ range m  ⊢ (long)
  rw [mem_range] at hy hr
  --> hr : r < Taps (circ t b) e;  hy : y < m  ⊢ (long)
  rw [if_pos (by omega), strip, show inside p 0 (lo + y + Shift h) = 1 from if_pos (by omega), if_pos rfl]
  simp only [mul_sum, address, show lo + y + Shift h - Corner p 0 = lo + Shift h - Corner p 0 + y by omega,
    show Lo t b s + lo + 2 * o * r - r + y = Lo t b s + (lo + y) + o * r - r + o * r by rw [mul_assoc]; /-> ⊢ Lo t b s + lo + 2 * (o * r) - r + y = Lo t b s + (lo + y) + o * r - r + o * r -/ omega]
  congr! 2
  --> a✝¹ : x✝¹ ∈ range (Side p 1);  a✝ : x✝ ∈ range (Limbs p)  ⊢ (long)
  push_cast; ring_nf

lemma sum_dose (f : ℕ → ℝ) : ∑ k ∈ range (Numerics.Iter t + 1), dose t R o k * f k = ∑ k ∈ range (Numerics.Iter t),
    let x k := Numerics.Unit t k * f k
    mix t R k * if o = 0 then Rate t k * x k else x k + Mom t k * (x k - x (k - 1)) - x (k + 1) := by
  simp only [dose, sum_mul]
  refine sum_comm.trans (sum_congr rfl fun k hk => ?_)
  --> k : ℕ;  hk : k ∈ range (Iter t)  ⊢ (long)
  rw [mem_range] at hk
  --> hk : k < Iter t  ⊢ (long)
  split_ifs <;> simp [mul_assoc, ← mul_sum, add_mul, sub_mul, sum_add_distrib, hk, hk.le, Nat.le_succ_of_le, -mul_ite]

lemma blend_eq (i : ℕ) : blend t R o i = ∑ k ∈ range (Numerics.Iter t + 1), dose t R o k * (digits t R k i - Bias t k) := by
  simp [blend, centre, mul_sub]

lemma inlet_eq : inlet t R F b y =
    ∑ j ∈ range (min (Port (Prob t)) (size t - Port (Prob t) * y)), F.across j * feed t R b (j + Port (Prob t) * y) := by
  refine ite_eq_right_iff.2 fun h => ?_
  --> h : b = 0 ∧ Iter t ≠ 0  ⊢ (long)
  simp only [feed, source, h, if_true, if_false, blend_eq, Nat.cast_sum, sum_mul, ← sum_add_distrib, ← sum_sub_distrib, mul_sum]
  --> ⊢ ∑ x ∈ range (Iter t + 1), ∑ i ∈ …, dose t R 0 x * (↑(F.across i * (digits t R x (i + Port (Prob t) * y) / 4294967296)) * 4294967296 + ↑(F.across i * (digits t R x (i + Port (Prob t) * y) % 4294967296)) - ↑(F.across i) * ↑(Bias t x)) = ∑ x ∈ range (min (Port (Prob t)) (size t - Port (Prob t) * y)), ∑ i ∈ range (Iter t + 1), ↑(F.across x) * (dose t R 0 i * (↑(digits t R i (x + Port (Prob t) * y)) - ↑(Bias t i)))
  refine sum_comm.trans (sum_congr rfl fun j _ => sum_congr rfl fun k _ => ?_)
  --> j : ℕ;  x✝¹ : j ∈ range (min (Port (Prob t)) (size t - Port (Prob t) * y));  k : ℕ
  --> x✝ : k ∈ range (Iter t + 1)
  --> ⊢ dose t R 0 k * (↑(F.across j * (digits t R k (j + Port (Prob t) * y) / 4294967296)) * 4294967296 + ↑(F.across j * (digits t R k (j + Port (Prob t) * y) % 4294967296)) - ↑(F.across j) * ↑(Bias t k)) = ↑(F.across j) * (dose t R 0 k * (↑(digits t R k (j + Port (Prob t) * y)) - ↑(Bias t k)))
  conv_rhs => rw [← Nat.div_add_mod (digits ..) 4294967296]
  --> ⊢ … = ↑(F.across j) * (dose t R 0 k * (↑(4294967296 * (digits t R k (j + Port (Prob t) * y) / 4294967296) + digits t R k (j + Port (Prob t) * y) % 4294967296) - ↑(Bias t k)))
  push_cast; /-> ⊢ dose t R 0 k * (↑(F.across j) * ↑… * 4294967296 + ↑(F.across j) * ↑… - ↑(F.across j) * ↑(Bias t k)) = ↑(F.across j) * (dose t R 0 k * (4294967296 * ↑… + ↑(… % 4294967296) - ↑(Bias t k))) -/ ring

lemma sum_rows {p : ℕ} (hp : 0 < p) (n : ℕ) (f : ℕ → ℕ → ℕ → ℝ) :
    ∑ i ∈ range n, f (i / p) (i % p) i = ∑ y ∈ range (n / p + 1), ∑ j ∈ range (min p (n - p * y)), f y j (j + p * y) := by
  rw [sum_sigma']
  --> ⊢ ∑ i ∈ range n, f (i / p) (i % p) i = ∑ x ∈ (range (n / p + 1)).sigma fun y => range (min p (n - p * y)), f x.fst x.snd (x.snd + p * x.fst)
  refine sum_nbij' (fun i => ⟨i / p, i % p⟩) (fun a => a.2 + p * a.1) (fun i hi => ?_) (by simp; omega) (by simp [Nat.mod_add_div])
    (by simp +contextual [Nat.add_mul_div_left _ _ hp, Nat.div_eq_of_lt, Nat.mod_eq_of_lt]) (by simp [Nat.mod_add_div])
  --> i : ℕ;  hi : i ∈ range n
  --> ⊢ ⟨i / p, i % p⟩ ∈ (range (n / p + 1)).sigma fun y => range (min p (n - p * y))
  simpa [Nat.mod_lt i hp, Nat.div_le_div_right (mem_range_le hi), Nat.lt_sub_iff_add_lt, Nat.mod_add_div] using hi

variable (ok : ∀ n < Terms t b s, termok t b s (Numerics.Term t b s n) = 1)
include ok

lemma sum_stored (f : ℕ → ℝ) {n : ℕ} (hn : wid t b s ≤ n) : ∑ i ∈ range n, f i * stored t R b s y i = ∑ n ∈ range (Terms t b s),
    let h := Numerics.Term t b s n
    if Begin h ≤ y ∧ y < End h then strength t b s h y * ∑ k ∈ range (Pieces (Numerics.Array t (View h))),
      strip R (fun j => f (col t (View h) j) * Scale t (View h) j) (Piece (Numerics.Array t (View h)) k) (y + Shift h) else 0 := by
  simp only [stored, mul_sum _ _ (f _)]
  refine sum_comm.trans (sum_congr rfl fun k hk => ?_)
  --> k : ℕ;  hk : k ∈ range (Terms t b s)  ⊢ (long)
  simp [mul_left_comm (f _), ← mul_sum, sum_cell (ok k (mem_range.1 hk)) _ _ hn]

lemma stored_zero (hy : Len t b s ≤ y) (i : ℕ) : stored t R b s y i = 0 :=
  sum_eq_zero fun n hn => if_neg (by have := (one_ne_zero.ite_eq_left_iff.1 (ok n (mem_range.1 hn))).1; /-> this : End (Term t b s n) ≤ Len t b s  ⊢ ¬(Begin (Term t b s n) ≤ y ∧ y < End (Term t b s n)) -/ omega)

lemma through_eq {n : ℕ} (hn : wid t b s ≤ n) (h : m = 0 ∨ twinned t R F b s m o = 1) :
    through t R F b s m o y = ∑ j ∈ range n, F.dual m o j * stored t R b s y j := by
  rw [sum_stored ok _ hn]
  --> ⊢ through t R F b s m o y = ∑ n ∈ range (Terms t b s), have h := Term t b s n; if Begin h ≤ y ∧ y < End h then strength t b s h y * ∑ k ∈ range (Pieces (Numerics.Array t (View h))), strip R (fun j => F.dual m o (col t (View h) j) * ↑(Scale t (View h) j)) (Piece (Numerics.Array t (View h)) k) (y + Shift h) else 0
  refine sum_congr rfl fun k hk => if_congr .rfl (congrArg _ ?_) rfl
  --> k : ℕ;  hk : k ∈ range (Terms t b s)  ⊢ (long)
  split_ifs with hm
  --> hm : m = 0
  --> ⊢ view t R F (View (Term t b s k)) (y + Shift (Term t b s k)) = ∑ k_1 ∈ range (Pieces (Numerics.Array t (View (Term t b s k)))), strip R (fun j => F.dual m o (col t (View (Term t b s k)) j) * ↑(Scale t (View (Term t b s k)) j)) (Piece (Numerics.Array t (View (Term t b s k))) k_1) (y + Shift (Term t b s k))
  · simp [view_eq, lens, hm]
  --> hm : ¬m = 0
  --> ⊢ Sign t (View (Term t b s k)) m o * view t R F (Twin t (View (Term t b s k)) m o) (y + Shift (Term t b s k)) = ∑ k_1 ∈ range (Pieces (Numerics.Array t (View (Term t b s k)))), strip R (fun j => F.dual m o (col t (View (Term t b s k)) j) * ↑(Scale t (View (Term t b s k)) j)) (Piece (Numerics.Array t (View (Term t b s k))) k_1) (y + Shift (Term t b s k))
  obtain ⟨e, h⟩ := one_ne_zero.ite_eq_left_iff.1 ((one_ne_zero.ite_eq_left_iff.1 (h.resolve_left hm)).2 k (mem_range.1 hk))
  --> e : Numerics.Array t (Twin t (View (Term t b s k)) m o) = Numerics.Array t (View (Term t b s k))
  --> h : ∀ n < Pieces (Numerics.Array t (View (Term t b s k))), ∀ j < Side (Piece (Numerics.Array t (View (Term t b s k))) n) 1, (fun j => Sign t (View (Term t b s k)) m o * ↑(lens t R F (Twin t (View (Term t b s k)) m o) j) - if Scale t (View (Term t b s k)) j = 0 then 0 else F.dual m o (col t (View (Term t b s k)) j) * ↑(Scale t (View (Term t b s k)) j)) (Corner (Piece (Numerics.Array t (View (Term t b s k))) n) 1 + j) = 0
  simp only [view_eq, e, strip, mul_sum, mul_ite_zero, ← mul_assoc (Sign ..)]
  refine sum_congr rfl fun i hi => if_congr .rfl (sum_congr rfl fun j hj => ?_) rfl
  --> i : ℕ;  hi : i ∈ range (Pieces (Numerics.Array t (View (Term t b s k))));  j : ℕ
  --> hj : j ∈ range (Side (Piece (Numerics.Array t (View (Term t b s k))) i) 1)  ⊢ (long)
  rw [sub_eq_zero.1 (h i (mem_range.1 hi) j (mem_range.1 hj))]
  simp +contextual

lemma row_eq (hn : wid t b s ≤ DM) (hs : s ≤ Last (circ t b)) (hy : y ∈ range (Len t b s)) :
    row t R F b s y = ∑ j ∈ range DM, F.across j * stored t R b s y j :=
  (if_pos ⟨hs, mem_range.1 hy⟩).trans ((through_eq ok hn (.inl rfl)).trans (by simp))

lemma arrow_sum (hn : wid t b s ≤ DM) (hs : s ≤ Last (circ t b)) (hl : Taps (circ t b) e ≤ Lo t b s) : arrow t R F b e o s v =
    ∑ r ∈ range (Taps (circ t b) e), ∑ y ∈ range (Len t b s), weight t R F b v (Lo t b s + y + o * r - r + o * r) *
      coef (circ t b) (prof t b) e (Lo t b s + y + o * r - r) r * ∑ j ∈ range DM, F.dual (Mat (circ t b) e r) o j * stored t R b s y j := by
  simp only [arrow]
  --> ⊢ (if Vary (circ t b) e = 0 ∧ Steady t b s = 1 ∧ Mat (circ t b) e 0 ≠ 0 ∧ Band (Mat (circ t b) e 0) = 0 then ∑ x ∈ range (Terms t b s), Coef (Term t b s x) 0 * ∑ n ∈ range (Pieces (Numerics.Array t (View (Term t b s x)))), bylimb t R F b e o s v (Term t b s x) (Piece (Numerics.Array t (View (Term t b s x))) n) else bytap t R F b e o s v) = …
  split_ifs with hv
  --> hv : Vary (circ t b) e = 0 ∧ Steady t b s = 1 ∧ Mat (circ t b) e 0 ≠ 0 ∧ Band (Mat (circ t b) e 0) = 0
  --> ⊢ (long)
  · simp only [sum_stored ok _ hn, coef, strength, hv, if_true, two_pos, mul_sum, ite_sum_zero, sum_comm (t := range (Terms t b s))]
    refine sum_congr rfl fun n hn => ?_
    --> n : ℕ;  hn : n ∈ range (Terms t b s)  ⊢ (long)
    simp only [bylimb_eq (one_ne_zero.ite_eq_left_iff.1 (ok n (mem_range.1 hn))).1 hl, sum_comm (t := range (Pieces _)), mul_sum]
    congr! 3
    --> a✝² : x✝² ∈ range (Pieces (Numerics.Array t (View (Term t b s n))))
    --> a✝¹ : x✝¹ ∈ range (Taps (circ t b) e);  a✝ : x✝ ∈ range (Len t b s)  ⊢ (long)
    split_ifs <;> ring
  --> hv : ¬(Vary (circ t b) e = 0 ∧ Steady t b s = 1 ∧ Mat (circ t b) e 0 ≠ 0 ∧ Band (Mat (circ t b) e 0) = 0)
  --> ⊢ bytap t R F b e o s v = …
  refine sum_congr rfl fun r _ => ite_eq_iff'.2 ⟨fun h => by simp [idle_zero h], fun _ => sum_congr rfl fun y hy => ?_⟩
  --> r : ℕ;  x✝¹ : r ∈ range (Taps (circ t b) e);  x✝ : ¬(NZ ≤ circ t b ∧ Idle (circ t b) e r = 1);  y : ℕ
  --> hy : y ∈ range (Len t b s)  ⊢ (long)
  dsimp only
  generalize Mat _ e r = m, weight t R F b v _ = a, coef _ _ e _ r = w
  --> m a : ℕ;  w : ℝ
  --> ⊢ (if (if a = 0 then 0 else w) = 0 then 0 else (↑a * if a = 0 then 0 else w) * if m = 0 then row t R F b s y else if (if m = 0 then 0 else twinned t R F b s m o) = 1 then through t R F b s m o y else ∑ j ∈ range (dim m (1 - o)), F.dual m o j * if Len t b s < 8 then stored t R b s y j else stored t R b s y j) = ↑a * w * ∑ j ∈ range DM, F.dual m o j * stored t R b s y j
  have e {x y : ℝ} (h : x = y) : (if (if a = 0 then 0 else w) = 0 then 0 else a * (if a = 0 then 0 else w) * x) = a * w * y := by
    by_cases a = 0 <;> by_cases w = 0 <;> simp [*]
  refine e ?_
  --> ⊢ (if m = 0 then row t R F b s y else …) = …
  by_cases hm : m = 0 <;> simp only [hm, if_true, if_false]
  --> hm : m = 0  ⊢ row t R F b s y = ∑ x ∈ range DM, F.dual 0 o x * stored t R b s y x
  · simpa using row_eq ok hn hs hy
  --> hm : ¬m = 0  ⊢ (if twinned t R F b s m o = 1 then through t R F b s m o y else …) = …
  simp only [ite_self]
  --> ⊢ (if twinned t R F b s m o = 1 then through t R F b s m o y else ∑ x ∈ range (dim m (1 - o)), F.dual m o x * stored t R b s y x) = ∑ x ∈ range DM, F.dual m o x * stored t R b s y x
  split_ifs with h
  --> h : twinned t R F b s m o = 1
  --> ⊢ through t R F b s m o y = ∑ x ∈ range DM, F.dual m o x * stored t R b s y x
  · exact through_eq ok hn (.inr h)
  --> h : ¬twinned t R F b s m o = 1
  --> ⊢ ∑ x ∈ range (dim m (1 - o)), F.dual m o x * stored t R b s y x = ∑ x ∈ range DM, F.dual m o x * stored t R b s y x
  rw [← sum_range_lt (show dim m _ ≤ DM from min_le_right ..)]
  --> ⊢ (∑ i ∈ range DM, if i < dim m (1 - o) then F.dual m o i * stored t R b s y i else 0) = …
  exact sum_congr rfl fun j _ => ite_eq_left_iff.2 fun h => by simp [dual_eq, hm, h]

end
end Eng

end

section -- Eng.Slice


/-! A random vector whose entries are sums of eight uniform numbers has nearly Gaussian projections. -/

namespace Slice
open Finset Real

noncomputable section

def dirichlet (B : ℕ) (t : ℝ) : ℂ := ∑ a ∈ range B, Complex.exp ((a * t : ℝ) * Complex.I)

lemma dirichlet_double (B : ℕ) (t : ℝ) :
    dirichlet (B * 2) (2 * t) = dirichlet B (2 * (2 * t)) * (Complex.exp (t * Complex.I) * (2 * (cos t : ℝ))) := by
  induction B with
  --> ⊢ dirichlet (0 * 2) (2 * t) = dirichlet 0 (2 * (2 * t)) * (Complex.exp (↑t * Complex.I) * (2 * ↑(cos t)))
  | zero => simp [dirichlet]
  | succ B ih =>
    --> ih : dirichlet (B * 2) (2 * t) = dirichlet B (2 * (2 * t)) * (Complex.exp (↑t * Complex.I) * (2 * ↑(cos t)))
    --> ⊢ dirichlet ((B + 1) * 2) (2 * t) = dirichlet (B + 1) (2 * (2 * t)) * …
    unfold dirichlet at *
    --> ih : ∑ a ∈ range (B * 2), Complex.exp (↑(↑a * (2 * t)) * Complex.I) = (∑ a ∈ range B, Complex.exp (↑(↑a * (2 * (2 * t))) * Complex.I)) * …
    --> ⊢ ∑ a ∈ range ((B + 1) * 2), Complex.exp (↑(↑a * (2 * t)) * Complex.I) = (∑ a ∈ range (B + 1), Complex.exp (↑(↑a * (2 * (2 * t))) * Complex.I)) * …
    rw [Nat.succ_mul, sum_range_succ, sum_range_succ, ih, sum_range_succ, add_mul, add_assoc, add_right_inj, add_comm]
    --> ⊢ Complex.exp (↑(↑(B * 2 + 1) * (2 * t)) * Complex.I) + Complex.exp (↑(↑(B * 2) * (2 * t)) * Complex.I) = Complex.exp (↑(↑B * (2 * (2 * t))) * Complex.I) * …
    simp only [Complex.ofReal_cos, Complex.two_cos, mul_add, ← Complex.exp_add]
    --> ⊢ … = Complex.exp (↑(↑B * (2 * (2 * t))) * Complex.I + (↑t * Complex.I + ↑t * Complex.I)) + Complex.exp (↑(↑B * (2 * (2 * t))) * Complex.I + (↑t * Complex.I + -↑t * Complex.I))
    congr 2 <;> push_cast <;> ring

lemma dirichlet_sq (k : ℕ) (t : ℝ) : ‖dirichlet (2 ^ k) (2 * t)‖ ^ 2 * (1 + ((2 ^ k) ^ 2 - 1) / 3 * sin t ^ 2) ≤ (2 ^ k) ^ 2 := by
  induction k generalizing t with
  --> ⊢ ‖dirichlet (2 ^ 0) (2 * t)‖ ^ 2 * (1 + ((2 ^ 0) ^ 2 - 1) / 3 * sin t ^ 2) ≤ (2 ^ 0) ^ 2
  | zero => simp [dirichlet]
  | succ k ih =>
    --> ih : ∀ (t : ℝ), ‖dirichlet (2 ^ k) (2 * t)‖ ^ 2 * (1 + ((2 ^ k) ^ 2 - 1) / 3 * sin t ^ 2) ≤ (2 ^ k) ^ 2
    --> ⊢ ‖dirichlet (2 ^ (k + 1)) (2 * t)‖ ^ 2 * (1 + ((2 ^ (k + 1)) ^ 2 - 1) / 3 * sin t ^ 2) ≤ (2 ^ (k + 1)) ^ 2
    have := ih (2 * t)
    --> this : ‖dirichlet (2 ^ k) (2 * (2 * t))‖ ^ 2 * (1 + ((2 ^ k) ^ 2 - 1) / 3 * sin (2 * t) ^ 2) ≤ (2 ^ k) ^ 2
    rw [pow_succ 2, dirichlet_double]
    --> ⊢ ‖dirichlet (2 ^ k) (2 * (2 * t)) * (Complex.exp (↑t * Complex.I) * (2 * ↑(cos t)))‖ ^ 2 * … ≤ (2 ^ (k + 1)) ^ 2
    simp only [norm_mul, Complex.norm_exp_ofReal_mul_I, Complex.norm_real, Complex.norm_ofNat, sin_two_mul, mul_pow, norm_eq_abs, sq_abs,
      cos_sq'] at this ⊢
    --> this : … * (1 + ((2 ^ k) ^ 2 - 1) / 3 * (2 ^ 2 * sin t ^ 2 * (1 - sin t ^ 2))) ≤ (2 ^ k) ^ 2
    --> ⊢ ‖dirichlet (2 ^ k) (2 * (2 * t))‖ ^ 2 * (1 ^ 2 * (2 ^ 2 * (1 - sin t ^ 2))) * … ≤ (2 ^ (k + 1)) ^ 2
    linear_combination 4 * this + 4 * sq_nonneg (‖dirichlet (2 ^ k) (2 * (2 * t))‖ * sin t ^ 2)

lemma one_add_sum_le {ι : Type} (s : Finset ι) (f : ι → ℝ) : 1 + ∑ i ∈ s, f i ^ 2 ≤ ∏ i ∈ s, (1 + f i ^ 2) := by
  induction s using Finset.cons_induction with
  --> ⊢ 1 + ∑ i ∈ ∅, f i ^ 2 ≤ ∏ i ∈ ∅, (1 + f i ^ 2)
  | empty => simp
  | cons a s h ih =>
    --> a : ι;  h : a ∉ s;  ih : 1 + ∑ i ∈ s, f i ^ 2 ≤ ∏ i ∈ s, (1 + f i ^ 2)
    --> ⊢ 1 + ∑ i ∈ cons a s h, f i ^ 2 ≤ ∏ i ∈ cons a s h, (1 + f i ^ 2)
    grw [sum_cons, prod_cons, ← ih]
    --> ⊢ 1 + (f a ^ 2 + ∑ x ∈ s, f x ^ 2) ≤ (1 + f a ^ 2) * (1 + ∑ i ∈ s, f i ^ 2)
    have : 0 ≤ f a ^ 2 * ∑ i ∈ s, f i ^ 2 := by positivity
    linarith

lemma sub_le_of_deriv {f f' : ℝ → ℝ} {a b C : ℝ} (h : ∀ t, HasDerivAt f (f' t) t) (hab : a < b)
    (hC : ∀ t, a < t → t < b → f' t ≤ C) : f b - f a ≤ C * (b - a) := by
  obtain ⟨t, ht, e⟩ := exists_hasDerivAt_eq_slope f f' hab (fun t _ => (h t).continuousAt.continuousWithinAt) fun t _ => h t
  --> t : ℝ;  ht : t ∈ Set.Ioo a b;  e : f' t = (f b - f a) / (b - a)
  exact (div_le_iff₀ (sub_pos.2 hab)).1 (e ▸ hC t ht.1 ht.2)

section
variable {α : Type} {S : Finset α} {X : α → ℝ} {c η : ℝ}

lemma sum_poisson_le (hc : 2 ^ 18 ≤ c) (h : ∀ t, 0 < t → t < 1 / 16 → ∑ a ∈ S, cos (t * X a) ≤ #S / (1 + (c * t) ^ 2) ^ 4) :
    ∑ a ∈ S, 2048 / (2048 ^ 2 + X a ^ 2) ≤ #S * (0.491 / c + 1 / 2 ^ 128) := by
  have c0 : 0 < c := by linarith
  let F (x t : ℝ) := exp (-2048 * t) * (x * sin (t * x) - 2048 * cos (t * x)) / (2048 ^ 2 + x ^ 2)
  let G (u : ℝ) := (15 * u ^ 5 + 40 * u ^ 3 + 33 * u) / (48 * (1 + u ^ 2) ^ 3) + 5 / 16 * arctan u
  have I := hasDerivAt_id' (𝕜 := ℝ)
  --> I : ∀ (x : ℝ), HasDerivAt (fun x => x) 1 x
  have dF x t : HasDerivAt (F x) (exp (-2048 * t) * cos (t * x)) t := ((((I t).const_mul _).exp.fun_mul
    ((((I t).mul_const x).sin.const_mul x).fun_sub (((I t).mul_const x).cos.const_mul _))).div_const _).congr_deriv (by field)
  have dG u : HasDerivAt G (1 / (1 + u ^ 2) ^ 4) u := ((((((hasDerivAt_pow 5 u).const_mul 15).fun_add ((hasDerivAt_pow 3 u).const_mul 40)).fun_add
    ((I u).const_mul 33)).fun_div ((((hasDerivAt_pow 2 u).const_add 1).fun_pow 3).const_mul 48) (by positivity)).fun_add
      ((hasDerivAt_arctan u).const_mul _)).congr_deriv (by norm_num; /-> u : ℝ  ⊢ ((15 * (5 * u ^ 4) + 40 * (3 * u ^ 2) + 33) * (48 * (1 + u ^ 2) ^ 3) - (15 * u ^ 5 + 40 * u ^ 3 + 33 * u) * (48 * (3 * (1 + u ^ 2) ^ 2 * (2 * u)))) / (48 * (1 + u ^ 2) ^ 3) ^ 2 + 5 / 16 * (1 + u ^ 2)⁻¹ = ((1 + u ^ 2) ^ 4)⁻¹ -/ field)
  have h1 := sub_le_of_deriv (a := 0) (b := 1 / 16) (C := 0) (fun t => (HasDerivAt.fun_sum (u := S) fun a _ => dF (X a) t).fun_sub
    (((dG _).comp t ((I t).const_mul c)).const_mul (#S / c))) (by simp) fun t t0 t1 => by
      --> t : ℝ;  t0 : 0 < t;  t1 : t < 1 / 16
      --> ⊢ ∑ i ∈ S, rexp (-2048 * t) * cos (t * X i) - ↑(#S) / c * (1 / (1 + (c * t) ^ 2) ^ 4 * (c * 1)) ≤ 0
      grw [← mul_sum, h t t0 t1, exp_le_one_iff.2 (by linarith)]
      --> ⊢ 1 * (↑(#S) / (1 + (c * t) ^ 2) ^ 4) - ↑(#S) / c * (1 / (1 + (c * t) ^ 2) ^ 4 * (c * 1)) ≤ 0
      exact le_of_eq (by field)
  --> h1 : ∑ i ∈ S, F (X i) (1 / 16) - ↑(#S) / c * (G ∘ fun y => c * y) (1 / 16) - (∑ i ∈ S, F (X i) 0 - ↑(#S) / c * (G ∘ fun y => c * y) 0) ≤ 0 * (1 / 16 - 0)
  have h2 x : 2048 / (2048 ^ 2 + x ^ 2) ≤ F x (1 / 16) - F x 0 + 1 / 2 ^ 128 := by
    have h t : -1 ≤ (x * sin t - 2048 * cos t) / (2048 ^ 2 + x ^ 2) :=
      (le_div_iff₀ (by positivity)).2 (by linarith [cos_le_one t, sin_sq_le_one t, sq_nonneg (2 * x + sin t)])
    have e : exp (-2048 * (1 / 16)) ≤ 1 / 2 ^ 128 := by grw [exp_one_gt_two, ← exp_nat_mul, one_div (exp _), ← exp_neg]; /-> ⊢ rexp (-2048 * (1 / 16)) ≤ rexp (-(↑128 * 1)) -/ norm_num
    simp only [F, mul_div_assoc]
    --> ⊢ 2048 / (2048 ^ 2 + x ^ 2) ≤ rexp (-2048 * (1 / 16)) * ((x * sin (1 / 16 * x) - 2048 * cos (1 / 16 * x)) / (2048 ^ 2 + x ^ 2)) - rexp (-2048 * 0) * ((x * sin (0 * x) - 2048 * cos (0 * x)) / (2048 ^ 2 + x ^ 2)) + 1 / 2 ^ 128
    grw [← h (1 / 16 * x), ← e]
    --> ⊢ 2048 / (2048 ^ 2 + x ^ 2) ≤ rexp (-2048 * (1 / 16)) * -1 - … + rexp (-2048 * (1 / 16))
    simp [neg_div]
  have h3 u (h : 16384 ≤ u) : G u ≤ 0.491 := by
    have : (15 * u ^ 5 + 40 * u ^ 3 + 33 * u) / (48 * (1 + u ^ 2) ^ 3) ≤ 1 / u := by
      rw [div_le_div_iff₀ (by positivity) (by positivity), ← sub_nonneg]; ring_nf; /-> ⊢ 0 ≤ 48 + u ^ 2 * 111 + u ^ 4 * 104 + u ^ 6 * 33 -/ positivity
    unfold G
    --> ⊢ (15 * u ^ 5 + 40 * u ^ 3 + 33 * u) / (48 * (1 + u ^ 2) ^ 3) + 5 / 16 * arctan u ≤ 0.491
    grw [this, arctan_lt_pi_div_two, pi_lt_d4, ← h]; /-> ⊢ 1 / 16384 + 5 / 16 * (3.1416 / 2) ≤ 0.491 -/ norm_num
  simp only [Function.comp] at h1
  --> h1 : ∑ i ∈ S, F (X i) (1 / 16) - ↑(#S) / c * G (c * (1 / 16)) - (∑ i ∈ S, F (X i) 0 - ↑(#S) / c * G (c * 0)) ≤ 0 * (1 / 16 - 0)
  grw [show G (c * 0) = 0 by simp [G], h3 _ (by linarith)] at h1
  --> h1 : ∑ i ∈ S, F (X i) (1 / 16) - ↑(#S) / c * 0.491 - (∑ i ∈ S, F (X i) 0 - ↑(#S) / c * 0) ≤ 0 * (1 / 16 - 0)
  grw [h2, sum_add_distrib, sum_sub_distrib, sum_const, nsmul_eq_mul]
  --> ⊢ ∑ x ∈ S, F (X x) (1 / 16) - ∑ x ∈ S, F (X x) 0 + ↑(#S) * (1 / 2 ^ 128) ≤ ↑(#S) * (0.491 / c + 1 / 2 ^ 128)
  linear_combination h1

lemma card_le_of_poisson (hη : 0 ≤ η) (h : ∀ y, ∑ a ∈ S, 2048 / (2048 ^ 2 + (X a + y) ^ 2) ≤ c) (y : ℝ) :
    #{a ∈ S | |X a - y| ≤ η} * 3.137 ≤ 2 * c * (η + 1048576) := by
  have h1 := sub_le_of_deriv (a := -y - (η + 1048576)) (b := -y + (η + 1048576)) (fun t => HasDerivAt.fun_sum (u := S) fun a _ =>
    (((hasDerivAt_id' t).const_add (X a)).div_const 2048).arctan.congr_deriv (by field)) (by linarith) fun t _ _ => h t
  --> h1 : ∑ i ∈ S, arctan ((X i + (-y + (η + 1048576))) / 2048) - ∑ i ∈ S, arctan ((X i + (-y - (η + 1048576))) / 2048) ≤ c * (-y + (η + 1048576) - (-y - (η + 1048576)))
  refine le_trans ?_ (h1.trans_eq (by ring))
  --> ⊢ … ≤ ∑ i ∈ S, arctan ((X i + (-y + (η + 1048576))) / 2048) - ∑ i ∈ S, arctan ((X i + (-y - (η + 1048576))) / 2048)
  rw [← nsmul_eq_mul, ← sum_const, sum_filter, ← sum_sub_distrib]
  --> ⊢ (∑ a ∈ S, if |X a - y| ≤ η then 3.137 else 0) ≤ ∑ x ∈ S, (arctan ((X x + (-y + (η + 1048576))) / 2048) - arctan ((X x + (-y - (η + 1048576))) / 2048))
  refine sum_le_sum fun a _ => ?_
  --> a : α;  x✝ : a ∈ S
  --> ⊢ (if |X a - y| ≤ η then 3.137 else 0) ≤ arctan ((X a + (-y + (η + 1048576))) / 2048) - arctan ((X a + (-y - (η + 1048576))) / 2048)
  split_ifs with h
  --> h : |X a - y| ≤ η
  --> ⊢ 3.137 ≤ arctan ((X a + (-y + (η + 1048576))) / 2048) - arctan ((X a + (-y - (η + 1048576))) / 2048)
  · have := le_tan (arctan_nonneg (x := 512⁻¹).2 (by simp)) (arctan_lt_pi_div_two _)
    --> this : arctan 512⁻¹ ≤ tan (arctan 512⁻¹)
    rw [tan_arctan, arctan_inv_of_pos (by simp)] at this
    --> this : π / 2 - arctan 512 ≤ 512⁻¹
    refine le_trans (b := arctan 512 - arctan (-512)) (by rw [arctan_neg]; linarith [pi_gt_d4]) ?_
    --> ⊢ arctan 512 - arctan (-512) ≤ …
    gcongr <;> linarith [abs_le.1 h]
  --> h : ¬|X a - y| ≤ η
  --> ⊢ 0 ≤ arctan ((X a + (-y + (η + 1048576))) / 2048) - arctan ((X a + (-y - (η + 1048576))) / 2048)
  · exact sub_nonneg.2 (arctan_strictMono.monotone (by linarith))

end

variable {ι : Type} [Fintype ι] [DecidableEq ι] {v : ι → ℝ} {k : ℕ} {η : ℝ}

def cube (ι : Type) [Fintype ι] [DecidableEq ι] (k : ℕ) : Finset (ι × Fin 8 → ℕ) := Fintype.piFinset fun _ => range (2 ^ k)

lemma sum_cos_le (hv : ∑ i, v i ^ 2 = 1) (hk : (2 : ℝ) ^ 20 ≤ 2 ^ k) (y t : ℝ) (t0 : 0 < t) (t1 : t < 1 / 16) :
    ∑ a ∈ cube ι k, cos (t * (∑ p, a p * v p.1 + y)) ≤ #(cube ι k) / (1 + (0.2885 * 2 ^ k * t) ^ 2) ^ 4 := by
  have h1 : ∑ a ∈ cube ι k, cos (t * (∑ p, a p * v p.1 + y)) =
      ((∏ p : ι × Fin 8, dirichlet (2 ^ k) (2 * (t / 2 * v p.1))) * Complex.exp ((t * y : ℝ) * Complex.I)).re := by
    simp only [dirichlet, prod_univ_sum, sum_mul]
    --> ⊢ … = (∑ i ∈ Fintype.piFinset fun i => range (2 ^ k), (∏ i_1, Complex.exp (↑(↑(i i_1) * (2 * (t / 2 * v i_1.1))) * Complex.I)) * Complex.exp (↑(t * y) * Complex.I)).re
    simp only [Complex.re_sum, ← Complex.exp_sum, ← Complex.exp_add, ← add_mul, ← sum_mul _ _ Complex.I, ← Complex.ofReal_sum, ← Complex.ofReal_add,
      Complex.exp_ofReal_mul_I_re, mul_add, mul_sum]
    --> ⊢ ∑ x ∈ cube ι k, cos (∑ i, t * (↑(x i) * v i.1) + t * y) = ∑ x ∈ …, cos (∑ i, ↑(x i) * (2 * (t / 2 * v i.1)) + t * y)
    exact sum_congr rfl fun a _ => congrArg (cos <| · + _) (sum_congr rfl fun i _ => by ring)
  rw [← mul_one (_ ^ 2), ← congrArg (_ ^ 2 * ·) hv, mul_sum, show #(cube ι k) = ∏ _i : ι, (((2 : ℝ) ^ k) ^ 2) ^ 4 by simp [cube]; /-> ⊢ (2 ^ k) ^ (Fintype.card ι * 8) = (((2 ^ k) ^ 2) ^ 4) ^ Fintype.card ι -/ ring]
  --> ⊢ … ≤ (∏ _i, ((2 ^ k) ^ 2) ^ 4) / (1 + ∑ i, (0.2885 * 2 ^ k * t) ^ 2 * v i ^ 2) ^ 4
  simp only [← mul_pow]
  --> ⊢ … ≤ (∏ _i, ((2 ^ k) ^ 2) ^ 4) / (1 + ∑ x, (0.2885 * 2 ^ k * t * v x) ^ 2) ^ 4
  grw [h1, Complex.re_le_norm, le_div_iff₀ (by positivity), one_add_sum_le, norm_mul, Complex.norm_exp_ofReal_mul_I, mul_one, norm_prod,
    Fintype.prod_prod_type, ← prod_pow, ← prod_mul_distrib]
  --> ⊢ ∏ x, (∏ y, ‖dirichlet (2 ^ k) (2 * (t / 2 * v (x, y).1))‖) * (1 + (0.2885 * 2 ^ k * t * v x) ^ 2) ^ 4 ≤ ∏ _i, ((2 ^ k) ^ 2) ^ 4
  refine prod_le_prod (fun i _ => by positivity) fun i _ => ?_
  --> i : ι;  x✝ : i ∈ univ
  --> ⊢ (∏ y, ‖dirichlet (2 ^ k) (2 * (t / 2 * v (i, y).1))‖) * (1 + (0.2885 * 2 ^ k * t * v i) ^ 2) ^ 4 ≤ ((2 ^ k) ^ 2) ^ 4
  have h2 : |v i| ≤ 1 := (sq_le_one_iff_abs_le_one _).1 (hv ▸ single_le_sum (fun i _ => sq_nonneg (v i)) (mem_univ i))
  have h3 x (h : |x| ≤ 1 / 32) : (0.9998 * x) ^ 2 ≤ sin x ^ 2 := by
    wlog h0 : 0 < x generalizing x
    --> this : ∀ (x : ℝ), |x| ≤ 1 / 32 → 0 < x → (0.9998 * x) ^ 2 ≤ sin x ^ 2;  h0 : ¬0 < x
    · rcases (not_lt.1 h0).eq_or_lt with e | e
      --> e : x = 0
      exacts [by simp [e], by simpa using this (-x) (by rwa [abs_neg]) (by simpa)]
    --> h0 : 0 < x
    rw [abs_of_pos h0] at h
    --> h : x ≤ 1 / 32
    gcongr
    --> ⊢ 0.9998 * x ≤ sin x
    linarith [sin_gt_sub_cube h0, show x ^ 2 * x ≤ (1 / 32) ^ 2 * x by gcongr]
  have h4 : (0.577 / 0.9998) ^ 2 * (2 ^ k) ^ 2 ≤ (((2 : ℝ) ^ k) ^ 2 - 1) / 3 := by nlinarith only [hk]
  grw [← dirichlet_sq k (t / 2 * v i), ← h4, ← h3 _ (by grw [abs_mul, h2, abs_of_pos (by positivity)]; /-> ⊢ t / 2 * 1 ≤ 1 / 32 -/ linarith)]
  --> ⊢ … ≤ (‖dirichlet (2 ^ k) (2 * (t / 2 * v i))‖ ^ 2 * (1 + (0.577 / 0.9998) ^ 2 * (2 ^ k) ^ 2 * (0.9998 * (t / 2 * v i)) ^ 2)) ^ 4
  · exact le_of_eq (by simp; /-> ⊢ … ^ 8 * (1 + (0.2885 * 2 ^ k * t * v i) ^ 2) ^ 4 = (‖dirichlet (2 ^ k) (2 * (t / 2 * v i))‖ ^ 2 * …) ^ 4 -/ ring)
  --> ⊢ 0 ≤ ‖dirichlet (2 ^ k) (2 * (t / 2 * v i))‖ ^ 2 * (1 + ((2 ^ k) ^ 2 - 1) / 3 * sin (t / 2 * v i) ^ 2)
  all_goals grw [← h4]; positivity

theorem card_le (hv : ∑ i, v i ^ 2 = 1) (h0 : 20 ≤ k) (h1 : k ≤ 60) (hη : 0 ≤ η) (y : ℝ) :
    (#{a ∈ cube ι k | |∑ p, a p * v p.1 - y| ≤ η} : ℝ) ≤ #(cube ι k) * (1.09 * (η + 1048576) / 2 ^ k) := by
  have h2 : (2 : ℝ) ^ 20 ≤ 2 ^ k := pow_le_pow_right₀ one_le_two h0
  have h3 : (2 : ℝ) ^ k ≤ 2 ^ 60 := pow_le_pow_right₀ one_le_two h1
  have h4 : (0.491 / (0.2885 * 2 ^ k) + 1 / 2 ^ 128 : ℝ) ≤ 1.709665 / 2 ^ k := by field_simp; /-> ⊢ 0.491 * 2 ^ 128 + 0.2885 * 2 ^ k ≤ 0.2885 * 2 ^ 128 * 1.709665 -/ linarith
  have := card_le_of_poisson hη (fun y => sum_poisson_le (by linarith) (sum_cos_le hv h2 y)) y
  --> this : ↑(#({a ∈ cube ι k | |∑ p, ↑(a p) * v p.1 - y| ≤ η})) * 3.137 ≤ 2 * (↑(#(cube ι k)) * (0.491 / (0.2885 * 2 ^ k) + 1 / 2 ^ 128)) * (η + 1048576)
  grw [h4] at this
  --> this : … ≤ 2 * (↑(#(cube ι k)) * (1.709665 / 2 ^ k)) * (η + 1048576)
  linear_combination this / 3.137

end
end Slice

end

section -- Eng.Prob



/-! The probability that a run is fooled. -/

namespace Eng
open Finset MeasureTheory ProbabilityTheory Chance
open scoped BigOperators

noncomputable section

variable {n m k : ℕ} {F G : (ℕ → ℕ) → ℝ} {c η δ : ℝ} {P Q : Prop}

open Classical in
def ind (P : Prop) : ℝ := if P then 1 else 0

lemma ind_le_one : ind P ≤ 1 := by grind [ind]

lemma ind_mono (h : P → Q) : ind P ≤ ind Q := by grind [ind]

lemma expect_ind {α : Type} (s : Finset α) (P : α → Prop) [DecidablePred P] : 𝔼 a ∈ s, ind (P a) = #(s.filter P) / #s := by
  rw [expect_eq_sum_div_card, ← sum_boole]; unfold ind; /-> ⊢ (∑ i ∈ s, if P i then 1 else 0) / ↑(#s) = (∑ x ∈ s, if P x then 1 else 0) / ↑(#s) -/ congr!

def pad (a : Fin n → ℕ) (i : ℕ) : ℕ := if h : i < n then a ⟨i, h⟩ else 0

def streams (n m : ℕ) : Finset (Fin n → ℕ) := Fintype.piFinset fun _ => range m

def avg (n m : ℕ) (F : (ℕ → ℕ) → ℝ) : ℝ := 𝔼 a ∈ streams n m, F (pad a)

lemma avg_mono (h : ∀ a, F a ≤ G a) : avg n m F ≤ avg n m G := expect_le_expect fun _ _ => h _

lemma avg_const (hm : 0 < m) : avg n m (fun _ => c) = c := expect_const ⟨0, by simp [streams, hm]⟩ _

lemma avg_le (hm : 0 < m) (h : ∀ a, F a ≤ c) : avg n m F ≤ c := (avg_mono h).trans_eq (avg_const hm)

lemma avg_update (hm : 0 < m) (hk : k < n) : avg n m F = avg n m fun a => 𝔼 j ∈ range m, F (Function.update a k j) := by
  trans 𝔼 a ∈ streams n m, 𝔼 _j ∈ range m, F (pad a)
  --> ⊢ avg n m F = 𝔼 a ∈ streams n m, 𝔼 _j ∈ range m, F (pad a)
  · simp [avg, hm.ne']
  --> ⊢ 𝔼 a ∈ streams n m, 𝔼 _j ∈ range m, F (pad a) = avg n m fun a => 𝔼 j ∈ range m, F (Function.update a k j)
  rw [avg, ← expect_product', ← expect_product', eq_comm]
  --> ⊢ 𝔼 i ∈ streams n m ×ˢ range m, F (Function.update (pad i.1) k i.2) = 𝔼 i ∈ streams n m ×ˢ range m, F (pad i.1)
  let f (a : (Fin n → ℕ) × ℕ) := (Function.update a.1 ⟨k, hk⟩ a.2, a.1 ⟨k, hk⟩)
  have h : ∀ a ∈ streams n m ×ˢ range m, f a ∈ streams n m ×ˢ range m := by simp [streams, f]; /-> ⊢ ∀ (a : Fin n → ℕ) (b : ℕ), (∀ (a_1 : Fin n), a a_1 < m) → b < m → (∀ (a_3 : Fin n), Function.update a ⟨k, hk⟩ b a_3 < m) ∧ a ⟨k, hk⟩ < m -/ grind
  exact expect_nbij' f f h h (by simp [f]) (by simp [f]) fun a _ => congrArg F (by funext i; /-> a : (Fin n → ℕ) × ℕ;  x✝ : a ∈ streams n m ×ˢ range m;  i : ℕ  ⊢ Function.update (pad a.1) k a.2 i = pad (f a).1 i -/ grind [pad])

lemma card_ball (e y : ℝ) (hη : 0 ≤ η) (s : Finset ℕ) (h : ∀ j ∈ s, |j * e + y| ≤ η) : (#s - 1) * |e| ≤ 2 * η := by
  rcases s.eq_empty_or_nonempty with rfl | hs
  --> h : ∀ j ∈ ∅, |↑j * e + y| ≤ η  ⊢ (↑(#∅) - 1) * |e| ≤ 2 * η
  · simp; /-> ⊢ -|e| ≤ 2 * η -/ grind
  --> hs : s.Nonempty
  have h1 : #s ≤ #(Icc (s.min' hs) (s.max' hs)) := card_le_card fun j hj => mem_Icc.2 ⟨s.min'_le j hj, s.le_max' j hj⟩
  have h2 := s.min'_le_max' hs
  --> h2 : s.min' hs ≤ s.max' hs
  have h3 : (#s + s.min' hs : ℝ) ≤ s.max' hs + 1 := by norm_cast; rw [Nat.card_Icc] at h1; /-> h1 : #s ≤ s.max' hs + 1 - s.min' hs  ⊢ #s + s.min' hs ≤ s.max' hs + 1 -/ omega
  grw [show (#s - 1 : ℝ) ≤ |(s.max' hs - s.min' hs : ℝ)| by grind, ← abs_mul, sub_mul, ← add_sub_add_right_eq_sub _ _ y,
    abs_sub, h _ (s.max'_mem hs), h _ (s.min'_mem hs), two_mul]

lemma ball (hm : 0 < m) (hk : k < n) (hη : 0 ≤ η) (hδ : 0 < δ) {e : ℕ → ℝ}
    (h : 1 / m + δ < avg n m fun a => ind (|∑ i ∈ range n, a i * e i| ≤ η)) : |e k| ≤ 2 * η / m / δ := by
  contrapose! h
  --> h : 2 * η / ↑m / δ < |e k|  ⊢ (avg n m fun a => ind (|∑ i ∈ range n, ↑(a i) * e i| ≤ η)) ≤ 1 / ↑m + δ
  rw [avg_update hm hk]
  --> ⊢ (avg n m fun a => 𝔼 j ∈ range m, ind (|∑ i ∈ range n, ↑(Function.update a k j i) * e i| ≤ η)) ≤ 1 / ↑m + δ
  refine avg_le hm fun a => ?_
  --> a : ℕ → ℕ  ⊢ 𝔼 j ∈ range m, ind (|∑ i ∈ range n, ↑(Function.update a k j i) * e i| ≤ η) ≤ 1 / ↑m + δ
  rw [div_div, div_lt_iff₀ (by positivity), mul_comm |_|] at h
  --> h : 2 * η < ↑m * δ * |e k|
  rw [expect_ind, card_range, ← sub_le_iff_le_add', ← sub_div, div_le_iff₀' (by positivity)]
  --> ⊢ ↑(#({j ∈ range m | |∑ i ∈ range n, ↑(Function.update a k j i) * e i| ≤ η})) - 1 ≤ ↑m * δ
  refine (lt_of_mul_lt_mul_right ((card_ball _ (∑ i ∈ (range n).erase k, a i * e i) hη _
    fun j hj => le_of_eq_of_le ?_ (mem_filter.1 hj).2).trans_lt h) (abs_nonneg _)).le
  --> j : ℕ;  hj : j ∈ {j ∈ range m | |∑ i ∈ range n, ↑(Function.update a k j i) * e i| ≤ η}
  --> ⊢ |↑j * e k + ∑ i ∈ (range n).erase k, ↑(a i) * e i| = |∑ i ∈ range n, ↑(Function.update a k j i) * e i|
  rw [eq_comm, ← add_sum_erase _ _ (mem_range.2 hk), sum_congr rfl fun i hi => by
    --> i : ℕ;  hi : i ∈ (range n).erase k  ⊢ ↑(Function.update a k j i) * e i = ?m.232 i
    rw [Function.update_of_ne (mem_erase.1 hi).1], Function.update_self]

lemma layer {α : Type} {S : Finset α} {F : α → ℝ} (L : ℕ) {a b b' : ℝ} (ha : 0 ≤ a) (hb : 0 ≤ b) (hb' : 0 ≤ b') (h1 : ∀ s, F s ≤ 1)
    (hB : ∀ δ > 0, 𝔼 s ∈ S, ind (b' + δ < F s) ≤ a / δ + b) : 𝔼 s ∈ S, F s ≤ b' + b + (8 / 9) ^ L + L / 8 * a := by
  rcases S.eq_empty_or_nonempty with rfl | hS
  --> hB : ∀ δ > 0, 𝔼 s ∈ ∅, ind (b' + δ < F s) ≤ a / δ + b
  --> ⊢ 𝔼 s ∈ ∅, F s ≤ b' + b + (8 / 9) ^ L + ↑L / 8 * a
  · rw [expect_empty]; /-> ⊢ 0 ≤ b' + b + (8 / 9) ^ L + ↑L / 8 * a -/ positivity
  --> hS : S.Nonempty
  have h : 𝔼 s ∈ S, F s ≤ 𝔼 s ∈ S, min (F s) (b' + (8 / 9) ^ L) + b - b * (8 / 9) ^ L + L / 8 * a := by
    induction L with
    --> ⊢ 𝔼 s ∈ S, F s ≤ 𝔼 s ∈ S, min (F s) (b' + (8 / 9) ^ 0) + b - b * (8 / 9) ^ 0 + ↑0 / 8 * a
    | zero => simpa using expect_le_expect (by grind)
    | succ L ih =>
      --> ih : 𝔼 s ∈ S, F s ≤ 𝔼 s ∈ S, min (F s) (b' + (8 / 9) ^ L) + b - b * (8 / 9) ^ L + ↑L / 8 * a
      --> ⊢ 𝔼 s ∈ S, F s ≤ 𝔼 s ∈ S, min (F s) (b' + (8 / 9) ^ (L + 1)) + b - b * (8 / 9) ^ (L + 1) + ↑(L + 1) / 8 * a
      have hδ : (0 : ℝ) < (8 / 9) ^ (L + 1) := by positivity
      rw [show (8 / 9 : ℝ) ^ L = 9 / 8 * (8 / 9) ^ (L + 1) by ring] at ih
      --> ih : 𝔼 s ∈ S, F s ≤ 𝔼 s ∈ S, min (F s) (b' + 9 / 8 * (8 / 9) ^ (L + 1)) + b - b * (9 / 8 * (8 / 9) ^ (L + 1)) + ↑L / 8 * a
      generalize (8 / 9 : ℝ) ^ (L + 1) = δ at *
      --> δ : ℝ;  ih : 𝔼 s ∈ S, F s ≤ 𝔼 s ∈ S, min (F s) (b' + 9 / 8 * δ) + b - b * (9 / 8 * δ) + ↑L / 8 * a
      --> hδ : 0 < δ  ⊢ 𝔼 s ∈ S, F s ≤ 𝔼 s ∈ S, min (F s) (b' + δ) + b - b * δ + ↑(L + 1) / 8 * a
      have h : 𝔼 s ∈ S, min (F s) (b' + 9 / 8 * δ) ≤ 𝔼 s ∈ S, (min (F s) (b' + δ) + δ / 8 * ind (b' + δ < F s)) :=
        expect_le_expect fun s _ => by clear * - hδ; simp only [min_def, ind]; /-> s : α  ⊢ (if F s ≤ b' + 9 / 8 * δ then F s else b' + 9 / 8 * δ) ≤ (if F s ≤ b' + δ then F s else b' + δ) + δ / 8 * if b' + δ < F s then 1 else 0 -/ split_ifs <;> grind
      rw [expect_add_distrib, ← mul_expect] at h
      --> h : 𝔼 s ∈ S, min (F s) (b' + 9 / 8 * δ) ≤ 𝔼 i ∈ S, min (F i) (b' + δ) + δ / 8 * 𝔼 i ∈ S, ind (b' + δ < F i)
      push_cast
      --> ⊢ 𝔼 s ∈ S, F s ≤ 𝔼 s ∈ S, min (F s) (b' + δ) + b - b * δ + (↑L + 1) / 8 * a
      linear_combination ih + h + δ / 8 * hB δ hδ + mul_div_cancel₀ a hδ.ne' / 8
  linear_combination h + expect_le hS (fun s _ => min_le_right (F s) (b' + (8 / 9) ^ L)) + (8 / 9) ^ L * hb

theorem print_le {N x j : ℕ} {T : ℝ} (hm : 0 < m) (L : ℕ) (hT : 0 ≤ T) (r : ℕ → ℕ → ℝ) (hx : x < N) (hj : j < n) (h0 : 0 < |r x j|) :
    (avg n m fun u => avg N m fun a => ind (|∑ x ∈ range N, a x * ∑ j ∈ range n, u j * r x j| ≤ T * |r x j|)) ≤
      2 / m + (8 / 9) ^ L + L / 2 * T / m / m := by
  refine (layer L (a := 4 * T / m / m) (b := 1 / m) (b' := 1 / m) (by positivity)
    (by positivity) (by positivity) (fun _ => avg_le hm fun _ => ind_le_one) fun δ hδ => ?_).trans_eq (by ring)
  --> δ : ℝ;  hδ : δ > 0
  --> ⊢ 𝔼 s ∈ streams n m, ind (1 / ↑m + δ < avg N m fun x_1 => ind (|∑ x ∈ range N, ↑(x_1 x) * ∑ j ∈ range n, ↑(pad s j) * r x j| ≤ T * |r x j|)) ≤ 4 * T / ↑m / ↑m / δ + 1 / ↑m
  by_contra! h
  --> h : 4 * T / ↑m / ↑m / δ + 1 / ↑m < 𝔼 s ∈ streams n m, ind (1 / ↑m + δ < avg N m fun x_1 => ind (|∑ x ∈ range N, ↑(x_1 x) * ∑ j ∈ range n, ↑(pad s j) * r x j| ≤ T * |r x j|))
  --> ⊢ False
  obtain ⟨ε, h1, h2⟩ := exists_between (lt_sub_iff_add_lt.2 h)
  --> ε : ℝ;  h1 : 4 * T / ↑m / ↑m / δ < ε
  --> h2 : ε < 𝔼 s ∈ streams n m, ind (1 / ↑m + δ < avg N m fun x_1 => ind (|∑ x ∈ range N, ↑(x_1 x) * ∑ j ∈ range n, ↑(pad s j) * r x j| ≤ T * |r x j|)) - 1 / ↑m
  have hε : 0 < ε := h1.trans_le' (by positivity)
  have := ball (e := r x) (η := 2 * (T * |r x j|) / m / δ) hm hj (by positivity) hε
    ((lt_sub_iff_add_lt'.1 h2).trans_le (expect_le_expect fun u _ => ind_mono (ball hm hx (by positivity) hδ)))
  --> this : |r x j| ≤ 2 * (2 * (T * |r x j|) / ↑m / δ) / ↑m / ε
  field_simp at this h1
  --> this : ↑m ^ 2 * δ * ε ≤ 2 ^ 2 * T;  h1 : T * 4 < ↑m ^ 2 * δ * ε
  linarith

def dice (n : ℕ) (y : ℝ) (s : ℕ → ℕ) (v : ℕ → ℝ) : ℝ := ∑ i ∈ range n, ((∑ l ∈ range 8, s (l + 8 * i) : ℕ) - y) * v i

lemma slice_le {v : ℕ → ℝ} (hv : ∑ i ∈ range n, v i ^ 2 = c ^ 2) (h0 : 20 ≤ k) (h1 : k ≤ 60) (hc : 0 < c) (y : ℝ) (hη : 0 ≤ η) :
    (avg (n * 8) (2 ^ k) fun s => ind (|dice n y s v| ≤ η)) ≤ 1.09 / 2 ^ k * (η / c + 1048576) := by
  replace hv : ∑ i : Fin n, (v i / c) ^ 2 = 1 := by simp only [div_pow]; /-> ⊢ ∑ x, v ↑x ^ 2 / c ^ 2 = 1 -/ rw [← sum_div, ← sum_range (v · ^ 2), hv, div_self (by positivity)]
  rw [avg, expect_ind, div_le_iff₀' (by simp [streams])]
  --> ⊢ ↑(#({a ∈ streams (n * 8) (2 ^ k) | |dice n y (pad a) v| ≤ η})) ≤ ↑(#(streams (n * 8) (2 ^ k))) * (1.09 / 2 ^ k * (η / c + 1048576))
  refine le_trans (Nat.cast_le.2 ?_) ((Slice.card_le (η := η / c) hv h0 h1 (by positivity) (∑ i : Fin n, y * v i / c)).trans_eq
    (by simp [streams, Slice.cube]; /-> ⊢ 1.09 * (η / c + 1048576) / 2 ^ k = 1.09 / 2 ^ k * (η / c + 1048576) -/ ring))
  --> ⊢ #… ≤ #({a ∈ Slice.cube (Fin n) k | |∑ p, ↑(a p) * (v ↑p.1 / c) - ∑ i, y * v ↑i / c| ≤ η / c})
  refine card_le_card_of_injOn (· ∘ finProdFinEquiv) (fun a ha => ?_) finProdFinEquiv.surjective.injective_comp_right.injOn
  --> a : Fin (n * 8) → ℕ;  ha : a ∈ ↑({a ∈ streams (n * 8) (2 ^ k) | |dice n y (pad a) v| ≤ η})
  --> ⊢ (fun x => x ∘ ⇑finProdFinEquiv) a ∈ ↑…
  obtain ⟨ha, h⟩ := mem_filter.1 ha
  --> ha : a ∈ streams (n * 8) (2 ^ k);  h : |dice n y (pad a) v| ≤ η
  refine mem_filter.2 ⟨Fintype.mem_piFinset.2 fun _ => Fintype.mem_piFinset.1 ha _, ?_⟩
  --> ⊢ |∑ p, ↑((fun x => x ∘ ⇑finProdFinEquiv) a p) * (v ↑p.1 / c) - ∑ i, y * v ↑i / c| ≤ η / c
  grw [← h, ← congrArg (_ / ·) (abs_of_pos hc), ← abs_div]
  --> ⊢ |∑ p, ↑((fun x => x ∘ ⇑finProdFinEquiv) a p) * (v ↑p.1 / c) - ∑ i, y * v ↑i / c| ≤ |dice n y (pad a) v / c|
  have e (i : Fin n) (l : Fin 8) : pad a (l + 8 * i) = a (finProdFinEquiv (i, l)) := dif_pos _
  simp [dice, sum_range, e, Fintype.sum_prod_type, sub_mul, sum_mul, sub_div, sum_div, mul_div]

lemma exists_of_avg (h : 0 < avg n m F) : ∃ a, 0 < F a := by
  contrapose! h
  --> h : ∀ (a : ℕ → ℕ), F a ≤ 0  ⊢ avg n m F ≤ 0
  exact (avg_mono h).trans_eq (expect_const_zero _)

lemma of_ind (h : 0 < ind P) : P := by grind [ind]

/-- `e s` are the errors of the iteration from `s`, and `F s a` is the chance that the fingerprints accept its combination with weights `a`. -/
theorem iter_le {K : ℕ} {T E g b y : ℝ} {v : ℕ → ℝ} (hv : ∑ i ∈ range n, v i ^ 2 = c ^ 2) (h0 : 20 ≤ k) (h1 : k ≤ 60) (hc : 0 < c)
    (hb : 0 ≤ b) (hη : 0 ≤ η) (hg : 0 ≤ g) (hT : 0 ≤ T) (hE : 0 ≤ E) (L : ℕ) {F : (ℕ → ℕ) → (ℕ → ℕ) → ℝ} (hF : ∀ s a, F s a ≤ 1) (e : (ℕ → ℕ) → ℕ → ℝ)
    (h : ∀ δ > 0, ∀ s a, b + δ < F s a → |dice K y a (e s)| ≤ T + E / δ ∧ |dice n y s v| ≤ η + g * √(∑ k ∈ range K, e s k ^ 2)) :
    (avg (n * 8) (2 ^ k) fun s => avg (K * 8) (2 ^ k) (F s)) ≤
      b + 2 * (8 / 9) ^ L + 1.09 / 2 ^ k * ((η + L / 8 * (1.09 / 2 ^ k) * g * (T + L / 8 * E)) / c + 2097152) := by
  have S {n c η v} hv hc hη := @slice_le n k c η v hv h0 h1 hc y hη
  --> S : ∀ {n : ℕ} {c η : ℝ} {v : ℕ → ℝ}, ∑ i ∈ range n, v i ^ 2 = c ^ 2 → 0 < c → 0 ≤ η → (avg (n * 8) (2 ^ k) fun s => ind (|dice n y s v| ≤ η)) ≤ 1.09 / 2 ^ k * (η / c + 1048576)
  have hρ : (0 : ℝ) < 1.09 / 2 ^ k := by positivity
  generalize (1.09 / 2 ^ k : ℝ) = ρ at *
  --> ρ : ℝ
  --> S : ∀ {n : ℕ} {c η : ℝ} {v : ℕ → ℝ}, ∑ i ∈ range n, v i ^ 2 = c ^ 2 → 0 < c → 0 ≤ η → … ≤ ρ * (η / c + 1048576)
  --> hρ : 0 < ρ  ⊢ … ≤ b + 2 * (8 / 9) ^ L + ρ * ((η + ↑L / 8 * ρ * g * (T + ↑L / 8 * E)) / c + 2097152)
  refine (expect_product' _ _ _).ge.trans ((layer L (a := L / 8 * ρ * ρ * g * E / c) (b := (8 / 9) ^ L + ρ * ((η + L / 8 * ρ * g * T) / c + 2097152))
    (by positivity) (by positivity) hb (fun _ => hF ..) fun δ hδ => ?_).trans_eq (by ring))
  --> δ : ℝ;  hδ : δ > 0
  --> ⊢ 𝔼 s ∈ streams (n * 8) (2 ^ k) ×ˢ streams (K * 8) (2 ^ k), ind (b + δ < F (pad s.1) (pad s.2)) ≤ ↑L / 8 * ρ * ρ * g * E / c / δ + ((8 / 9) ^ L + ρ * ((η + ↑L / 8 * ρ * g * T) / c + 2097152))
  refine (expect_product ..).trans_le ((layer L (a := ρ * ρ * g * (T + E / δ) / c) (b := ρ * (η / c + 1048576)) (b' := ρ * 1048576)
    (by positivity) (by positivity) (by positivity) (fun _ => expect_le ⟨0, by simp [streams]⟩ fun _ _ => ind_le_one) fun ε hε => ?_).trans_eq (by ring))
  --> ε : ℝ;  hε : ε > 0
  --> ⊢ 𝔼 s ∈ streams (n * 8) (2 ^ k), ind (ρ * 1048576 + ε < 𝔼 i ∈ streams (K * 8) (2 ^ k), ind (b + δ < F (pad (s, i).1) (pad (s, i).2))) ≤ ρ * ρ * g * (T + E / δ) / c / ε + ρ * (η / c + 1048576)
  refine (expect_le_expect fun s _ => ind_mono fun hs => ?_).trans ((S (η := η + g * (ρ * (T + E / δ) / ε)) hv hc (by positivity)).trans_eq (by ring))
  --> s : Fin (n * 8) → ℕ;  x✝ : s ∈ streams (n * 8) (2 ^ k)
  --> hs : ρ * 1048576 + ε < 𝔼 i ∈ streams (K * 8) (2 ^ k), ind (b + δ < F (pad (s, i).1) (pad (s, i).2))
  --> ⊢ |dice n y (pad s) v| ≤ η + g * (ρ * (T + E / δ) / ε)
  change _ < avg _ _ fun a => ind (_ < F (pad s) a) at hs
  --> hs : ρ * 1048576 + ε < avg (K * 8) (2 ^ k) fun a => ind (b + δ < F (pad s) a)
  obtain ⟨a, ha⟩ := exists_of_avg (hs.trans' (by positivity))
  --> a : ℕ → ℕ;  ha : 0 < ind (b + δ < F (pad s) a)
  grw [(h δ hδ _ a (of_ind ha)).2]
  --> ⊢ η + g * √(∑ k ∈ range K, e (pad s) k ^ 2) ≤ η + g * (ρ * (T + E / δ) / ε)
  gcongr
  --> ⊢ √(∑ k ∈ range K, e (pad s) k ^ 2) ≤ ρ * (T + E / δ) / ε
  by_contra! hN
  --> hN : ρ * (T + E / δ) / ε < √(∑ k ∈ range K, e (pad s) k ^ 2)  ⊢ False
  have h2 := hN.trans_le' (c := 0) (by positivity)
  --> h2 : 0 < √(∑ k ∈ range K, e (pad s) k ^ 2)
  have := hs.trans_le ((avg_mono fun a => ind_mono fun ha => (h δ hδ _ a ha).1).trans
    (S (Real.sq_sqrt (by positivity)).symm h2 (by positivity)))
  --> this : ρ * 1048576 + ε < ρ * ((T + E / δ) / √(∑ i ∈ range K, e (pad s) i ^ 2) + 1048576)
  rw [div_lt_comm₀ hε h2, mul_div_assoc] at hN
  --> hN : ρ * ((T + E / δ) / √(∑ k ∈ range K, e (pad s) k ^ 2)) < ε
  linarith

lemma law_parts (R : ℕ) (E : ℕ → Set Draw) {S : Set Draw} (h : ∀ d ∈ S, ∀ j < R, part d j ∈ E j) :
    law.real S ≤ ∏ j ∈ range R, law.real (E j) := by
  grw [measureReal_mono (s₂ := ⋂ j ∈ range R, (part · j) ⁻¹' toMeasurable law (E j))
    fun d hd => Set.mem_iInter₂.2 fun j hj => subset_toMeasurable _ _ (h d hd j (mem_range.1 hj)),
    Measure.real, indep_part.measure_inter_preimage_eq_mul _ fun _ _ => measurableSet_toMeasurable ..]
  --> ⊢ (∏ i ∈ range R, law ((fun d => part d i) ⁻¹' toMeasurable law (E i))).toReal ≤ ∏ j ∈ range R, law.real (E j)
  simp [(law_part _).measure_preimage, Measure.real]

variable {α β : Type} {Y : Draw → α} {Z : Draw → β} {S : Finset α} {T : Finset β} {E : Set Draw}

def Flat (Y : Draw → α) (S : Finset α) : Prop := (∀ d, Y d ∈ S) ∧ ∀ a ∈ S, law.real {d | Y d = a} ≤ (#S : ℝ)⁻¹

lemma flat_stream (n : ℕ) (hm : 0 < m) : Flat (fun d i => randint d i.1 m) (streams n m) := by
  refine ⟨by simp [streams, randint_lt, hm], fun a ha => ?_⟩
  --> a : Fin n → ℕ;  ha : a ∈ streams n m
  --> ⊢ law.real {d | (fun d i => randint d (↑i) m) d = a} ≤ (↑(#(streams n m)))⁻¹
  simp only [funext_iff, Set.setOf_forall]
  --> ⊢ law.real (⋂ i, {x | randint x (↑i) m = a i}) ≤ (↑(#(streams n m)))⁻¹
  rw [Measure.real, (indep_uniform.precomp Fin.val_injective).meas_iInter fun i => ⟨{u : ℝ | ⌊m * u⌋₊ % m = a i},
    (measurable_from_nat (f := … (left out)
  --> ⊢ ∏ i, (law {x | randint x (↑i) m = a i}).toReal ≤ (↑(#(streams n m)))⁻¹
  simp only [← measureReal_def, law_randint _ (mem_range.1 (Fintype.mem_piFinset.1 ha _))]
  --> ⊢ ∏ i, 1 / ↑m ≤ (↑(#(streams n m)))⁻¹
  simp [streams]

lemma Flat.pair (hY : Flat Y S) (hZ : Flat Z T) : Flat (fun d => (Y (part d 0), Z (part d 1))) (S ×ˢ T) := by
  refine ⟨fun d => mk_mem_product (hY.1 _) (hZ.1 _), fun a ha => ?_⟩
  --> a : α × β;  ha : a ∈ S ×ˢ T
  --> ⊢ law.real {d | (fun d => (Y (part d 0), Z (part d 1))) d = a} ≤ (↑(#(S ×ˢ T)))⁻¹
  grw [law_parts 2 ([{d | Y d = a.1}, {d | Z d = a.2}].getD · ∅) (by rintro d ⟨⟩ j hj; /-> d : Draw;  ha : (fun d => (Y (part d 0), Z (part d 1))) d ∈ S ×ˢ T;  j : ℕ;  hj : j < 2  ⊢ part d j ∈ [{d_1 | Y d_1 = (… d).1}, {d_1 | Z d_1 = ((fun d => (Y (part d 0), Z (part d 1))) d).2}].getD j ∅ -/ interval_cases j <;> rfl),
    card_product, Nat.cast_mul, mul_inv, prod_range_succ, prod_range_one]
  --> ⊢ law.real ([{d | Y d = a.1}, {d | Z d = a.2}].getD 0 ∅) * law.real ([{d | Y d = a.1}, {d | Z d = a.2}].getD 1 ∅) ≤ (↑(#S))⁻¹ * (↑(#T))⁻¹
  exact mul_le_mul (hY.2 _ (mem_product.1 ha).1) (hZ.2 _ (mem_product.1 ha).2) measureReal_nonneg (by positivity)

lemma Flat.le (hY : Flat Y S) (P : α → Prop) (h : ∀ d ∈ E, P (Y d)) : law.real E ≤ 𝔼 a ∈ S, ind (P a) := by
  classical
  rw [expect_ind, div_eq_mul_inv, ← nsmul_eq_mul]
  --> ⊢ law.real E ≤ #(filter P S) • (↑(#S))⁻¹
  exact le_trans (measureReal_mono (fun d hd => Set.mem_iUnion₂.2 ⟨_, mem_filter.2 ⟨hY.1 d, h d hd⟩, by rfl⟩) (measure_ne_top _ _))
    ((measureReal_biUnion_finset_le _ _).trans (sum_le_card_nsmul _ _ _ fun a ha => hY.2 a (mem_filter.1 ha).1))

theorem law_runs {R : ℕ} (hY : Flat Y S) (hZ : Flat Z T) (P : α → β → Prop)
    (h : ∀ d ∈ E, ∀ j < R, ∀ k, k = j ∨ R = 1 ∧ k = 1 → P (Y (part (part d j) 0)) (Z (part (part d k) 1))) :
    law.real E ≤ (𝔼 a ∈ S, (𝔼 b ∈ T, ind (P a b)) ^ if R = 1 then 2 else 1) ^ R := by
  have X := hY.pair hZ
  --> X : Flat (fun d => (Y (part d 0), Z (part d 1))) (S ×ˢ T)
  split_ifs with hR
  --> hR : R = 1  ⊢ law.real E ≤ (𝔼 i ∈ S, (𝔼 b ∈ T, ind (P i b)) ^ 2) ^ R
  · grw [(X.pair X).le (fun a => P a.1.1 a.1.2 ∧ P a.1.1 a.2.2) fun d hd => ⟨h d hd 0 (by omega) 0 (by omega), h d hd 0 (by omega) 1 (by omega)⟩]
    --> ⊢ 𝔼 a ∈ (S ×ˢ T) ×ˢ S ×ˢ T, ind (P a.1.1 a.1.2 ∧ P a.1.1 a.2.2) ≤ (𝔼 i ∈ S, (𝔼 b ∈ T, ind (P i b)) ^ 2) ^ R
    have e (P Q : Prop) : ind (P ∧ Q) = ind P * ind Q := by grind [ind]
    obtain ⟨d⟩ := nonempty_of_isProbabilityMeasure law
    --> d : Draw
    simp only [hR, pow_one, expect_product, e, expect_const ⟨_, hY.1 d⟩, sq, expect_mul_expect, le_rfl]
  --> hR : ¬R = 1  ⊢ law.real E ≤ (𝔼 i ∈ S, (𝔼 b ∈ T, ind (P i b)) ^ 1) ^ R
  grw [law_parts R (fun _ => {d | P (Y (part d 0)) (Z (part d 1))}) fun d hd j hj => h d hd j hj j (.inl rfl), prod_const, card_range]
  --> ⊢ law.real {d | P (Y (part d 0)) (Z (part d 1))} ^ R ≤ (𝔼 i ∈ S, (𝔼 b ∈ T, ind (P i b)) ^ 1) ^ R
  gcongr
  --> ⊢ law.real {d | P (Y (part d 0)) (Z (part d 1))} ≤ 𝔼 i ∈ S, (𝔼 b ∈ T, ind (P i b)) ^ 1
  simpa only [pow_one, expect_product] using X.le (E := {d | _}) (fun a => P a.1 a.2) fun _ => id

end
end Eng

end

section -- Eng.Passes



namespace Eng
open Numerics Chance

/-- `rfl`, left to the kernel alone. -/
elab "kernel_rfl" : tactic => Lean.Elab.Tactic.liftMetaFinishingTactic fun g => do
  g.assign (← Lean.Meta.mkEqRefl (← Lean.instantiateMVars (← g.getType)).appArg!)

noncomputable def run (d : Draw) (t j : ℕ) : ℕ :=
  let R := answers t (rand (part (part d j) 0) 0 (size t * 8) (2 ^ SB)) (rand (part (part d j) 0) 1 (Numerics.Iter t * 8) (2 ^ SB))
  let F k : Print := ⟨rand (part (part d k) 1) 0 DM FB, rand (part (part d k) 1) 1 NX FB⟩
  if small t R = 1 ∧ honest t R (F j) = 1 ∧ (Runs t ≠ 1 ∨ honest t R (F 1) = 1) then 1 else 0

lemma verify_eq (d : Draw) :
    verify d = if ∀ c : ℕ, c < (8 : ℕ) → ∀ j : ℕ, j < Jobs c → run d (Job c j / NR) (Job c j % NR) = 1 then 1 else 0 := by kernel_rfl

noncomputable def odds (t : ℕ) (R : Run) : ℝ := avg DM FB fun u => avg NX FB fun a => ind (honest t R ⟨u, a⟩ = 1 ∧ small t R = 1)

/-- Each test is accepted too often to be false. -/
theorem risk_lt (H : Facts) {t : ℕ} (ht : t < NT) :
    risk t < avg (size t * 8) (2 ^ SB) fun s => avg (Numerics.Iter t * 8) (2 ^ SB) fun c => odds t (answers t s c) ^ prints t := by
  obtain ⟨hF, -, -, -, -, -, -, -, hR, hr, -⟩ := fact7 H t ht
  --> hF : 0 < FB
  --> hR : ∀ n < Runs t, n < NR ∧ (∑ c ∈ Finset.range 8, ∑ j ∈ Finset.range (Jobs c), if Job c j = n + t * NR then 1 else 0) ≠ 0
  --> hr : risk t ^ Runs t ≤ 1 / 1000000000
  have X a b {m} (h : 0 < m) := (flat_stream a h).pair (flat_stream b h)
  --> X : ∀ (a b : ℕ) {m : ℕ}, 0 < m → Flat (fun d => (fun i => randint (part d 0) (↑i) m, fun i => randint (part d 1) (↑i) m)) (streams a m ×ˢ streams b m)
  by_contra! h
  --> h : (avg (size t * 8) (2 ^ SB) fun s => avg (Iter t * 8) (2 ^ SB) fun c => odds t (answers t s c) ^ prints t) ≤ risk t
  --> ⊢ False
  refine (hr.trans_lt ((fact_law H).trans_le' (by norm_num))).not_ge ((law_runs (X (size t * 8) (Numerics.Iter t * 8) SB.two_pow_pos) (X DM NX hF)
    (fun a b => let R := answers t (pad a.1) (pad a.2); honest t R ⟨pad b.1, pad b.2⟩ = 1 ∧ small t R = 1) fun d hd j hj k hk => ?_).trans
    (pow_le_pow_left₀ (by unfold ind; positivity) (by simp only [Finset.expect_product]; exact h) _))
  --> d : Draw;  hd : d ∈ {d | Passes d};  j : ℕ;  hj : j < Runs t;  k : ℕ;  hk : k = j ∨ Runs t = 1 ∧ k = 1
  --> ⊢ (long)
  obtain ⟨hj, h⟩ := hR j hj
  --> hj : j < NR
  --> h : (∑ c ∈ Finset.range 8, ∑ j_1 ∈ Finset.range (Jobs c), if Job c j_1 = j + t * NR then 1 else 0) ≠ 0
  --> ⊢ (long)
  obtain ⟨c, hc, i, hi, e⟩ : ∃ c < 8, ∃ i < Jobs c, Job c i = j + t * NR := by simpa using h
  have := one_ne_zero.ite_eq_left_iff.1 ((verify_eq d).symm.trans hd.1) c hc i hi
  --> this : run d (Job c i / NR) (Job c i % NR) = 1  ⊢ (long)
  rw [e, Nat.add_mul_div_right _ _ hj.pos, Nat.add_mul_mod_self_right, Nat.div_eq_of_lt hj, Nat.mod_eq_of_lt hj, zero_add] at this
  --> this : run d t j = 1  ⊢ (long)
  obtain ⟨h1, h2, h3⟩ := one_ne_zero.ite_eq_left_iff.1 this
  --> h1 : small t (answers t (rand (part (part d j) 0) 0 (size t * 8) (2 ^ SB)) (rand (part (part d j) 0) 1 (Iter t * 8) (2 ^ SB))) = 1
  --> h2 : honest t (answers t (rand (part (part d j) 0) 0 (size t * 8) (2 ^ SB)) (rand (part (part d j) 0) 1 (Iter t * 8) (2 ^ SB))) ((fun k => { across := rand (part (part d k) 1) 0 DM FB, along := rand (part (part d k) 1) 1 NX FB }) j) = 1
  --> h3 : Runs t ≠ 1 ∨ honest t (answers t (rand (part (part d j) 0) 0 (size t * 8) (2 ^ SB)) (rand (part (part d j) 0) 1 (Iter t * 8) (2 ^ SB))) ((fun k => { across := rand (part (part d k) 1) 0 DM FB, along := rand (part (part d k) 1) 1 NX FB }) 1) = 1
  --> ⊢ (long)
  obtain rfl | ⟨h, rfl⟩ := hk
  --> hj✝ : k < Runs t;  hj : k < NR
  --> h : (∑ c ∈ Finset.range 8, ∑ j ∈ Finset.range (Jobs c), if Job c j = k + t * NR then 1 else 0) ≠ 0
  --> e : Job c i = k + t * NR;  this : run d t k = 1
  --> h1 : small t (answers t (rand (part (part d k) 0) 0 (size t * 8) (2 ^ SB)) (rand (part (part d k) 0) 1 (Iter t * 8) (2 ^ SB))) = 1
  --> h2 : honest t (answers t (rand (part (part d k) 0) 0 (size t * 8) (2 ^ SB)) (rand (part (part d k) 0) 1 (Iter t * 8) (2 ^ SB))) (… k) = 1
  --> h3 : Runs t ≠ 1 ∨ honest t (answers t (rand (part (part d k) 0) 0 (size t * 8) (2 ^ SB)) (rand (part (part d k) 0) 1 (Iter t * 8) (2 ^ SB))) … = 1
  --> ⊢ (long)
  exacts [⟨h2, h1⟩, ⟨h3.neg_resolve_left h, h1⟩]

end Eng

end

section -- Eng.Recur


/-! An iteration with momentum cannot damp an eigenvector whose eigenvalue is negative. -/

namespace Eng
open Finset
open scoped RealInnerProductSpace

lemma Adj.exists_eigen {n : ℕ} {Ψ : Vec n →L[ℝ] Vec n} (h : Adj Ψ Ψ) {x : Vec n} (hx : x ≠ 0) (h0 : ⟪Ψ x, x⟫ ≤ 0) :
    ∃ (v : Vec n) (μ : ℝ), ‖v‖ = 1 ∧ μ ≤ 0 ∧ ∀ y, ⟪v, Ψ y⟫ = μ * ⟪v, y⟫ := by
  have hs : Ψ.toLinearMap.IsSymmetric := h
  have e i y : ⟪hs.eigenvectorBasis rfl i, Ψ y⟫ = hs.eigenvalues rfl i * ⟪hs.eigenvectorBasis rfl i, y⟫ := by
    rw [← h, ← real_inner_smul_left]; congr 1; /-> ⊢ Ψ ((hs.eigenvectorBasis ⋯) i) = hs.eigenvalues ⋯ i • (hs.eigenvectorBasis ⋯) i -/ exact hs.apply_eigenvectorBasis rfl i
  generalize hs.eigenvectorBasis rfl = B, hs.eigenvalues rfl = μ at e
  --> B : OrthonormalBasis (Fin (Module.finrank ℝ (Vec n))) ℝ (Vec n)
  --> μ : Fin (Module.finrank ℝ (Vec n)) → ℝ
  --> e : ∀ (i : Fin (Module.finrank ℝ (Vec n))) (y : Vec n), ⟪B i, Ψ y⟫ = μ i * ⟪B i, y⟫
  suffices ∃ i, μ i ≤ 0 from this.elim fun i hi => ⟨B i, μ i, by simp, hi, e i⟩
  by_contra! hμ
  --> hμ : ∀ (i : Fin (Module.finrank ℝ (Vec n))), 0 < μ i  ⊢ False
  rw [← B.sum_inner_mul_inner] at h0
  --> h0 : ∑ i, ⟪Ψ x, B i⟫ * ⟪B i, x⟫ ≤ 0
  simp only [real_inner_comm _ (Ψ x), e, mul_assoc, ← sq] at h0
  --> h0 : ∑ x_1, μ x_1 * ⟪B x_1, x⟫ ^ 2 ≤ 0
  refine hx (InnerProductSpace.ext_inner_left_basis B.toBasis fun i => ?_)
  --> i : Fin (Module.finrank ℝ (Vec n))  ⊢ ⟪B.toBasis i, x⟫ = ⟪B.toBasis i, 0⟫
  have := (single_le_sum (fun i _ => mul_nonneg (hμ i).le (sq_nonneg ⟪B i, x⟫)) (mem_univ i)).trans h0
  --> this : μ i * ⟪B i, x⟫ ^ 2 ≤ 0
  simpa using nonpos_of_mul_nonpos_right this (hμ i)

lemma nonneg_of_congr {n : ℕ} {P Φ : Vec n →L[ℝ] Vec n} (h : ∀ x ≠ 0, 0 < ⟪Φ (P x), P x⟫) (y : Vec n) : 0 ≤ ⟪Φ y, y⟫ := by
  obtain ⟨x, rfl⟩ := P.toLinearMap.surjective_of_injective ((injective_iff_map_eq_zero P).2 fun x hx =>
    by simpa [hx] using h x) y
  --> x : Vec n  ⊢ 0 ≤ ⟪Φ (↑P x), ↑P x⟫
  rcases eq_or_ne x 0 with rfl | hx
  --> ⊢ 0 ≤ ⟪Φ (↑P 0), ↑P 0⟫
  · simp
  --> hx : x ≠ 0
  · exact (h x hx).le

lemma sum_abs_le (s : Finset ℕ) (f g : ℕ → ℝ) : ∑ k ∈ s, |f k * g k| ≤ √(∑ k ∈ s, f k ^ 2) * √(∑ k ∈ s, g k ^ 2) := by
  simpa using Real.sum_mul_le_sqrt_mul_sqrt s (|f ·|) (|g ·|)

section
variable {K : ℕ} {a b γ s e : ℕ → ℝ} (hp : ∀ k < K, a k ≤ 0 ∧ 0 ≤ b k ∧ 0 ≤ γ (k + 1) ∧ b k * (1 + γ (k + 1)) ≤ γ k)
  (h : ∀ k < K, s (k + 1) = s k + b k * (s k - s (k - 1)) - a k * s k + e k)
include hp h

lemma recur_le (hs : ∑ k ∈ range K, |(1 + γ (k + 1)) * e k| ≤ s 0) :
    ∃ m ≤ 0, γ K * m ≤ 0 ∧ m ≤ s K - s (K - 1) ∧ s 0 ≤ s K + γ K * m + ∑ k ∈ range K, |(1 + γ (k + 1)) * e k| := by
  induction K with
  --> hp : ∀ k < 0, a k ≤ 0 ∧ 0 ≤ b k ∧ 0 ≤ γ (k + 1) ∧ b k * (1 + γ (k + 1)) ≤ γ k
  --> h : ∀ k < 0, s (k + 1) = s k + b k * (s k - s (k - 1)) - a k * s k + e k
  --> hs : ∑ k ∈ range 0, |(1 + γ (k + 1)) * e k| ≤ s 0
  --> ⊢ ∃ m ≤ 0, γ 0 * m ≤ 0 ∧ m ≤ s 0 - s (0 - 1) ∧ s 0 ≤ s 0 + γ 0 * m + ∑ k ∈ range 0, |(1 + γ (k + 1)) * e k|
  | zero => exact ⟨0, by simp⟩
  | succ K ih =>
    --> ih : (∀ k < K, a k ≤ 0 ∧ 0 ≤ b k ∧ 0 ≤ γ (k + 1) ∧ b k * (1 + γ (k + 1)) ≤ γ k) → (∀ k < K, s (k + 1) = s k + b k * (s k - s (k - 1)) - a k * s k + e k) → ∑ k ∈ range K, |(1 + γ (k + 1)) * e k| ≤ s 0 → ∃ m ≤ 0, γ K * m ≤ 0 ∧ m ≤ s K - s (K - 1) ∧ s 0 ≤ s K + γ K * m + ∑ k ∈ range K, |(1 + γ (k + 1)) * e k|
    --> hp : ∀ k < K + 1, a k ≤ 0 ∧ 0 ≤ b k ∧ 0 ≤ γ (k + 1) ∧ b k * (1 + γ (k + 1)) ≤ γ k
    --> h : ∀ k < K + 1, s (k + 1) = s k + b k * (s k - s (k - 1)) - a k * s k + e k
    --> hs : ∑ k ∈ range (K + 1), |(1 + γ (k + 1)) * e k| ≤ s 0
    --> ⊢ ∃ m ≤ 0, γ (K + 1) * m ≤ 0 ∧ m ≤ s (K + 1) - s (K + 1 - 1) ∧ s 0 ≤ s (K + 1) + γ (K + 1) * m + ∑ k ∈ range (K + 1), |(1 + γ (k + 1)) * e k|
    rw [Nat.forall_lt_succ_right] at h hp
    --> hp : (∀ m < K, a m ≤ 0 ∧ 0 ≤ b m ∧ 0 ≤ γ (m + 1) ∧ b m * (1 + γ (m + 1)) ≤ γ m) ∧ a K ≤ 0 ∧ 0 ≤ b K ∧ 0 ≤ γ (K + 1) ∧ b K * (1 + γ (K + 1)) ≤ γ K
    --> h : (∀ m < K, s (m + 1) = s m + b m * (s m - s (m - 1)) - a m * s m + e m) ∧ s (K + 1) = s K + b K * (s K - s (K - 1)) - a K * s K + e K
    rw [sum_range_succ] at hs ⊢
    --> hs : ∑ x ∈ range K, |(1 + γ (x + 1)) * e x| + |(1 + γ (K + 1)) * e K| ≤ s 0
    --> ⊢ ∃ m ≤ 0, γ (K + 1) * m ≤ 0 ∧ m ≤ s (K + 1) - s (K + 1 - 1) ∧ s 0 ≤ s (K + 1) + γ (K + 1) * m + (∑ x ∈ range K, |(1 + γ (x + 1)) * e x| + |(1 + γ (K + 1)) * e K|)
    obtain ⟨m, m0, m1, m2, m3⟩ := ih hp.1 h.1 (le_of_add_le_of_nonneg_left hs (abs_nonneg _))
    --> m : ℝ;  m0 : m ≤ 0;  m1 : γ K * m ≤ 0;  m2 : m ≤ s K - s (K - 1)
    --> m3 : s 0 ≤ s K + γ K * m + ∑ k ∈ range K, |(1 + γ (k + 1)) * e k|
    obtain ⟨ha, hb, g0, g1⟩ := hp.2
    --> ha : a K ≤ 0;  hb : 0 ≤ b K;  g0 : 0 ≤ γ (K + 1);  g1 : b K * (1 + γ (K + 1)) ≤ γ K
    have : b K * m - |e K| ≤ 0 := by linear_combination b K * m0 + abs_nonneg (e K)
    have i : b K * m - |e K| ≤ s (K + 1) - s K := by
      linear_combination -h.2 + b K * m2 + neg_abs_le (e K) + mul_nonpos_of_nonpos_of_nonneg ha
        (show 0 ≤ s K by linear_combination hs + m1 + m3 + abs_nonneg ((1 + γ (K + 1)) * e K))
    refine ⟨_, this, mul_nonpos_of_nonneg_of_nonpos g0 this, i, ?_⟩
    --> ⊢ s 0 ≤ s (K + 1) + γ (K + 1) * (b K * m - |e K|) + …
    rw [abs_mul, abs_of_nonneg (add_nonneg zero_le_one g0)]
    --> ⊢ s 0 ≤ … + (… + (1 + γ (K + 1)) * |e K|)
    linear_combination m3 + i + mul_le_mul_of_nonpos_right g1 m0

theorem recur_abs_le : |s 0| ≤ |s K| + ∑ k ∈ range K, |(1 + γ (k + 1)) * e k| := by
  have h1 := recur_le hp h
  --> h1 : ∑ k ∈ range K, |(1 + γ (k + 1)) * e k| ≤ s 0 → ∃ m ≤ 0, γ K * m ≤ 0 ∧ m ≤ s K - s (K - 1) ∧ s 0 ≤ s K + γ K * m + ∑ k ∈ range K, |(1 + γ (k + 1)) * e k|
  have h2 := recur_le (s := (-s ·)) (e := (-e ·)) hp fun k hk => by linear_combination -h k hk
  --> h2 : ∑ k ∈ range K, |(1 + γ (k + 1)) * -e k| ≤ -s 0 → ∃ m ≤ 0, γ K * m ≤ 0 ∧ m ≤ -s K - -s (K - 1) ∧ -s 0 ≤ -s K + γ K * m + ∑ k ∈ range K, |(1 + γ (k + 1)) * -e k|
  simp only [mul_neg, abs_neg] at h2
  --> h2 : ∑ x ∈ range K, |(1 + γ (x + 1)) * e x| ≤ -s 0 → ∃ m ≤ 0, γ K * m ≤ 0 ∧ m ≤ -s K - -s (K - 1) ∧ -s 0 ≤ -s K + γ K * m + ∑ x ∈ range K, |(1 + γ (x + 1)) * e x|
  clear * - h1 h2
  generalize ∑ k ∈ range K, |(1 + γ (k + 1)) * e k| = E at *
  --> E : ℝ;  h1 : E ≤ s 0 → ∃ m ≤ 0, γ K * m ≤ 0 ∧ m ≤ s K - s (K - 1) ∧ s 0 ≤ s K + γ K * m + E
  --> h2 : E ≤ -s 0 → ∃ m ≤ 0, γ K * m ≤ 0 ∧ m ≤ -s K - -s (K - 1) ∧ -s 0 ≤ -s K + γ K * m + E
  --> ⊢ |s 0| ≤ |s K| + E
  grind

end
end Eng

end

section -- Eng.Engine




/-! Soundness of the finite tests. -/

namespace Eng
open Finset Numerics
open scoped RealInnerProductSpace

noncomputable section

variable (t : ℕ) (R : Run) (F : Print)

def inMap (b : ℕ) : Vec (size t) →L[ℝ] Sig DM := emb (Port (Prob t)) (origin t b) (window t b)

def outMap (b : ℕ) : Sig DM →L[ℝ] Vec (size t) := embT (Port (Prob t)) (origin t b) (window t b)

def block (b : ℕ) : Vec (size t) →L[ℝ] Vec (size t) := outMap t b ∘L circuit (circ t b) (prof t b) b ∘L inMap t b

def rest : Vec (size t) →L[ℝ] Vec (size t) := ∑ a ∈ range (extra t),
  (dyad (vec _ (border t a)) (axis _ (core t + a)) + dyad (axis _ (core t + a)) (vec _ (border t a))) - eps t • 1

def Phi : Vec (size t) →L[ℝ] Vec (size t) := block t 2 + block t 3 - block t 4 - block t 5 - block t 6 - block t 7 + rest t

def Psi : Vec (size t) →L[ℝ] Vec (size t) := block t 1 ∘L Phi t ∘L block t 0

def need (b s : ℕ) : Op DM := cut fun x => Need t b s ≤ x ∧ x < Need t b s + Span t b s

def signal (b s : ℕ) : Sig DM := ∑ y ∈ range (Len t b s), spike (Lo t b s + y : ℕ) (vec _ (stored t R b s y))

def supply (b i : ℕ) : ℝ := feed t R b i +
  if b = 1 then output t R 2 i + output t R 3 i - output t R 4 i - output t R 5 i - output t R 6 i - output t R 7 i else 0

def printSig : Sig DM := ∑ x ∈ range NX, spike x ((F.along x : ℝ) • vec DM (F.across ·))

def resid (b v : ℕ) : Sig DM := need t b v (signal t R b v - (if v = 0 then inMap t b (vec _ (supply t R b)) else 0) -
  inflow (NE (circ t b)) (tail (circ t b)) (head (circ t b)) (halves (circ t b) (prof t b) b) (signal t R b) v)

def Within (θ : ℝ) : Prop := ∀ b < 8, ∀ v ≤ Last (circ t b), ‖resid t R b v‖ ≤ slack t b v * θ

def shadow (v : Vec (size t)) (k : ℕ) : ℝ := ⟪v, vec _ (iterate t R k)⟫

variable {t R F} {b s v y e o k : ℕ} {θ δ : ℝ}

lemma inner_blend (v : Vec (size t)) : ⟪v, vec _ (blend t R o)⟫ = ∑ k ∈ range (Iter t),
    let y := shadow t R v
    mix t R k * if o = 0 then Rate t k * y k else y k + Mom t k * (y k - y (k - 1)) - y (k + 1) := by
  simp only [shadow, real_inner_comm _ v, inner_vec, blend_eq, sum_dose, ← iterate.eq_1, mul_sum, sum_mul, ← sum_sub_distrib,
    ← sum_add_distrib, ← sum_ite_irrel]
  exact sum_comm.trans (sum_congr rfl fun i _ => sum_congr rfl fun k _ => by split_ifs <;> ring)

lemma small_of_odds (h : 0 < odds t R) : small t R = 1 := (of_ind (exists_of_avg (exists_of_avg h).choose_spec).choose_spec).2

lemma abs_mask_le (z p j x : ℕ) : |mask z p j x| ≤ 1 := by unfold mask; /-> ⊢ |if 2 ≤ p then ↑(1 - j) else if side (Stop z p) x ≠ p then 0 else if j = 0 then if side (Reach z p 0) x = p then 1 else max 0 (min 1 (Taper z p x)) else ↑(if side (bound z p) x = p then 0 else 1)| ≤ 1 -/ split_ifs <;> simp [abs_le]

lemma abs_window_le (y : ℕ) : |window t b y| ≤ 1 := by unfold window; /-> ⊢ |if b < 2 then 1 else if sites (Prob t) (Kind t) ≤ y ∨ Kind t + half t b = 1 then 0 else mask (Prob t) (half t b) (b % 2) (origin t b + y)| ≤ 1 -/ split_ifs <;> simp [abs_mask_le]

lemma norm_rest_le (x : Vec (size t)) :
    ‖rest t x‖ ≤ ‖x‖ * (|eps t| + 2 * ∑ a ∈ range (extra t), √(∑ i ∈ range (size t), border t a i ^ 2)) := by
  grw [rest, sub_apply, norm_sub_le, _root_.sum_apply, add_comm, mul_add, mul_sum, mul_sum]
  --> ⊢ ‖(eps t • 1) x‖ + ‖∑ i ∈ range (extra t), (dyad (vec (size t) (border t i)) (axis (size t) (core t + i)) + dyad (axis (size t) (core t + i)) (vec (size t) (border t i))) x‖ ≤ ‖x‖ * |eps t| + ∑ i ∈ range (extra t), ‖x‖ * (2 * √(∑ i_1 ∈ range (size t), border t i i_1 ^ 2))
  refine add_le_add (by simp [norm_smul, mul_comm]) (norm_sum_le_of_le _ fun a _ => ?_)
  --> a : ℕ;  x✝ : a ∈ range (extra t)
  --> ⊢ ‖(dyad (vec (size t) (border t a)) (axis (size t) (core t + a)) + dyad (axis (size t) (core t + a)) (vec (size t) (border t a))) x‖ ≤ ‖x‖ * (2 * √(∑ i ∈ range (size t), border t a i ^ 2))
  grw [add_apply, norm_add_le, ← norm_vec]
  --> ⊢ ‖(dyad (vec (size t) (border t a)) (axis (size t) (core t + a))) x‖ + ‖(dyad (axis (size t) (core t + a)) (vec (size t) (border t a))) x‖ ≤ ‖x‖ * (2 * ‖vec (size t) (border t a)‖)
  simp only [dyad_apply, norm_smul]
  --> ⊢ ‖⟪axis (size t) (core t + a), x⟫‖ * ‖vec (size t) (border t a)‖ + ‖⟪vec (size t) (border t a), x⟫‖ * ‖axis (size t) (core t + a)‖ ≤ …
  grw [norm_inner_le_norm, norm_inner_le_norm, norm_axis_le]
  --> ⊢ 1 * ‖x‖ * ‖vec (size t) (border t a)‖ + ‖vec (size t) (border t a)‖ * ‖x‖ * 1 ≤ …
  linarith

lemma need_print (h : Need t b v + Span t b v ≤ NX) (x : ℕ) :
    need t b v (printSig F) x = (weight t R F b v x : ℝ) • vec DM (F.across ·) := by
  simp [need, printSig, weight, needed]
  --> ⊢ (if Need t b v ≤ x ∧ ↑x < ↑(Need t b v) + ↑(Span t b v) then if x < NX then ↑(F.along x) • vec DM fun x => ↑(F.across x) else 0 else 0) = if Need t b v ≤ x ∧ x < Need t b v + Span t b v then ↑(F.along x) • vec DM fun x => ↑(F.across x) else 0
  split_ifs <;> first | omega | rfl

variable (H : Facts) (ht : t < NT)
include H ht

lemma ordered (hb : b < 8) : Ordered (circ t b) := fun e he k hk => by
  --> ⊢ tail (circ t b) e k < head (circ t b) e k ∧ tail (circ t b) e (1 - k) + head (circ t b) e k = Last (circ t b)
  obtain ⟨_, _, -⟩ := fact4 H t ht b hb e he
  --> left✝¹ : Src (circ t b) e < Dst (circ t b) e;  left✝ : Dst (circ t b) e ≤ Last (circ t b)
  grind [tail, head]

lemma edge_ok (hb : b < 8) (he : e < NE (circ t b)) (hk : k < 2) (h : b + k ≠ 1) : edgeok t b e k = 1 :=
  ((fact4 H t ht b hb e he).2.2.2 k hk).resolve_left h

lemma terms_ok (hb : b < 8) (hs : s ≤ Last (circ t b)) : ∀ n < Terms t b s, termok t b s (Numerics.Term t b s n) = 1 :=
  (fact5 H t ht b hb s (by omega)).2.2

omit ht in
lemma wid_le (hz : Prob t < NZ) : wid t b s ≤ DM := by unfold wid; split_ifs; /-> h✝ : s = Last (circ t b)  ⊢ Port (Prob t) ≤ DM -/ exacts [(fact0 H _ hz).2.1, le_rfl]

lemma arrow_eq (hz : Prob t < NZ) (hb : b < 8) (h : Need t b v + Span t b v ≤ NX) (hs : s ≤ Last (circ t b)) (hl : Taps (circ t b) e ≤ Lo t b s) :
    arrow t R F b e o s v = ⟪need t b v (printSig F), edge (circ t b) (prof t b) e o (signal t R b s)⟫ := by
  simp only [arrow_sum (terms_ok H ht hb hs) (wid_le H hz) hs hl, edge, _root_.sum_apply]
  --> ⊢ ∑ r ∈ range (Taps (circ t b) e), ∑ y ∈ range (Len t b s), ↑(weight t R F b v (Lo t b s + y + o * r - r + o * r)) * coef (circ t b) (prof t b) e (Lo t b s + y + o * r - r) r * ∑ j ∈ range DM, F.dual (Mat (circ t b) e r) o j * stored t R b s y j = ⟪(need t b v) (printSig F), ∑ i ∈ range (Taps (circ t b) e), (tap (cf (circ t b) (prof t b) e i) i o (matrix (Mat (circ t b) e i) o)) (signal t R b s)⟫
  simp only [signal, map_sum, inner_sum]
  --> ⊢ … = ∑ x ∈ range (Taps (circ t b) e), ∑ i ∈ range (Len t b s), ⟪(need t b v) (printSig F), (tap (cf (circ t b) (prof t b) e x) x o (matrix (Mat (circ t b) e x) o)) (spike (↑(Lo t b s + i)) (vec DM (stored t R b s i)))⟫
  congr! 2 with r hr y
  --> r : ℕ;  hr : r ∈ range (Taps (circ t b) e);  y : ℕ;  a✝ : y ∈ range (Len t b s)
  --> ⊢ … = ⟪(need t b v) (printSig F), (tap (cf (circ t b) (prof t b) e r) r o (matrix (Mat (circ t b) e r) o)) (spike (↑(Lo t b s + y)) (vec DM (stored t R b s y)))⟫
  have hx : ((Lo t b s + y + o * r - r : ℕ) : ℤ) = Lo t b s + y + o * r - r := by grind
  generalize Lo t b s + y + o * r - r = x at hx
  --> x : ℕ;  hx : ↑x = ↑(Lo t b s) + ↑y + ↑o * ↑r - ↑r
  --> ⊢ ↑(weight t R F b v (x + o * r)) * coef (circ t b) (prof t b) e x r * … = …
  rw [Sig.inner_eq_sum (x + o * r : ℕ) 1 fun z hz => by rw [tap_val, spike_val, if_neg (by grind)]; simp, sum_range_one,
    Nat.cast_zero, add_zero, need_print (R := R) h, tap_val, spike_val, if_pos (by grind)]
  --> ⊢ … = ⟪↑(weight t R F b v (x + o * r)) • vec DM fun x => ↑(F.across x), (cf (circ t b) (prof t b) e r) (↑(x + o * r) - ↑o * ↑r) • (matrix (Mat (circ t b) e r) o) (vec DM (stored t R b s y))⟫
  simp [inner_smul_left, inner_smul_right, inner_matrix, sum_range_lt]; /-> ⊢ … = coef (circ t b) (prof t b) e x r * (↑(weight t R F b v (x + o * r)) * ∑ j ∈ range DM, F.dual (Mat (circ t b) e r) o j * stored t R b s y j) -/ ring

lemma output_eq (hz : Prob t < NZ) (hb : b < 8) : vec _ (output t R b) = outMap t b (signal t R b (Last (circ t b))) := by
  ext i hi
  --> i : ℕ;  hi : i < size t
  --> ⊢ nth (vec (size t) (output t R b)) i = nth ((outMap t b) (signal t R b (Last (circ t b)))) i
  rw [nth_vec, if_pos hi, outMap, nth_embT _ _ hi, signal, Sig.val_sum, nth_sum, output]
  obtain ⟨p0, p1, -⟩ := fact0 H _ hz
  --> p0 : 0 < Port (Prob t);  p1 : Port (Prob t) ≤ DM  ⊢ (long)
  have := (Nat.mod_lt i p0).trans_le p1
  --> this : i % Port (Prob t) < DM  ⊢ (long)
  generalize i / Port (Prob t) = y, i % Port (Prob t) = j at *
  --> y j : ℕ;  this : j < DM
  --> ⊢ (if origin t b + y < Lo t b (Last (circ t b)) then 0 else window t b y * stored t R b (Last (circ t b)) (origin t b + y - Lo t b (Last (circ t b))) j) = window t b y * ∑ a ∈ range (Len t b (Last (circ t b))), nth (↑(spike (↑(Lo t b (Last (circ t b)) + a)) (vec DM (stored t R b (Last (circ t b)) a))) (↑(origin t b) + ↑y)) j
  simp only [spike_val, show ∀ a x : ℕ, (origin t b + y : ℤ) = (a + x : ℕ) ↔ x = origin t b + y - a ∧ a ≤ origin t b + y by omega,
    ite_and, nth_ite, nth_zero, sum_ite_eq', mem_range, nth_vec]
  --> ⊢ … = window t b y * if origin t b + y - Lo t b (Last (circ t b)) < Len t b (Last (circ t b)) then if Lo t b (Last (circ t b)) ≤ origin t b + y then if j < DM then stored t R b (Last (circ t b)) (origin t b + y - Lo t b (Last (circ t b))) j else 0 else 0 else 0
  split_ifs <;> first | omega | simp only [mul_zero]
  --> h✝¹ : ¬origin t b + y < Lo t b (Last (circ t b))
  --> h✝ : ¬origin t b + y - Lo t b (Last (circ t b)) < Len t b (Last (circ t b))
  --> ⊢ window t b y * stored t R b (Last (circ t b)) (origin t b + y - Lo t b (Last (circ t b))) j = 0
  rw [stored_zero (terms_ok H ht hb le_rfl) (by omega), mul_zero]

lemma relay_eq (hb : 2 ≤ b ∧ b < 8) (p0 : 0 < Port (Prob t)) : relay t R F b y =
    ∑ j ∈ range (min (Port (Prob t)) (size t - Port (Prob t) * y)), F.across j * output t R b (j + Port (Prob t) * y) := by
  rw [sum_congr rfl fun j hj => by
    --> j : ℕ;  hj : j ∈ range (min (Port (Prob t)) (size t - Port (Prob t) * y))
    --> ⊢ ↑(F.across j) * output t R b (j + Port (Prob t) * y) = ?m.50 j
    have := (lt_min_iff.1 (mem_range.1 hj)).1
    --> this : j < Port (Prob t)
    rw [output, Nat.add_mul_div_left _ _ p0, Nat.add_mul_mod_self_left, Nat.div_eq_of_lt this, Nat.mod_eq_of_lt this, zero_add], relay]
  --> ⊢ (if origin t b + y < Lo t b (Last (circ t b)) then 0 else window t b y * through t R F b (Last (circ t b)) 0 0 (origin t b + y - Lo t b (Last (circ t b)))) = ∑ j ∈ …, ↑(F.across j) * if origin t b + y < Lo t b (Last (circ t b)) then 0 else window t b y * stored t R b (Last (circ t b)) (origin t b + y - Lo t b (Last (circ t b))) j
  by_cases! h : sites (Prob t) (Kind t) ≤ y
  --> h : sites (Prob t) (Kind t) ≤ y
  · simp [window, h, hb.1.not_gt]
  --> h : y < sites (Prob t) (Kind t)
  rw [min_eq_left (Nat.le_sub_of_add_le (by rw [size, core]; /-> ⊢ Port (Prob t) + Port (Prob t) * y ≤ sites (Prob t) (Kind t) * Port (Prob t) + extra t -/ nlinarith only [h])),
    through_eq (terms_ok H ht hb.2 le_rfl) (if_pos rfl).le (.inl rfl)]
  --> ⊢ (if … then 0 else window t b y * ∑ j ∈ range (Port (Prob t)), F.dual 0 0 j * …) = ∑ j ∈ range (Port (Prob t)), ↑(F.across j) * if origin t b + y < Lo t b (Last (circ t b)) then 0 else window t b y * stored t R b (Last (circ t b)) (origin t b + y - Lo t b (Last (circ t b))) j
  simp [mul_sum, mul_left_comm]

lemma defect_eq (hz : Prob t < NZ) (hb : b < 8) (hv : v ≤ Last (circ t b)) : defect t R F b v = ⟪printSig F, resid t R b v⟫ := by
  have h := (fact5 H t ht b hb v (by omega)).2.1
  --> h : Need t b v + Span t b v ≤ NX
  rw [resid, need, ← adj_cut, ← need, inner_sub_right, inner_sub_right]
  --> ⊢ defect t R F b v = ⟪(need t b v) (printSig F), signal t R b v⟫ - ⟪(need t b v) (printSig F), if v = 0 then (inMap t b) (vec (size t) (supply t R b)) else 0⟫ - ⟪(need t b v) (printSig F), inflow (NE (circ t b)) (tail (circ t b)) (head (circ t b)) (halves (circ t b) (prof t b) b) (signal t R b) v⟫
  refine congrArg₂ (· - ·) (congrArg₂ (· - ·) ?_ ?_) ?_
  --> ⊢ ∑ y ∈ range (Len t b v), ↑(weight t R F b v (Lo t b v + y)) * row t R F b v y = …
  · simp +contextual only [signal, inner_sum, inner_spike', need_print (R := R) h, real_inner_smul_left, inner_vec,
      nth_vec, if_pos (mem_range.1 _), mul_ite_zero, sum_range_lt le_rfl, row_eq (terms_ok H ht hb hv) (wid_le H hz) hv]
  --> ⊢ (if v = 0 then ∑ y ∈ range (size t / Port (Prob t) + 1), intake t R F b y else 0) = …
  · split_ifs with h0
    --> h0 : v = 0  ⊢ … = ⟪(need t b v) (printSig F), …⟫
    · obtain ⟨p0, p1, -⟩ := fact0 H _ hz
      --> p0 : 0 < Port (Prob t);  p1 : Port (Prob t) ≤ DM
      rw [inMap, inner_emb, sum_congr (s₁ := range (size t)) rfl fun i hi => by
        --> i : ℕ;  hi : i ∈ range (size t)
        --> ⊢ window t b (i / Port (Prob t)) * nth (vec (size t) (supply t R b)) i * nth (↑((need t b v) (printSig F)) (↑(origin t b) + ↑(i / Port (Prob t)))) (i % Port (Prob t)) = ?m.148 i
        rw [← Nat.cast_add, need_print (R := R) h, nth_smul, nth_vec, nth_vec, if_pos (mem_range.1 hi), if_pos ((Nat.mod_lt i p0).trans_le p1)],
        sum_rows p0 _ fun y j i => window t b y * supply t R b i * (weight t R F b v (origin t b + y) * F.across j)]
      --> ⊢ … = ∑ y ∈ range (size t / Port (Prob t) + 1), ∑ j ∈ range (min (Port (Prob t)) (size t - Port (Prob t) * y)), window t b y * supply t R b (j + Port (Prob t) * y) * (↑(weight t R F b v (origin t b + y)) * ↑(F.across j))
      refine sum_congr rfl fun y _ => (ite_eq_right_iff.2 (by simp +contextual)).trans ?_
      --> y : ℕ;  x✝ : y ∈ range (size t / Port (Prob t) + 1)
      --> ⊢ window t b y * ↑(weight t R F b 0 (origin t b + y)) * (inlet t R F b y + if b = 1 then relay t R F 2 y + relay t R F 3 y - relay t R F 4 y - relay t R F 5 y - relay t R F 6 y - relay t R F 7 y else 0) = …
      simp (disch := omega) only [inlet_eq, relay_eq H ht, ← sum_add_distrib, ← sum_sub_distrib, ite_sum_zero, mul_sum, supply, h0]
      exact sum_congr rfl fun j _ => by split_ifs <;> ring
    --> h0 : ¬v = 0  ⊢ 0 = ⟪(need t b v) (printSig F), 0⟫
    · simp
  --> ⊢ (∑ e ∈ range (NE (circ t b)), ∑ k ∈ range 2, if b + k ≠ 1 ∧ head (circ t b) e k = v then arrow t R F b e (turn (circ t b) e k) (tail (circ t b) e k) v else 0) = …
  · simp only [inflow, inner_sum]
    --> ⊢ … = ∑ x ∈ range (NE (circ t b)), ∑ i ∈ range 2, ⟪(need t b v) (printSig F), if head (circ t b) x i = v then (halves (circ t b) (prof t b) b x i) (signal t R b (tail (circ t b) x i)) else 0⟫
    refine sum_congr rfl fun e he => sum_congr rfl fun k hk => ?_
    --> e : ℕ;  he : e ∈ range (NE (circ t b));  k : ℕ;  hk : k ∈ range 2
    --> ⊢ (if b + k ≠ 1 ∧ head (circ t b) e k = v then … else 0) = ⟪(need t b v) (printSig F), if head (circ t b) e k = v then (halves (circ t b) (prof t b) b e k) (signal t R b (tail (circ t b) e k)) else 0⟫
    rw [mem_range] at he hk
    --> he : e < NE (circ t b);  hk : k < 2
    by_cases h1 : b + k = 1
    --> h1 : b + k = 1
    · simp [halves, h1]
    --> h1 : ¬b + k = 1
    by_cases h2 : head (circ t b) e k = v <;> simp [halves, h1, h2]
    --> h2 : head (circ t b) e k = v
    --> ⊢ … = ⟪(need t b v) (printSig F), (edge (circ t b) (prof t b) e (turn (circ t b) e k)) …⟫
    exact arrow_eq H ht hz hb h (by have := ordered H ht hb e he k hk; omega) (one_ne_zero.ite_eq_left_iff.1 (edge_ok H ht hb he hk h1)).1

lemma norm_edge_le (hb : b < 8) (he : e < NE (circ t b)) (hk : k < 2) (h : b + k ≠ 1) (g : Sig DM) :
    ‖need t b (head (circ t b) e k) (edge (circ t b) (prof t b) e (turn (circ t b) e k) g)‖ ≤
      (∑ r ∈ range (Taps (circ t b) e), Cmax t b e r * gain (Mat (circ t b) e r)) * ‖need t b (tail (circ t b) e k) g‖ := by
  obtain ⟨-, h1, h2⟩ := one_ne_zero.ite_eq_left_iff.1 (edge_ok H ht hb he hk h)
  --> h1 : Taps (circ t b) e ≤ Need t b (head (circ t b) e k)
  --> h2 : ∀ r < Taps (circ t b) e, NZ ≤ circ t b ∧ Idle (circ t b) e r = 1 ∨ ∀ y < Span t b (head (circ t b) e k), tapok t b e (turn (circ t b) e k) (tail (circ t b) e k) (Need t b (head (circ t b) e k) + y) r = 1
  have h0 := (fact4 H t ht b hb e he).2.2.1
  --> h0 : ∀ r < Taps (circ t b) e, 0 ≤ Cmax t b e r
  have ho : turn (circ t b) e k < 2 := turn_lt hk
  generalize turn (circ t b) e k = o, head (circ t b) e k = v, tail (circ t b) e k = s at *
  --> o v s : ℕ;  h1 : Taps (circ t b) e ≤ Need t b v
  --> h2 : ∀ r < Taps (circ t b) e, … ∨ ∀ y < Span t b v, tapok t b e o s (Need t b v + y) r = 1
  --> ho : o < 2  ⊢ ‖(need t b v) ((edge (circ t b) (prof t b) e o) g)‖ ≤ … * ‖(need t b s) g‖
  rw [edge, _root_.sum_apply, map_sum, sum_mul]
  --> ⊢ ‖∑ x ∈ range (Taps (circ t b) e), (need t b v) ((tap (cf (circ t b) (prof t b) e x) x o (matrix (Mat (circ t b) e x) o)) g)‖ ≤ ∑ i ∈ range (Taps (circ t b) e), Cmax t b e i * gain (Mat (circ t b) e i) * ‖(need t b s) g‖
  refine norm_sum_le_of_le _ fun r hr => ?_
  --> r : ℕ;  hr : r ∈ range (Taps (circ t b) e)
  --> ⊢ ‖(need t b v) ((tap (cf (circ t b) (prof t b) e r) r o (matrix (Mat (circ t b) e r) o)) g)‖ ≤ Cmax t b e r * gain (Mat (circ t b) e r) * ‖(need t b s) g‖
  have := h0 r (mem_range.1 hr)
  --> this : 0 ≤ Cmax t b e r
  have := @gain_nonneg (Mat (circ t b) e r)
  --> this : 0 ≤ gain (Mat (circ t b) e r)
  refine Sig.norm_le (r - 2 * o * r) (by positivity) fun x => ?_
  --> x : ℤ  ⊢ ‖↑((need t b v) …) x‖ ≤ … * ‖↑((need t b s) g) (x + (↑r - 2 * ↑o * ↑r))‖
  rw [need, cut_val]
  --> ⊢ ‖if ↑(Need t b v) ≤ x ∧ x < ↑(Need t b v) + ↑(Span t b v) then ↑… x else 0‖ ≤ …
  split_ifs with hx
  swap; rw [norm_zero]; /-> hx : ¬(↑(Need t b v) ≤ x ∧ x < ↑(Need t b v) + ↑(Span t b v))  ⊢ 0 ≤ Cmax t b e r * gain (Mat (circ t b) e r) * ‖↑((need t b s) g) (x + (↑r - 2 * ↑o * ↑r))‖ -/ positivity
  --> hx : ↑(Need t b v) ≤ x ∧ x < ↑(Need t b v) + ↑(Span t b v)
  --> ⊢ ‖↑((tap (cf (circ t b) (prof t b) e r) r o (matrix (Mat (circ t b) e r) o)) g) x‖ ≤ Cmax t b e r * gain (Mat (circ t b) e r) * ‖↑((need t b s) g) (x + (↑r - 2 * ↑o * ↑r))‖
  rw [mem_range] at hr
  --> hr : r < Taps (circ t b) e
  obtain h2 | h2 := h2 r hr
  --> h2 : NZ ≤ circ t b ∧ Idle (circ t b) e r = 1
  · rw [tap_val, cf_apply, idle_zero h2, zero_smul, norm_zero]; /-> ⊢ 0 ≤ Cmax t b e r * gain (Mat (circ t b) e r) * ‖↑((need t b s) g) (x + (↑r - 2 * ↑o * ↑r))‖ -/ positivity
  --> h2 : ∀ y < Span t b v, tapok t b e o s (Need t b v + y) r = 1
  have h3 := one_ne_zero.ite_eq_left_iff.1 (h2 (x - Need t b v).toNat (by omega))
  --> h3 : coef (circ t b) (prof t b) e (Need t b v + (x - ↑(Need t b v)).toNat - o * r) r = 0 ∨ needed t b s (Need t b v + (x - ↑(Need t b v)).toNat + r - 2 * o * r) = 1 ∧ |coef (circ t b) (prof t b) e (Need t b v + (x - ↑(Need t b v)).toNat - o * r) r| ≤ Cmax t b e r
  rw [show _ - o * r = (x - o * r).toNat by interval_cases o <;> omega, needed, one_ne_zero.ite_eq_left_iff] at h3
  --> h3 : coef (circ t b) (prof t b) e (x - ↑o * ↑r).toNat r = 0 ∨ (Need t b s ≤ … - 2 * o * r ∧ … + r - 2 * o * r < Need t b s + Span t b s) ∧ |coef (circ t b) (prof t b) e (x - ↑o * ↑r).toNat r| ≤ Cmax t b e r
  rw [tap_val, cf_apply]
  --> ⊢ ‖coef (circ t b) (prof t b) e (x - ↑o * ↑r).toNat r • (matrix (Mat (circ t b) e r) o) (↑g (x + (↑r - 2 * ↑o * ↑r)))‖ ≤ …
  rcases h3 with h3 | h3
  --> h3 : coef (circ t b) (prof t b) e (x - ↑o * ↑r).toNat r = 0
  · rw [h3, zero_smul, norm_zero]; positivity
  --> h3 : (Need t b s ≤ Need t b v + (x - ↑(Need t b v)).toNat + r - 2 * o * r ∧ Need t b v + (x - ↑(Need t b v)).toNat + r - 2 * o * r < Need t b s + Span t b s) ∧ |coef (circ t b) (prof t b) e (x - ↑o * ↑r).toNat r| ≤ Cmax t b e r
  · grw [need, cut_val, if_pos (by interval_cases o <;> omega), norm_smul, norm_matrix_le ho, Real.norm_eq_abs, h3.2, mul_assoc (Cmax ..)]

lemma adj_pre : Adj (block t 1) (block t 0) := fun _ _ =>
  ((adj_emb _).symm _ _).trans ((adj_circuit (b' := 0) (ordered H ht (by omega)) (.inl rfl) _ _).trans (adj_emb _ _ _))

lemma adj_Psi : Adj (Psi t) (Psi t) := fun x y => by
  --> ⊢ ⟪(Psi t) x, y⟫ = ⟪x, (Psi t) y⟫
  have h b (hb : 2 ≤ b ∧ b < 8) x y : ⟪block t b x, y⟫ = ⟪x, block t b y⟫ :=
    ((adj_emb _).symm _ _).trans ((adj_circuit (b' := b) (ordered H ht hb.2) (by omega) _ _).trans (adj_emb _ _ _))
  simp only [Psi, ContinuousLinearMap.comp_apply]
  --> ⊢ ⟪(block t 1) ((Phi t) ((block t 0) x)), y⟫ = ⟪x, (block t 1) ((Phi t) ((block t 0) y))⟫
  rw [adj_pre H ht, ← (adj_pre H ht).symm]
  --> ⊢ ⟪(Phi t) ((block t 0) x), (block t 0) y⟫ = ⟪(block t 0) x, (Phi t) ((block t 0) y)⟫
  simp [Phi, rest, inner_add_left, inner_add_right, inner_sub_left, inner_sub_right, inner_smul_left, inner_smul_right,
    inner_sum, sum_inner, h]
  --> ⊢ ∑ x_1 ∈ range (extra t), (nth ((block t 0) x) (core t + x_1) * ⟪vec (size t) (border t x_1), (block t 0) y⟫ + ⟪vec (size t) (border t x_1), (block t 0) x⟫ * nth ((block t 0) y) (core t + x_1)) = ∑ x_1 ∈ range (extra t), (nth ((block t 0) y) (core t + x_1) * ⟪(block t 0) x, vec (size t) (border t x_1)⟫ + ⟪vec (size t) (border t x_1), (block t 0) y⟫ * nth ((block t 0) x) (core t + x_1))
  simp only [real_inner_comm, mul_comm, add_comm]

variable (hz : Prob t < NZ)
include hz

lemma block_err (hb : b < 8) (h : Within t R θ) {x : Vec (size t)}
    (hx : ‖vec _ (supply t R b) - x‖ ≤ inerr t b * θ) : ‖vec _ (output t R b) - block t b x‖ ≤ outerr t b * θ := by
  obtain ⟨p0, p1, -⟩ := fact0 H _ hz
  --> p0 : 0 < Port (Prob t);  p1 : Port (Prob t) ≤ DM
  have h1 f : outMap t b f = outMap t b (need t b (Last (circ t b)) f) := by
    ext i hi
    --> i : ℕ;  hi : i < size t
    --> ⊢ nth ((outMap t b) f) i = nth ((outMap t b) ((need t b (Last (circ t b))) f)) i
    have := fact6 H t ht b hb _ (Nat.lt_succ_of_le (Nat.div_le_div_right hi.le))
    --> this : needed t b (Last (circ t b)) (origin t b + i / Port (Prob t)) = 1 ∨ window t b (i / Port (Prob t)) = 0
    simp only [outMap, nth_embT _ _ hi, need, cut_val]
    --> ⊢ window t b (i / Port (Prob t)) * nth (↑f (↑(origin t b) + ↑(i / Port (Prob t)))) (i % Port (Prob t)) = window t b (i / Port (Prob t)) * nth (if ↑(Need t b (Last (circ t b))) ≤ ↑(origin t b) + ↑(i / Port (Prob t)) ∧ ↑(origin t b) + ↑(i / Port (Prob t)) < ↑(Need t b (Last (circ t b))) + ↑(Span t b (Last (circ t b))) then ↑f (↑(origin t b) + ↑(i / Port (Prob t))) else 0) (i % Port (Prob t))
    grind [needed]
  grw [output_eq H ht hz hb, block, ContinuousLinearMap.comp_apply, ← map_sub, h1, outMap, norm_embT_le _ _ p0 p1 abs_window_le]
  --> ⊢ ‖(need t b (Last (circ t b))) (signal t R b (Last (circ t b)) - (circuit (circ t b) (prof t b) b ∘SL inMap t b) x)‖ ≤ outerr t b * θ
  refine wire_err (ordered H ht hb) (need t b) (fun e k => if b + k ≠ 1 then
    (∑ r ∈ range (Taps (circ t b) e), Cmax t b e r * gain (Mat (circ t b) e r)) * Err t b (tail (circ t b) e k) * θ else 0)
    (Err t b · * θ) (fun e he k hk g hg => ?_) (fun v hv => ?_) le_rfl
  --> e : ℕ;  he : e < NE (circ t b);  k : ℕ;  hk : k < 2;  g : Sig DM
  --> hg : ‖(need t b (tail (circ t b) e k)) g‖ ≤ Err t b (tail (circ t b) e k) * θ
  --> ⊢ ‖(need t b (head (circ t b) e k)) ((halves (circ t b) (prof t b) b e k) g)‖ ≤ if b + k ≠ 1 then (∑ r ∈ range (Taps (circ t b) e), Cmax t b e r * gain (Mat (circ t b) e r)) * Err t b (tail (circ t b) e k) * θ else 0
  · by_cases h1 : b + k = 1 <;> simp [halves, h1]
    --> h1 : ¬b + k = 1
    --> ⊢ ‖(need t b (head (circ t b) e k)) ((edge (circ t b) (prof t b) e (turn (circ t b) e k)) g)‖ ≤ …
    rw [mul_assoc]
    --> ⊢ … ≤ … * (Err t b (tail (circ t b) e k) * θ)
    exact (norm_edge_le H ht hb he hk h1 g).trans (mul_le_mul_of_nonneg_left hg
      (sum_nonneg fun r hr => mul_nonneg ((fact4 H t ht b hb e he).2.2.1 r (mem_range.1 hr)) gain_nonneg))
  --> v : ℕ;  hv : v ≤ Last (circ t b)
  --> ⊢ ‖(need t b v) ((signal t R b v - if v = 0 then ↑(inMap t b) x else 0) - inflow (NE (circ t b)) (tail (circ t b)) (head (circ t b)) (halves (circ t b) (prof t b) b) (signal t R b) v)‖ ≤ Err t b v * θ - ∑ e ∈ range (NE (circ t b)), ∑ k ∈ range 2, if head (circ t b) e k = v then if b + k ≠ 1 then (∑ r ∈ range (Taps (circ t b) e), Cmax t b e r * gain (Mat (circ t b) e r)) * Err t b (tail (circ t b) e k) * θ else 0 else 0
  · have h2 : ‖need t b v (if v = 0 then inMap t b (vec _ (supply t R b) - x) else 0)‖ ≤ if v = 0 then inerr t b * θ else 0 := by
      grw [need, norm_cut_le]
      --> ⊢ ‖if v = 0 then (inMap t b) (vec (size t) (supply t R b) - x) else 0‖ ≤ if v = 0 then inerr t b * θ else 0
      split_ifs
      --> h✝ : v = 0  ⊢ ‖(inMap t b) (vec (size t) (supply t R b) - x)‖ ≤ inerr t b * θ
      exacts [(norm_emb_le _ p0 p1 abs_window_le _).trans hx, by simp]
    --> h2 : ‖(need t b v) (if v = 0 then (inMap t b) (vec (size t) (supply t R b) - x) else 0)‖ ≤ if v = 0 then inerr t b * θ else 0
    convert norm_add_le_of_le (h b hb v hv) h2 using 1
    --> ⊢ … = ‖resid t R b v + (need t b v) (if v = 0 then (inMap t b) (vec (size t) (supply t R b) - x) else 0)‖
    · rw [resid, ← map_add]; congr 2; split_ifs <;> simp; /-> h✝ : v = 0  ⊢ signal t R b v - (inMap t b) x - … = signal t R b v - (inMap t b) (vec (size t) (supply t R b)) - inflow (NE (circ t b)) (tail (circ t b)) (head (circ t b)) (halves (circ t b) (prof t b) b) (signal t R b) v + ((inMap t b) (vec (size t) (supply t R b)) - (inMap t b) x) -/ abel
    --> ⊢ (Err t b v * θ - …) = slack t b v * θ + if v = 0 then inerr t b * θ else 0
    · simp only [slack, ← ite_and, and_comm, sub_mul, sum_mul, ite_zero_mul]; ring

lemma pre_err (h : Within t R θ) (hb : b < 2) : ‖vec _ (output t R b) - block t b (vec _ (supply t R b))‖ ≤ outerr t b * θ :=
  block_err H ht hz (by omega) h (by simp [inerr, hb])

lemma psi_err (h : Within t R θ) : ‖vec _ (output t R 0) - block t 0 (vec _ (source t R))‖ ≤ outerr t 0 * θ :=
  (show supply t R 0 = source t R from funext fun _ => add_zero _) ▸ pre_err H ht hz h two_pos

theorem close (h : Within t R θ) (hG : ∀ x, ‖block t 1 x‖ ≤ Gain t * ‖x‖) : ‖vec _ (fun i => output t R 1 i - target t R i) -
    (Psi t (vec _ (source t R)) - vec _ (target t R))‖ ≤ (outerr t 1 + Gain t * miderr t) * θ := by
  have h0 := psi_err H ht hz h
  --> h0 : ‖vec (size t) (output t R 0) - (block t 0) (vec (size t) (source t R))‖ ≤ outerr t 0 * θ
  have h2 b (hb : b < 6) := block_err (b := b + 2) H ht hz (by omega) h
    ((show output t R 0 = supply t R (b + 2) from funext fun _ => (add_zero _).symm) ▸ h0)
  --> h2 : ∀ b < 6, ‖vec (size t) (output t R (b + 2)) - (block t (b + 2)) ((block t 0) (vec (size t) (source t R)))‖ ≤ outerr t (b + 2) * θ
  have h1 : ‖vec _ (supply t R 1) - Phi t (block t 0 (vec _ (source t R)))‖ ≤ miderr t * θ := by
    generalize block t 0 _ = x at h0 h2
    --> x : Vec (size t);  h0 : ‖vec (size t) (output t R 0) - x‖ ≤ outerr t 0 * θ
    --> h2 : ∀ b < 6, ‖vec (size t) (output t R (b + 2)) - (block t (b + 2)) x‖ ≤ outerr t (b + 2) * θ
    --> ⊢ ‖vec (size t) (supply t R 1) - (Phi t) x‖ ≤ miderr t * θ
    have h3 := (norm_rest_le _).trans (mul_le_mul_of_nonneg_right h0 (by positivity))
    --> h3 : ‖(rest t) (vec (size t) (output t R 0) - x)‖ ≤ outerr t 0 * θ * (|eps t| + 2 * ∑ a ∈ range (extra t), √(∑ i ∈ range (size t), border t a i ^ 2))
    convert norm_add_le_of_le (norm_sub_le_of_le (norm_sub_le_of_le (norm_sub_le_of_le (norm_sub_le_of_le
      (norm_add_le_of_le (h2 0 (by omega)) (h2 1 (by omega))) (h2 2 (by omega))) (h2 3 (by omega))) (h2 4 (by omega)))
      (h2 5 (by omega))) h3 using 1
    --> ⊢ … = ‖vec (size t) (output t R (0 + 2)) - (block t (0 + 2)) x + (vec (size t) (output t R (1 + 2)) - (block t (1 + 2)) x) - (vec (size t) (output t R (2 + 2)) - (block t (2 + 2)) x) - (vec (size t) (output t R (3 + 2)) - (block t (3 + 2)) x) - (vec (size t) (output t R (4 + 2)) - (block t (4 + 2)) x) - (vec (size t) (output t R (5 + 2)) - (block t (5 + 2)) x) + (rest t) (vec (size t) (output t R 0) - x)‖
    · congr 1
      ext i hi
      --> i : ℕ;  hi : i < size t  ⊢ nth (vec (size t) (supply t R 1) - (Phi t) x) i = nth (… + …) i
      have e a (h : a ∈ range (extra t)) : core t + a < size t := by grind [size]
      simp only [Phi, map_sub, add_apply, sub_apply]
      --> ⊢ nth (vec (size t) (supply t R 1) - ((block t 2) x + (block t 3) x - (block t 4) x - (block t 5) x - (block t 6) x - (block t 7) x + (rest t) x)) i = nth (… + ((rest t) (vec (size t) (output t R 0)) - (rest t) x)) i
      generalize rest t x = y
      --> y : Vec (size t)  ⊢ nth (vec (size t) (supply t R 1) - (… + y)) i = nth (… + (… - y)) i
      simp +contextual [hi, supply, feed, fringe, rest, e, psi, inner_vec, sum_range_lt]
      ring
    --> ⊢ miderr t * θ = outerr t (0 + 2) * θ + outerr t (1 + 2) * θ + outerr t (2 + 2) * θ + outerr t (3 + 2) * θ + outerr t (4 + 2) * θ + outerr t (5 + 2) * θ + outerr t 0 * θ * (|eps t| + 2 * ∑ a ∈ range (extra t), √(∑ i ∈ range (size t), border t a i ^ 2))
    · unfold miderr; /-> ⊢ (outerr t 2 + outerr t 3 + outerr t 4 + outerr t 5 + outerr t 6 + outerr t 7 + outerr t 0 * …) * θ = outerr t (0 + 2) * θ + outerr t (1 + 2) * θ + outerr t (2 + 2) * θ + outerr t (3 + 2) * θ + outerr t (4 + 2) * θ + outerr t (5 + 2) * θ + outerr t 0 * θ * (|eps t| + 2 * ∑ a ∈ range (extra t), √(∑ i ∈ range (size t), border t a i ^ 2)) -/ ring
  --> h1 : ‖vec (size t) (supply t R 1) - (Phi t) ((block t 0) (vec (size t) (source t R)))‖ ≤ miderr t * θ
  obtain ⟨-, -, -, -, -, -, -, _, -⟩ := fact7 H t ht
  --> left✝ : 0 < Gain t
  grw [add_mul, mul_assoc, ← h1, ← hG, ← pre_err H ht hz h one_lt_two, map_sub, ← norm_sub_le_norm_sub_add_norm_sub]
  --> ⊢ … ≤ ‖vec (size t) (output t R 1) - (block t 1) ((Phi t) ((block t 0) (vec (size t) (source t R))))‖
  exact (congrArg _ (by ext i hi; simp [hi, Psi])).le

lemma miss_pos : 0 < miss t := by unfold miss; /-> ⊢ 0 < 2 / ↑FB + (8 / 9) ^ LG t -/ positivity

lemma within_of_odds (hδ : 0 < δ) (hp : miss t + δ < odds t R) : Within t R δ⁻¹ := fun b hb v hv => by
  --> ⊢ ‖resid t R b v‖ ≤ slack t b v * δ⁻¹
  obtain ⟨hF, hL, -⟩ := fact7 H t ht
  --> hF : 0 < FB;  hL : 0 < LG t
  by_contra! h
  --> h : slack t b v * δ⁻¹ < ‖resid t R b v‖  ⊢ False
  obtain ⟨h0, hN, -⟩ := fact5 H t ht b hb v (by omega)
  --> h0 : 0 < slack t b v;  hN : Need t b v + Span t b v ≤ NX
  replace h0 := mul_pos h0 (inv_pos.2 hδ)
  --> h0 : 0 < slack t b v * δ⁻¹
  have e : ‖resid t R b v‖ ^ 2 = ∑ i ∈ range (Span t b v) ×ˢ range DM, nth (resid t R b v (Need t b v + i.1 : ℕ)) i.2 ^ 2 := by
    rw [← real_inner_self_eq_norm_sq, Sig.inner_eq_sum (Need t b v) (Span t b v) fun x hx => by
      --> x : ℤ;  hx : x < ↑(Need t b v) ∨ ↑(Need t b v) + ↑(Span t b v) ≤ x
      --> ⊢ ⟪↑(resid t R b v) x, ↑(resid t R b v) x⟫ = 0
      rw [resid, need, cut_val, if_neg (by omega), inner_zero_left]]
    --> ⊢ ∑ y ∈ range (Span t b v), ⟪↑(resid t R b v) (↑(Need t b v) + ↑y), ↑(resid t R b v) (↑(Need t b v) + ↑y)⟫ = …
    simp [norm_sq_nth, sum_product]
  replace h := (pow_lt_pow_left₀ h h0.le two_ne_zero).trans_eq e
  --> h : (slack t b v * δ⁻¹) ^ 2 < ∑ i ∈ range (Span t b v) ×ˢ range DM, nth (↑(resid t R b v) ↑(Need t b v + i.1)) i.2 ^ 2
  obtain ⟨i, hi, hm⟩ := exists_max_image _ (fun i : ℕ × ℕ => nth (resid t R b v (Need t b v + i.1 : ℕ)) i.2 ^ 2)
    (nonempty_of_sum_ne_zero ((sq_nonneg _).trans_lt h).ne')
  --> i : ℕ × ℕ;  hi : i ∈ range (Span t b v) ×ˢ range DM
  --> hm : ∀ x' ∈ range (Span t b v) ×ˢ range DM, nth (↑(resid t R b v) ↑(Need t b v + x'.1)) x'.2 ^ 2 ≤ nth (↑(resid t R b v) ↑(Need t b v + i.1)) i.2 ^ 2
  grw [sum_le_card_nsmul _ _ _ hm, nsmul_eq_mul, ← Real.lt_sqrt h0.le, Real.sqrt_mul' _ (sq_nonneg _), Real.sqrt_sq_eq_abs,
    card_product, card_range, card_range, Nat.cast_mul] at h
  --> h : slack t b v * δ⁻¹ < √(↑(Span t b v) * ↑DM) * |nth (↑(resid t R b v) ↑(Need t b v + i.1)) i.2|
  simp only [mem_product, mem_range] at hi
  --> hi : i.1 < Span t b v ∧ i.2 < DM
  refine hp.not_ge ((avg_mono fun u => avg_mono fun a => ind_mono fun ha => ?_).trans
    ((print_le (x := Need t b v + i.1) (T := FB ^ 2 / (4 * logs t) * δ) hF (LG t) (by unfold logs; positivity) (fun x => nth (resid t R b v x))
      (by omega) hi.2 (pos_of_mul_pos_right (h0.trans h) (by positivity))).trans_eq (by unfold miss logs; push_cast; /-> ⊢ 2 / ↑FB + (8 / 9) ^ LG t + ↑(LG t) / 2 * (↑FB ^ 2 / (4 * (↑(LG t) / 8)) * δ) / ↑FB / ↑FB = 2 / ↑FB + (8 / 9) ^ LG t + δ -/ field)))
  --> u a : ℕ → ℕ;  ha : honest t R { across := u, along := a } = 1 ∧ small t R = 1
  --> ⊢ |∑ x ∈ range NX, ↑(a x) * ∑ j ∈ range DM, ↑(u j) * nth (↑(resid t R b v) ↑x) j| ≤ ↑FB ^ 2 / (4 * logs t) * δ * |nth (↑(resid t R b v) ↑(Need t b v + i.1)) i.2|
  have h1 := (one_ne_zero.ite_eq_left_iff.1 ha.1 b hb v (by omega)).trans
    (mul_le_mul_of_nonneg_left ((mul_inv_le_iff₀' hδ).1 h.le) (by unfold logs; /-> ⊢ 0 ≤ ↑FB ^ 2 / (4 * (↑(LG t) / 8)) -/ positivity))
  --> h1 : |defect t R { across := u, along := a } b v| * √↑(Span t b v * DM) ≤ ↑FB ^ 2 / (4 * logs t) * (δ * (√(↑(Span t b v) * ↑DM) * |nth (↑(resid t R b v) ↑(Need t b v + i.1)) i.2|))
  rw [← mul_assoc, Nat.cast_mul, mul_left_comm, mul_comm, mul_le_mul_iff_right₀ (pos_of_mul_pos_left (h0.trans h) (abs_nonneg _))] at h1
  --> h1 : … ≤ ↑FB ^ 2 / (4 * logs t) * δ * …
  simpa [defect_eq H ht hz hb hv, printSig, sum_inner, inner_smul_left, inner_vec] using h1

lemma odds_le : 0 ≤ odds t R ∧ odds t R ≤ 1 :=
  ⟨by unfold odds avg ind; positivity, avg_le (fact7 H t ht).1 fun _ => avg_le (fact7 H t ht).1 fun _ => ind_le_one⟩

lemma exists_odds (h : δ ^ prints t ≤ risk t) : ∃ R, δ < odds t R := by
  by_contra! hR
  --> hR : ∀ (R : Run), odds t R ≤ δ  ⊢ False
  exact (risk_lt H ht).not_ge (avg_le SB.two_pow_pos fun s => avg_le SB.two_pow_pos fun c =>
    (pow_le_pow_left₀ (odds_le H ht hz).1 (hR _) _).trans h)

theorem probe_sound (h : Iter t = 0) (hG : ∀ x, ‖block t 1 x‖ ≤ Gain t * ‖x‖) :
    ‖Psi t (vec _ (null (Prob t) (Which t))) - vec _ (answer (Prob t) (Which t))‖ ≤ Tol t := by
  obtain ⟨-, -, -, -, -, -, hT, -⟩ := fact7 H t ht
  --> hT : 0 < Tol t
  obtain ⟨R, hR⟩ := exists_odds H ht hz (if_pos h).ge
  --> R : Run;  hR : miss t + 1 / 32768 < odds t R
  have h1 := (one_ne_zero.ite_eq_left_iff.1 (small_of_odds (hR.trans' (by unfold miss; positivity)))).1
  --> h1 : ((fun o => √(∑ i ∈ range (size t), (if o = 0 then output t R 1 i - target t R i else if o = 1 then iterate t R (Iter t) i else psi t R i) ^ 2)) 0 + doubt t * |outerr t 1 + Gain t * miderr t|) / Tol t ≤ 1
  have h2 := close H ht hz (within_of_odds H ht hz (by positivity) hR) hG
  --> h2 : ‖(vec (size t) fun i => output t R 1 i - target t R i) - ((Psi t) (vec (size t) (source t R)) - vec (size t) (target t R))‖ ≤ (outerr t 1 + Gain t * miderr t) * (1 / 32768)⁻¹
  unfold source target at h2
  --> h2 : ‖(vec (size t) fun i => output t R 1 i - if Iter t = 0 then answer (Prob t) (Which t) i else blend t R 1 i) - ((Psi t) (vec (size t) fun i => if Iter t = 0 then null (Prob t) (Which t) i else blend t R 0 i) - vec (size t) fun i => if Iter t = 0 then answer (Prob t) (Which t) i else blend t R 1 i)‖ ≤ …
  simp [← norm_vec, div_le_one hT, doubt, target, h] at h1 h2
  --> h1 : ‖vec (size t) fun i => output t R 1 i - answer (Prob t) (Which t) i‖ + 32768 * |outerr t 1 + Gain t * miderr t| ≤ Tol t
  --> h2 : ‖(vec (size t) fun i => output t R 1 i - answer (Prob t) (Which t) i) - ((Psi t) (vec (size t) fun i => null (Prob t) (Which t) i) - vec (size t) fun i => answer (Prob t) (Which t) i)‖ ≤ (outerr t 1 + Gain t * miderr t) * 32768
  grw [← h1, ← le_abs_self, mul_comm, ← h2, ← norm_le_insert]

/-- No linear functional `v` is forced to be small on the starting vector by the checks. -/
lemma no_witness (h : Iter t ≠ 0) {v : Vec (size t)} (hv : ‖v‖ = 1) {T E g η : ℝ} (hη : 0 ≤ η) (hg : 0 ≤ g)
    (hT : η + logs t * density * g * T ≤ Final t + logs t * density * drift t * Tol t) (e : (ℕ → ℝ) → ℕ → ℝ) (x : Run → Vec (size t))
    (hx : ∀ R, small t R = 1 → ‖x R‖ + doubt t * |E| ≤ T)
    (he : ∀ R θ, small t R = 1 → Within t R θ → |∑ k ∈ range (Iter t), mix t R k * e (shadow t R v) k| ≤ ‖x R‖ + E * θ ∧
      |shadow t R v 0| ≤ η + g * √(∑ k ∈ range (Iter t), (Wgt t k * e (shadow t R v) k) ^ 2)) : False := by
  obtain ⟨-, -, s0, s1, hU, hF, hT', -⟩ := fact7 H t ht
  --> s0 : 20 ≤ SB;  s1 : SB ≤ 60;  hU : 0 < Numerics.Unit t 0;  hF : 0 < Final t;  hT' : 0 < Tol t
  have m0 := miss_pos H ht hz
  --> m0 : 0 < miss t
  have m1 : 0 < prints t := by unfold prints; /-> ⊢ 0 < if Runs t = 1 then 2 else 1 -/ positivity
  obtain ⟨R, hR⟩ := exists_odds (δ := 0) H ht hz (by rw [zero_pow m1.ne']; unfold risk logs density drift; /-> ⊢ 0 ≤ if Iter t = 0 then (miss t + 1 / 32768) ^ prints t else miss t ^ prints t + 2 * (8 / 9) ^ LG t + 1.09 / 2 ^ SB * ((Final t + ↑(LG t) / 8 * (1.09 / 2 ^ SB) * √(∑ k ∈ range (Iter t), ((1 + Drift t (k + 1)) / Wgt t k) ^ 2) * Tol t) / Numerics.Unit t 0 + 2097152) -/ positivity)
  --> R : Run;  hR : 0 < odds t R
  refine (risk_lt H ht).not_ge ((iter_le (v := (Numerics.Unit t 0 * nth v ·)) (b := miss t ^ prints t) (y := Bias t 0) (E := prints t * |E|)
    (by simp [mul_pow, ← mul_sum, ← norm_sq_nth, hv]) s0 s1 hU (by positivity) hη hg
    (sub_nonneg.2 (le_of_add_le_of_nonneg_right (hx R (small_of_odds hR)) (norm_nonneg _))) (by positivity) (LG t)
    (fun _ _ => pow_le_one₀ (odds_le H ht hz).1 (odds_le H ht hz).2) (fun s k => Wgt t k * e (shadow t (answers t s 0) v) k) fun δ hδ s c hp => ?_).trans ?_)
  --> δ : ℝ;  hδ : δ > 0;  s c : ℕ → ℕ;  hp : miss t ^ prints t + δ < odds t (answers t s c) ^ prints t
  --> ⊢ |dice (Iter t) (↑(Bias t 0)) c fun k => Wgt t k * e (shadow t (answers t s 0) v) k| ≤ T - doubt t * |E| + ↑(prints t) * |E| / δ ∧ |dice (size t) (↑(Bias t 0)) s fun x => Numerics.Unit t 0 * nth v x| ≤ η + g * √(∑ k ∈ range (Iter t), (Wgt t k * e (shadow t (answers t s 0) v) k) ^ 2)
  · replace hp : miss t + δ / prints t < odds t (answers t s c) := by
      obtain ⟨p0, p1⟩ := odds_le (R := answers t s c) H ht hz
      --> p0 : 0 ≤ odds t (answers t s c);  p1 : odds t (answers t s c) ≤ 1
      have := lt_of_pow_lt_pow_left₀ _ p0 (lt_of_add_lt_of_nonneg_left hp hδ.le)
      --> this : miss t < odds t (answers t s c)
      unfold prints at hp ⊢
      --> hp : (miss t ^ if Runs t = 1 then 2 else 1) + δ < odds t (answers t s c) ^ if Runs t = 1 then 2 else 1
      --> ⊢ miss t + δ / ↑(if Runs t = 1 then 2 else 1) < odds t (answers t s c)
      split_ifs at hp ⊢ <;> push_cast <;> nlinarith only [hp, p1, this]
    obtain ⟨h1, h2⟩ := he _ _ (small_of_odds (hp.trans' (by positivity))) (within_of_odds H ht hz (by positivity) hp)
    --> h1 : |∑ k ∈ range (Iter t), mix t (answers t s c) k * e (shadow t (answers t s c) v) k| ≤ ‖x (answers t s c)‖ + E * (δ / ↑(prints t))⁻¹
    --> h2 : |shadow t (answers t s c) v 0| ≤ η + g * √(∑ k ∈ range (Iter t), (Wgt t k * e (shadow t (answers t s c) v) k) ^ 2)
    rw [shadow, real_inner_comm, inner_vec] at h2
    --> h2 : |∑ i ∈ range (size t), iterate t (answers t s c) 0 i * nth v i| ≤ …
    grw [le_abs_self E, le_sub_iff_add_le.2 (hx _ (small_of_odds (hp.trans' (by positivity))))] at h1
    --> h1 : … ≤ T - doubt t * |E| + |E| * (δ / ↑(prints t))⁻¹
    rw [show shadow t (answers t s 0) = shadow t (answers t s c) from rfl]
    --> ⊢ |dice (Iter t) (↑(Bias t 0)) c fun k => Wgt t k * e (shadow t (answers t s c) v) k| ≤ … ∧ … ≤ η + g * √(∑ k ∈ range (Iter t), (Wgt t k * e (shadow t (answers t s c) v) k) ^ 2)
    exact ⟨le_of_eq_of_le (congrArg abs (sum_congr rfl fun _ _ => (mul_assoc ..).symm)) (h1.trans_eq (by field)),
      le_of_eq_of_le (congrArg abs (sum_congr rfl fun _ _ => by rw [mul_left_comm, ← mul_assoc]; rfl)) h2⟩
  --> ⊢ miss t ^ prints t + 2 * (8 / 9) ^ LG t + 1.09 / 2 ^ SB * ((η + ↑(LG t) / 8 * (1.09 / 2 ^ SB) * g * (T - doubt t * |E| + ↑(LG t) / 8 * (↑(prints t) * |E|))) / Numerics.Unit t 0 + 2097152) ≤ risk t
  · grw [risk, if_neg h, ← hT]
    --> ⊢ … ≤ miss t ^ prints t + 2 * (8 / 9) ^ LG t + density * ((η + logs t * density * g * T) / Numerics.Unit t 0 + 2097152)
    · unfold density doubt logs; rw [if_neg h]; push_cast; /-> ⊢ … + 1.09 / 2 ^ SB * ((η + ↑(LG t) / 8 * (1.09 / 2 ^ SB) * g * (T - ↑(LG t) / 8 * ↑(prints t) * |E| + ↑(LG t) / 8 * (↑(prints t) * |E|))) / Numerics.Unit t 0 + 2097152) ≤ … + 1.09 / 2 ^ SB * ((η + ↑(LG t) / 8 * (1.09 / 2 ^ SB) * g * T) / Numerics.Unit t 0 + 2097152) -/ exact le_of_eq (by ring)
    --> ⊢ 0 ≤ density
    · unfold density; /-> ⊢ 0 ≤ 1.09 / 2 ^ SB -/ positivity

theorem test_sound (h : Iter t ≠ 0) : ∀ x, 0 ≤ ⟪Phi t x, x⟫ := by
  obtain ⟨-, hL, -, -, -, hF, hT, g0, -, -, hp⟩ := fact7 H t ht
  --> hL : 0 < LG t;  hF : 0 < Final t;  hT : 0 < Tol t;  g0 : 0 < Gain t
  --> hp : ∀ k < Iter t, 0 < Rate t k ∧ 0 < Wgt t k ∧ 0 ≤ Mom t k ∧ 0 ≤ Drift t (k + 1) ∧ Mom t k * (1 + Drift t (k + 1)) ≤ Drift t k
  obtain ⟨r0, w0, -⟩ := hp 0 (by omega)
  --> r0 : 0 < Rate t 0;  w0 : 0 < Wgt t 0
  have l0 : 0 < logs t * density := by unfold logs density; /-> ⊢ 0 < ↑(LG t) / 8 * (1.09 / 2 ^ SB) -/ positivity
  have hs R (hs : small t R = 1) := one_ne_zero.ite_eq_left_iff.1 hs
  simp only [← norm_vec, div_le_one hT, div_le_one hF, div_le_one (show 0 < ceiling t from div_pos (by positivity) l0), h, false_or] at hs
  have hG y : ‖block t 1 y‖ ≤ Gain t * ‖y‖ := by
    by_contra! hy
    --> hy : Gain t * ‖y‖ < ‖(block t 1) y‖  ⊢ False
    have h0 := hy.trans_le' (c := 0) (by positivity)
    --> h0 : 0 < ‖(block t 1) y‖
    refine no_witness H ht hz h (v := ‖block t 1 y‖⁻¹ • block t 1 y) (by rw [norm_smul_of_nonneg (by positivity), inv_mul_cancel₀ h0.ne'])
      (g := (Gain t * Rate t 0 * Wgt t 0)⁻¹) le_rfl (by positivity) ?_ (fun y k => Gain t * (Rate t k * y k)) _ (hs · · |>.2.2) fun R θ _ hR => ⟨?_, ?_⟩
    --> ⊢ 0 + logs t * density * (Gain t * Rate t 0 * Wgt t 0)⁻¹ * ceiling t ≤ Final t + logs t * density * drift t * Tol t
    · refine le_add_of_le_of_nonneg (le_of_eq ?_) (by unfold drift; /-> ⊢ 0 ≤ logs t * density * √(∑ k ∈ range (Iter t), ((1 + Drift t (k + 1)) / Wgt t k) ^ 2) * Tol t -/ positivity)
      --> ⊢ 0 + logs t * density * (Gain t * Rate t 0 * Wgt t 0)⁻¹ * ceiling t = Final t
      unfold ceiling; generalize logs t * density = c at l0; /-> c : ℝ;  l0 : 0 < c  ⊢ 0 + c * (Gain t * Rate t 0 * Wgt t 0)⁻¹ * (Gain t * Rate t 0 * Wgt t 0 * Final t / c) = Final t -/ field
    --> R : Run;  θ : ℝ;  x✝ : small t R = 1;  hR : Within t R θ
    --> ⊢ |∑ k ∈ range (Iter t), mix t R k * (Gain t * (Rate t k * shadow t R (‖(block t 1) y‖⁻¹ • (block t 1) y) k))| ≤ ‖vec (size t) fun i => if 2 = 0 then output t R 1 i - target t R i else if 2 = 1 then iterate t R (Iter t) i else psi t R i‖ + outerr t 0 * θ
    · grw [← psi_err H ht hz hR]
      --> ⊢ … ≤ … + ‖vec (size t) (output t R 0) - (block t 0) (vec (size t) (source t R))‖
      refine le_trans ?_ (norm_le_insert ..)
      --> ⊢ |∑ k ∈ range (Iter t), mix t R k * (Gain t * (Rate t k * shadow t R (‖(block t 1) y‖⁻¹ • (block t 1) y) k))| ≤ ‖(block t 0) (vec (size t) (source t R))‖
      have := inner_blend (R := R) (o := 0) (‖block t 1 y‖⁻¹ • block t 1 y)
      --> this : ⟪‖(block t 1) y‖⁻¹ • (block t 1) y, vec (size t) (blend t R 0)⟫ = ∑ k ∈ range (Iter t), have y := shadow t R (‖(block t 1) y‖⁻¹ • (block t 1) y); mix t R k * if 0 = 0 then Rate t k * y k else y k + Mom t k * (y k - y (k - 1)) - y (k + 1)
      simp only [if_true, mul_left_comm _ (Gain t), ← mul_sum] at this ⊢
      --> this : … = ∑ x ∈ range (Iter t), mix t R x * (Rate t x * shadow t R (‖(block t 1) y‖⁻¹ • (block t 1) y) x)
      --> ⊢ |Gain t * ∑ i ∈ range (Iter t), mix t R i * (Rate t i * shadow t R (‖(block t 1) y‖⁻¹ • (block t 1) y) i)| ≤ …
      grw [← this, real_inner_smul_left, adj_pre H ht _ _, ← mul_assoc, abs_mul, abs_real_inner_le_norm, abs_of_pos (by positivity), ← mul_assoc,
        mul_right_comm (Gain t), hy.le, mul_inv_cancel₀ h0.ne', one_mul, show source t R = _ from funext fun _ => if_neg h]
    --> R : Run;  θ : ℝ;  x✝ : small t R = 1;  hR : Within t R θ
    --> ⊢ |shadow t R (‖(block t 1) y‖⁻¹ • (block t 1) y) 0| ≤ 0 + (Gain t * Rate t 0 * Wgt t 0)⁻¹ * √(∑ k ∈ range (Iter t), (Wgt t k * (Gain t * (Rate t k * shadow t R (‖(block t 1) y‖⁻¹ • (block t 1) y) k))) ^ 2)
    · grw [← single_le_sum (fun _ _ => sq_nonneg _) (mem_range.2 (Nat.pos_of_ne_zero h)), Real.sqrt_sq_eq_abs]
      --> ⊢ … ≤ 0 + (Gain t * Rate t 0 * Wgt t 0)⁻¹ * |Wgt t 0 * (Gain t * (Rate t 0 * shadow t R (‖(block t 1) y‖⁻¹ • (block t 1) y) 0))|
      simp only [abs_mul, abs_of_pos, g0, r0, w0]
      --> ⊢ … ≤ 0 + (Gain t * Rate t 0 * Wgt t 0)⁻¹ * (Wgt t 0 * (Gain t * (Rate t 0 * |…|)))
      exact le_of_eq (by field)
  refine nonneg_of_congr (P := block t 0) fun x hx => not_le.1 fun h0 => ?_
  --> x : Vec (size t);  hx : x ≠ 0;  h0 : ⟪(Phi t) ((block t 0) x), (block t 0) x⟫ ≤ 0  ⊢ False
  obtain ⟨v, μ, hv, hμ, e⟩ := (adj_Psi H ht).exists_eigen hx ((adj_pre H ht _ _).trans_le h0)
  --> v : Vec (size t);  μ : ℝ;  hv : ‖v‖ = 1;  hμ : μ ≤ 0
  --> e : ∀ (y : Vec (size t)), ⟪v, (Psi t) y⟫ = μ * ⟪v, y⟫
  refine no_witness H ht hz h hv hF.le (Real.sqrt_nonneg _) le_rfl (fun y k => Rate t k * μ * y k - (y k + Mom t k * (y k - y (k - 1)) - y (k + 1)))
    _ (hs · · |>.1) fun R θ h1 hR => ⟨?_, ?_⟩
  --> R : Run;  θ : ℝ;  h1 : small t R = 1;  hR : Within t R θ
  --> ⊢ |∑ k ∈ range (Iter t), mix t R k * (Rate t k * μ * shadow t R v k - (shadow t R v k + Mom t k * (shadow t R v k - shadow t R v (k - 1)) - shadow t R v (k + 1)))| ≤ ‖vec (size t) fun i => if True then output t R 1 i - target t R i else if 0 = 1 then iterate t R (Iter t) i else psi t R i‖ + (outerr t 1 + Gain t * miderr t) * θ
  · grw [← close H ht hz hR hG]
    --> ⊢ … ≤ … + ‖(vec (size t) fun i => output t R 1 i - target t R i) - ((Psi t) (vec (size t) (source t R)) - vec (size t) (target t R))‖
    refine le_trans ?_ (norm_le_insert ..)
    --> ⊢ … ≤ ‖(Psi t) (vec (size t) (source t R)) - vec (size t) (target t R)‖
    grw [← one_mul ‖_‖, ← hv, ← abs_real_inner_le_norm, inner_sub_right, e]
    --> ⊢ … ≤ |μ * ⟪v, vec (size t) (source t R)⟫ - ⟪v, vec (size t) (target t R)⟫|
    unfold source target
    --> ⊢ … ≤ |μ * ⟪v, vec (size t) fun i => if Iter t = 0 then null (Prob t) (Which t) i else blend t R 0 i⟫ - ⟪v, vec (size t) fun i => if Iter t = 0 then answer (Prob t) (Which t) i else blend t R 1 i⟫|
    simp only [if_neg h, inner_blend, if_true, one_ne_zero, if_false, mul_sum, ← sum_sub_distrib]
    --> ⊢ … ≤ |∑ x ∈ range (Iter t), (μ * (mix t R x * (Rate t x * shadow t R v x)) - mix t R x * (shadow t R v x + Mom t x * (shadow t R v x - shadow t R v (x - 1)) - shadow t R v (x + 1)))|
    exact (congrArg _ (sum_congr rfl fun k _ => by ring)).le
  --> R : Run;  θ : ℝ;  h1 : small t R = 1;  hR : Within t R θ
  --> ⊢ |shadow t R v 0| ≤ Final t + √(∑ k ∈ range (Iter t), ((1 + Drift t (k + 1)) / Wgt t k) ^ 2) * √(∑ k ∈ range (Iter t), (Wgt t k * (Rate t k * μ * shadow t R v k - (shadow t R v k + Mom t k * (shadow t R v k - shadow t R v (k - 1)) - shadow t R v (k + 1)))) ^ 2)
  refine (recur_abs_le (fun k hk => ⟨mul_nonpos_of_nonneg_of_nonpos (hp k hk).1.le hμ, (hp k hk).2.2⟩) fun k _ => (add_sub_cancel ..).symm).trans
    (add_le_add (le_trans ?_ (hs R h1).2.1) (le_of_eq_of_le (sum_congr rfl fun k hk => ?_) (sum_abs_le ..)))
  --> ⊢ |shadow t R v (Iter t)| ≤ ‖vec (size t) fun i => if 1 = 0 then output t R 1 i - target t R i else if True then iterate t R (Iter t) i else psi t R i‖
  · grw [shadow, abs_real_inner_le_norm, hv, one_mul]; /-> ⊢ ‖vec (size t) (iterate t R (Iter t))‖ ≤ … -/ rfl
  --> k : ℕ;  hk : k ∈ range (Iter t)
  --> ⊢ |(1 + Drift t (k + 1)) * (shadow t R v (k + 1) - (… - Rate t k * μ * shadow t R v k))| = |(1 + Drift t (k + 1)) / Wgt t k * (Wgt t k * (Rate t k * μ * shadow t R v k - (shadow t R v k + Mom t k * (shadow t R v k - shadow t R v (k - 1)) - shadow t R v (k + 1))))|
  · have := (hp k (mem_range.1 hk)).2.1
    --> this : 0 < Wgt t k
    congr 1; /-> ⊢ (1 + Drift t (k + 1)) * (shadow t R v (k + 1) - (shadow t R v k + Mom t k * (shadow t R v k - shadow t R v (k - 1)) - Rate t k * μ * shadow t R v k)) = (1 + Drift t (k + 1)) / Wgt t k * (Wgt t k * (Rate t k * μ * shadow t R v k - (shadow t R v k + Mom t k * (shadow t R v k - shadow t R v (k - 1)) - shadow t R v (k + 1)))) -/ field

end
end Eng

end

section -- Eng.Line


/-! From the finite tests to inequalities on the whole line. -/

namespace Eng
open Finset Numerics Filter Topology
open scoped RealInnerProductSpace BoundedContinuousFunction

noncomputable section

section
variable {n : ℕ}

lemma Sig.inner_le {f g f' g' : Sig n} (r : ℤ) (h : ∀ x, ⟪f x, g x⟫ ≤ ⟪f' (x + r), g' (x + r)⟫) : ⟪f, g⟫ ≤ ⟪f', g'⟫ :=
  hasSum_le h (hasSum_inner f g) ((Equiv.addRight r).hasSum_iff.2 (hasSum_inner f' g') :)

lemma inner_cut_self (S : ℤ → Prop) [DecidablePred S] (f : Sig n) : ⟪cut S f, f⟫ = ‖cut S f‖ ^ 2 :=
  (Sig.inner_congr 0 fun x => by by_cases h : S x <;> simp [h]).trans (real_inner_self_eq_norm_sq _)

lemma cut_eq {S : ℤ → Prop} [DecidablePred S] {f : Sig n} (h : ∀ x, ¬S x → f x = 0) : cut S f = f := by
  ext1; /-> x✝ : ℤ  ⊢ ↑((cut S) f) x✝ = ↑f x✝ -/ simp +contextual [h]

variable (X : Op n) (d b : ℤ) (hd : d ≠ 0) (hX : ∀ g x, (x - b) * d < 0 → X g x = 0) (f : Sig n)
include hd hX

lemma nonneg_of_shifts {t : ℝ} (h : ∀ j : ℕ, ⟪X (shift (j * d) f), shift (j * d) f⟫ ≤ t) : 0 ≤ t := by
  let g (j : ℕ) := cut (fun x => 0 ≤ (x - j * d - b) * d) f
  have h1 := tendsto_tsum_of_dominated_convergence (𝓕 := atTop) (f := fun j x => ‖g j x‖ ^ 2) (g := fun _ => 0)
    f.hasSum_norm.summable (fun x => tendsto_atTop_of_eventually_const (i₀ := ((x - b) * d + 1).toNat) fun j hj => by
      --> x : ℤ;  j : ℕ;  hj : j ≥ ((x - b) * d + 1).toNat  ⊢ ‖↑(g j) x‖ ^ 2 = 0
      have : (x - j * d - b) * d < 0 := by nlinarith [Int.toNat_le.1 hj, mul_self_pos.2 hd]
      simp [g, this.not_ge]) (.of_forall fun j x => by simp [g]; /-> j : ℕ;  x : ℤ  ⊢ ‖if 0 ≤ (x - ↑j * d - b) * d then ↑f x else 0‖ ^ 2 ≤ ‖↑f x‖ ^ 2 -/ split_ifs <;> simp)
  --> h1 : Tendsto (fun x => ∑' (k : ℤ), ‖↑(g x) k‖ ^ 2) atTop (𝓝 (∑' (k : ℤ), 0))
  simp only [(Sig.hasSum_norm _).tsum_eq] at h1
  --> h1 : Tendsto (fun x => ‖g x‖ ^ 2) atTop (𝓝 (∑' (k : ℤ), 0))
  refine le_trans (by simp) (le_of_tendsto' (h1.sqrt.const_mul (‖X‖ * ‖f‖)).neg fun j => le_trans ?_ (h j))
  --> j : ℕ  ⊢ -(‖X‖ * ‖f‖ * √(‖g j‖ ^ 2)) ≤ ⟪X ((shift (↑j * d)) f), (shift (↑j * d)) f⟫
  rw [Sig.inner_congr (f' := shift (-(j * d)) (X (shift (j * d) f))) (g' := g j) (j * d) fun x => by
    --> x : ℤ
    --> ⊢ ⟪↑(X ((shift (↑j * d)) f)) x, ↑((shift (↑j * d)) f) x⟫ = ⟪↑((shift (-(↑j * d))) (X ((shift (↑j * d)) f))) (x + ↑j * d), ↑(g j) (x + ↑j * d)⟫
    simp [g]; split_ifs with h; rfl; /-> h : ¬0 ≤ (x - b) * d  ⊢ ⟪↑(X ((shift (↑j * d)) f)) x, ↑f (x + ↑j * d)⟫ = ⟪↑(X ((shift (↑j * d)) f)) x, 0⟫ -/ simp [hX _ x (not_le.1 h)]]
  --> ⊢ -(‖X‖ * ‖f‖ * √(‖g j‖ ^ 2)) ≤ ⟪(shift (-(↑j * d))) (X ((shift (↑j * d)) f)), g j⟫
  grw [← neg_abs_le ⟪_, _⟫, abs_real_inner_le_norm, norm_shift, X.le_opNorm]
  --> ⊢ -(‖X‖ * ‖f‖ * √(‖g j‖ ^ 2)) ≤ -(‖X‖ * ‖(shift (↑j * d)) f‖ * ‖g j‖)
  simp

lemma telescope (h : ∀ f, ⟪X f, f⟫ ≤ ⟪X (shift (-d) f), shift (-d) f⟫) : 0 ≤ ⟪X f, f⟫ := by
  refine nonneg_of_shifts X d b hd hX f fun j => ?_
  --> j : ℕ  ⊢ ⟪X ((shift (↑j * d)) f), (shift (↑j * d)) f⟫ ≤ ⟪X f, f⟫
  induction j with
  --> ⊢ ⟪X ((shift (↑0 * d)) f), (shift (↑0 * d)) f⟫ ≤ ⟪X f, f⟫
  | zero => simp
  --> ih : ⟪X ((shift (↑j * d)) f), (shift (↑j * d)) f⟫ ≤ ⟪X f, f⟫
  --> ⊢ ⟪X ((shift (↑(j + 1) * d)) f), (shift (↑(j + 1) * d)) f⟫ ≤ ⟪X f, f⟫
  | succ j ih => exact (h _).trans (by simpa [add_mul] using ih)

end

def flat {n : ℕ} (a : ℤ) (f : Sig n) (i : ℕ) : ℝ := nth (f (a + (i / n : ℕ))) (i % n)

lemma flat_apply {n j : ℕ} (a : ℤ) (f : Sig n) (y : ℕ) (h : j < n) : flat a f (j + n * y) = nth (f (a + y)) j := by
  rw [flat, Nat.add_mul_div_left _ _ h.pos, Nat.add_mul_mod_self_left, Nat.div_eq_of_lt h, Nat.mod_eq_of_lt h, zero_add]

lemma sum_flat {n : ℕ} (a : ℤ) (k : ℕ) (f g : Sig n) :
    ∑ i ∈ range (k * n), flat a f i * flat a g i = ⟪cut (fun x => a ≤ x ∧ x < a + k) f, g⟫ := by
  rw [Sig.inner_eq_sum a k fun x hx => by rw [cut_val, if_neg (by omega), inner_zero_left], eq_comm,
    sum_congr rfl fun y hy => by rw [cut_val, if_pos (by grind)]]
  --> ⊢ ∑ y ∈ range k, ⟪↑f (a + ↑y), ↑g (a + ↑y)⟫ = ∑ i ∈ range (k * n), flat a f i * flat a g i
  induction k with
  --> ⊢ ∑ y ∈ range 0, ⟪↑f (a + ↑y), ↑g (a + ↑y)⟫ = ∑ i ∈ range (0 * n), flat a f i * flat a g i
  | zero => simp
  | succ k ih =>
    --> ih : ∑ y ∈ range k, ⟪↑f (a + ↑y), ↑g (a + ↑y)⟫ = ∑ i ∈ range (k * n), flat a f i * flat a g i
    --> ⊢ ∑ y ∈ range (k + 1), ⟪↑f (a + ↑y), ↑g (a + ↑y)⟫ = ∑ i ∈ range ((k + 1) * n), flat a f i * flat a g i
    rw [sum_range_succ, ih, Nat.succ_mul, sum_range_add, inner_nth, add_right_inj]
    --> ⊢ ∑ i ∈ range n, nth (↑f (a + ↑k)) i * nth (↑g (a + ↑k)) i = ∑ x ∈ range n, flat a f (k * n + x) * flat a g (k * n + x)
    exact sum_congr rfl fun j hj => by simp only [add_comm _ j, mul_comm k, flat_apply _ _ _ (mem_range.1 hj)]

variable (z p : ℕ)

def lineOp (c : ℕ) : Op (Port z) := lift (resize _) ∘L circuit c p 2 ∘L lift (resize DM)

/-- The operator of problem `z` with profile `p`. -/
abbrev Q := lineOp z p z

def masks (j : ℕ) : Op (Port z) := mul (bdd (fun x => mask z p j x.toNat) ⟨1, fun _ => abs_mask_le ..⟩)

def cutOp : Op (Port z) := masks z p 0 ∘L Q z p ∘L masks z p 0 + masks z p 1 ∘L lineOp z 2 (Cut z (min p 1)) ∘L masks z p 1

def move : ℤ := if p = 0 then Gap z 0 else if p = 1 then -Gap z 1 else 0

def testOp : Op (Port z) :=
  shift (-move z p) ∘L cutOp z p ∘L shift (move z p) - (if p = 1 then 0 else cutOp z 0) - if p = 0 then 0 else cutOp z 1

def win : Op (Port z) := cut fun x => first z p ≤ x ∧ x < first z p + sites z p

def pack (t : ℕ) (f : Sig (Port z)) (c : ℕ → ℝ) : Vec (size t) :=
  vec _ fun i => if i < core t then flat (first z p) f i else c (i - core t)

def fluxSig (a : ℕ) : Sig (Port z) :=
  ∑ x ∈ Ico (bound z 0 : ℤ) (Stop z 0), spike x (vec _ fun j => Flux z a (j + Port z * (x - bound z 0).toNat))

variable {z p} {t s a : ℕ} {x : ℤ} (f g : Sig (Port z))

lemma fluxSig_zero (h : x < bound z 0 ∨ Stop z 0 ≤ x) : fluxSig z a x = 0 := by simp [fluxSig]; /-> ⊢ ↑(bound z 0) ≤ x → x < ↑(Stop z 0) → (vec (Port z) fun j => Flux z a (j + Port z * (x.toNat - bound z 0))) = 0 -/ omega

lemma flat_flux (h : 0 < Port z) : flat (bound z 0) (fluxSig z a) = flux z a := by
  funext i
  --> i : ℕ  ⊢ flat (↑(bound z 0)) (fluxSig z a) i = flux z a i
  simp [-Int.natCast_ediv, flat, fluxSig, flux, Nat.mod_lt i h, Nat.mod_add_div]
  --> ⊢ (if ↑(bound z 0) + ↑(i / Port z) < ↑(Stop z 0) then Flux z a (i % Port z + Port z * ((↑(bound z 0) + ↑(i / Port z)).toNat - bound z 0)) else 0) = if bound z 0 + i / Port z < Stop z 0 then Flux z a i else 0
  norm_cast
  --> ⊢ (if bound z 0 + i / Port z < Stop z 0 then Flux z a (i % Port z + Port z * (bound z 0 + i / Port z - bound z 0)) else 0) = …
  simp [Nat.mod_add_div]

lemma inner_pack (hz : Prob t = z) (hp : Kind t = p) (c c' : ℕ → ℝ) :
    ⟪pack z p t f c, pack z p t g c'⟫ = ⟪win z p f, g⟫ + ∑ a ∈ range (extra t), c a * c' a := by
  rw [win, ← sum_flat, inner_nth, show range (size t) = range (core t + extra t) from rfl, sum_range_add]
  --> ⊢ ∑ x ∈ range (core t), nth (pack z p t f c) x * nth (pack z p t g c') x + ∑ x ∈ range (extra t), nth (pack z p t f c) (core t + x) * nth (pack z p t g c') (core t + x) = ∑ i ∈ range (sites z p * Port z), flat (↑(first z p)) f i * flat (↑(first z p)) g i + ∑ a ∈ range (extra t), c a * c' a
  refine congrArg₂ _ (sum_congr (by rw [core, hz, hp]) ?_) (sum_congr rfl ?_) <;>
    simp +contextual [pack, size, core, hz, hp, Nat.lt_add_right]

lemma adj_lineOp {c : ℕ} (h : Ordered c) : Adj (lineOp z p c) (lineOp z p c) := fun _ _ =>
  (adj_resize.lift _ _).trans ((adj_circuit (b' := 2) h (by omega) _ _).trans (adj_resize.lift _ _))

variable (H : Facts) (hz : z < NZ)
include H hz

lemma ordered_main : Ordered z := by
  obtain ⟨h, e, -⟩ := fact2 H z hz 0 (by omega)
  --> h : Test z 0 < NT;  e : Prob (Test z 0) = z
  exact e ▸ ordered (b := 2) H h (by omega)

lemma adj_cutOp : Adj (cutOp z p) (cutOp z p) := fun f g => by
  --> ⊢ ⟪(cutOp z p) f, g⟫ = ⟪f, (cutOp z p) g⟫
  obtain ⟨h, e1, e2, -⟩ := fact2 H z hz (min p 1) (by omega)
  --> h : Test z (min p 1) < NT;  e1 : Prob (Test z (min p 1)) = z;  e2 : Kind (Test z (min p 1)) = min p 1
  have h1 : Ordered (Cut z (min p 1)) := by simpa [circ, half, e1, e2] using ordered (b := 3) H h (by omega)
  simp [cutOp, inner_add_left, inner_add_right, masks, adj_mul _ _ _, adj_lineOp h1 _ _, adj_lineOp (ordered_main H hz) _ _]

lemma Q_shift (hp : p < 2) : Q z p (shift x f) = shift x (Q z p f) := by
  ext1 y
  --> y : ℤ  ⊢ ↑((Q z p) ((shift x) f)) y = ↑((shift x) ((Q z p) f)) y
  simp only [lineOp, ContinuousLinearMap.comp_apply, shift_val, lift_val]
  --> ⊢ (resize (Port z)) (↑((circuit z p 2) ((lift (resize DM)) ((shift x) f))) y) = (resize (Port z)) (↑((circuit z p 2) ((lift (resize DM)) f)) (y + x))
  refine (congrArg _ (wire_agree (ordered_main H hz) ⊤ x (fun e _ k _ f g h y _ => ?_) (by simp) _ trivial)).symm
  --> e : ℕ;  x✝² : e < NE z;  k : ℕ;  x✝¹ : k < 2;  f g : Sig DM
  --> h : ∀ (x_1 : ℤ), ⊤ (tail z e k) x_1 → ↑f (x_1 + x) = ↑g x_1;  x✝ : ⊤ (head z e k) y
  --> ⊢ ↑((halves z p 2 e k) f) (y + x) = ↑((halves z p 2 e k) g) y
  have e r x : cf z p e r x = coef z p e 0 r := by grind [cf_apply, coef]
  --> ⊢ ↑((halves z p 2 e✝ k) f) (y + x) = ↑((halves z p 2 e✝ k) g) y
  simp [halves, show 2 + k ≠ 1 by omega, edge, -cf_apply, e, ← h _ trivial, add_right_comm]

lemma Q_agree (hs : s < 2) (hp : p + s ≠ 1) (h : ∀ x : ℤ, (x < Reach z s 0 ↔ s = 0) → f x = g x)
    (hx : x < bound z s ↔ s = 0) : Q z p f x = Q z s g x := by
  simp only [lineOp, ContinuousLinearMap.comp_apply, lift_val]
  --> ⊢ (resize (Port z)) (↑((circuit z p 2) ((lift (resize DM)) f)) x) = (resize (Port z)) (↑((circuit z s 2) ((lift (resize DM)) g)) x)
  conv_lhs => rw [← add_zero x]
  --> ⊢ (resize (Port z)) (… (x + 0)) = …
  refine congrArg _ (wire_agree (ordered_main H hz) (fun v x => x < Reach z s v ↔ s = 0) 0
    (fun e he k hk f g h x hx => ?_) (by simp +contextual [h]) x hx)
  --> h✝ : ∀ (x : ℤ), (x < ↑(Reach z s 0) ↔ s = 0) → ↑f✝ x = ↑g✝ x;  hx✝ : x✝ < ↑(bound z s) ↔ s = 0;  e : ℕ
  --> he : e < NE z;  k : ℕ;  hk : k < 2;  f g : Sig DM
  --> h : ∀ (x : ℤ), (x < ↑(Reach z s (tail z e k)) ↔ s = 0) → ↑f (x + 0) = ↑g x
  --> hx : x < ↑(Reach z s (head z e k)) ↔ s = 0
  --> ⊢ ↑((halves z p 2 e k) f) (x + 0) = ↑((halves z s 2 e k) g) x
  simp only [halves, if_neg (show 2 + k ≠ 1 by omega), edge, _root_.sum_apply, Sig.val_sum, tap_val, cf_apply, add_zero] at h ⊢
  --> h : ∀ (x : ℤ), (x < ↑(Reach z s (tail z e k)) ↔ s = 0) → ↑f x = ↑g x
  --> ⊢ ∑ i ∈ range (Taps z e), coef z p e (x - ↑(turn z e k) * ↑i).toNat i • (matrix (Mat z e i) (turn z e k)) (↑f (x + (↑i - 2 * ↑(turn z e k) * ↑i))) = ∑ i ∈ range (Taps z e), coef z s e (x - ↑(turn z e k) * ↑i).toNat i • (matrix (Mat z e i) (turn z e k)) (↑g (x + (↑i - 2 * ↑(turn z e k) * ↑i)))
  refine sum_congr rfl fun r hr => ?_
  --> r : ℕ;  hr : r ∈ range (Taps z e)
  --> ⊢ coef z p e (x - ↑(turn z e k) * ↑r).toNat r • (matrix (Mat z e r) (turn z e k)) (↑f (x + (↑r - 2 * ↑(turn z e k) * ↑r))) = coef z s e (x - ↑(turn z e k) * ↑r).toNat r • (matrix (Mat z e r) (turn z e k)) (↑g (x + (↑r - 2 * ↑(turn z e k) * ↑r)))
  obtain ⟨h1, h2⟩ := fact1 H z hz e he k hk r (mem_range.1 hr)
  --> h1 : Vary z e = 0 ∨ 0 < Zone z e 0 ∧ Zone z e 0 ≤ Zone z e 1 ∧ Reach z 0 (head z e k) ≤ Zone z e 0 ∧ Zone z e 1 + turn z e k * r ≤ Reach z 1 (head z e k)
  --> h2 : (coef z 0 e 0 r = 0 ∨ Reach z 0 (head z e k) + r ≤ Reach z 0 (tail z e k) + 2 * turn z e k * r) ∧ (coef z 1 e 0 r = 0 ∨ Reach z 1 (tail z e k) + 2 * turn z e k * r ≤ Reach z 1 (head z e k) + r)
  have ho : turn z e k < 2 := turn_lt hk
  generalize turn z e k = o at *
  --> o : ℕ
  --> h1 : Vary z e = 0 ∨ 0 < Zone z e 0 ∧ Zone z e 0 ≤ Zone z e 1 ∧ Reach z 0 (head z e k) ≤ Zone z e 0 ∧ Zone z e 1 + o * r ≤ Reach z 1 (head z e k)
  --> h2 : (coef z 0 e 0 r = 0 ∨ Reach z 0 (head z e k) + r ≤ Reach z 0 (tail z e k) + 2 * o * r) ∧ (coef z 1 e 0 r = 0 ∨ Reach z 1 (tail z e k) + 2 * o * r ≤ Reach z 1 (head z e k) + r)
  --> ho : o < 2
  --> ⊢ coef z p e (x - ↑o * ↑r).toNat r • (matrix (Mat z e r) o) (↑f (x + (↑r - 2 * ↑o * ↑r))) = coef z s e (x - ↑o * ↑r).toNat r • (matrix (Mat z e r) o) (↑g (x + (↑r - 2 * ↑o * ↑r)))
  rw [show coef z p e (x - o * r).toNat r = coef z s e 0 r by clear * - hs hp hx h1; /-> f g : Sig (Port z) -/ interval_cases s <;> grind [coef],
    show coef z s e (x - o * r).toNat r = coef z s e 0 r by clear * - hs; grind [coef]]
  --> ⊢ coef z s e 0 r • … = coef z s e 0 r • …
  by_cases h0 : coef z s e 0 r = 0
  --> h0 : coef z s e 0 r = 0
  · simp [h0]
  --> h0 : ¬coef z s e 0 r = 0
  · rw [h]; clear * - hs hx h0 h2; /-> f g : Sig (Port z)  ⊢ x + (↑r - 2 * ↑o * ↑r) < ↑(Reach z s (tail z e k)) ↔ s = 0 -/ interval_cases s <;> grind

lemma cutOp_zero (hp : p < 2) (hx : Stop z p ≤ x ↔ p = 0) : cutOp z p f x = 0 := by
  have := fact0 H z hz
  --> this : 0 < Port z ∧ Port z ≤ DM ∧ 0 < Rho z ∧ Rho z < 1 ∧ 0 < Gap z 0 ∧ Gap z 0 ≤ bound z 0 ∧ 0 < Gap z 1 ∧ Gap z 1 ≤ Stop z 1 ∧ bound z 0 ≤ Reach z 0 0 ∧ Reach z 0 0 ≤ Stop z 0 ∧ Stop z 0 ≤ bound z 1 ∧ bound z 0 ≤ Stop z 1 ∧ Stop z 1 ≤ Reach z 1 0 ∧ Reach z 1 0 ≤ bound z 1 ∧ (∑ a ∈ range (Nulls z), Tol (Probe z a)) / (1 - Rho z ^ Gap z 0) * (2 + ↑(Nulls z) / (1 - Rho z)) < Eps z
  have : side (Stop z p) x.toNat ≠ p := by unfold side; /-> ⊢ (if x.toNat < Stop z p then 0 else 1) ≠ p -/ interval_cases p <;> split_ifs <;> omega
  simp [cutOp, masks, mask, hp.not_ge, this]

lemma cutOp_edge (hp : 2 ≤ p) : cutOp z p f = Q z p f := by
  have h0 f : masks z p 0 f = f := by ext1; /-> x✝ : ℤ  ⊢ ↑((masks z p 0) f) x✝ = ↑f x✝ -/ simp [masks, mask, hp]
  have h1 f : masks z p 1 f = 0 := by ext1; /-> x✝ : ℤ  ⊢ ↑((masks z p 1) f) x✝ = ↑0 x✝ -/ simp [masks, mask, hp]
  simp [cutOp, h0, h1]

lemma cutOp_far (s : ℕ) (hs : s < 2) (hp : p + s ≠ 1) (hx : x < bound z s ↔ s = 0) : cutOp z p f x = Q z s f x := by
  by_cases h2 : 2 ≤ p
  --> h2 : 2 ≤ p
  · rw [cutOp_edge f H hz h2, Q_agree f f H hz hs hp (by simp) hx]
  --> h2 : ¬2 ≤ p
  obtain rfl : p = s := by omega
  --> ⊢ ↑((cutOp z p) f) x = ↑((Q z p) f) x
  have := fact0 H z hz
  --> this : 0 < Port z ∧ Port z ≤ DM ∧ 0 < Rho z ∧ Rho z < 1 ∧ 0 < Gap z 0 ∧ Gap z 0 ≤ bound z 0 ∧ 0 < Gap z 1 ∧ Gap z 1 ≤ Stop z 1 ∧ bound z 0 ≤ Reach z 0 0 ∧ Reach z 0 0 ≤ Stop z 0 ∧ Stop z 0 ≤ bound z 1 ∧ bound z 0 ≤ Stop z 1 ∧ Stop z 1 ≤ Reach z 1 0 ∧ Reach z 1 0 ≤ bound z 1 ∧ (∑ a ∈ range (Nulls z), Tol (Probe z a)) / (1 - Rho z ^ Gap z 0) * (2 + ↑(Nulls z) / (1 - Rho z)) < Eps z
  have h0 (x : ℤ) (h : x < Reach z p 0 ↔ p = 0) : mask z p 0 x.toNat = 1 := by
    have : side (Stop z p) x.toNat = p ∧ side (Reach z p 0) x.toNat = p := by unfold side; /-> ⊢ (if x.toNat < Stop z p then 0 else 1) = p ∧ (if x.toNat < Reach z p 0 then 0 else 1) = p -/ interval_cases p <;> split_ifs <;> omega
    simp [mask, h2, this]
  have h1 : side (bound z p) x.toNat = p := by unfold side; /-> ⊢ (if x.toNat < bound z p then 0 else 1) = p -/ interval_cases p <;> split_ifs <;> omega
  rw [← Q_agree (masks z p 0 f) f H hz hs hp (fun x h => by simp [masks, h0 x h]) hx]
  --> ⊢ ↑((cutOp z p) f) x = ↑((Q z p) ((masks z p 0) f)) x
  simp [cutOp, masks, h0 x (by interval_cases p <;> omega), show mask z p 1 x.toNat = 0 by simp [mask, h1]]

lemma win_testOp : win z p (testOp z p f) = testOp z p f := by
  have := fact0 H z hz
  --> this : 0 < Port z ∧ Port z ≤ DM ∧ 0 < Rho z ∧ Rho z < 1 ∧ 0 < Gap z 0 ∧ Gap z 0 ≤ bound z 0 ∧ 0 < Gap z 1 ∧ Gap z 1 ≤ Stop z 1 ∧ bound z 0 ≤ Reach z 0 0 ∧ Reach z 0 0 ≤ Stop z 0 ∧ Stop z 0 ≤ bound z 1 ∧ bound z 0 ≤ Stop z 1 ∧ Stop z 1 ≤ Reach z 1 0 ∧ Reach z 1 0 ≤ bound z 1 ∧ (∑ a ∈ range (Nulls z), Tol (Probe z a)) / (1 - Rho z ^ Gap z 0) * (2 + ↑(Nulls z) / (1 - Rho z)) < Eps z
  have h0 p f x := cutOp_zero (p := p) (x := x) f H hz
  --> h0 : ∀ (p : ℕ) (f : Sig (Port z)) (x : ℤ), p < 2 → (↑(Stop z p) ≤ x ↔ p = 0) → ↑((cutOp z p) f) x = 0
  have h1 s p f x := cutOp_far (p := p) (x := x) f H hz s
  --> h1 : ∀ (s p : ℕ) (f : Sig (Port z)) (x : ℤ), s < 2 → p + s ≠ 1 → (x < ↑(bound z s) ↔ s = 0) → ↑((cutOp z p) f) x = ↑((Q z s) f) x
  refine cut_eq fun x hx => ?_
  --> x : ℤ;  hx : ¬(↑(first z p) ≤ x ∧ x < ↑(first z p) + ↑(sites z p))  ⊢ ↑((testOp z p) f) x = 0
  obtain _ | _ | p := p <;> simp [first, sites, -not_and, not_and_or] at hx <;> rcases hx with hx | hx <;>
    simp [testOp, move] <;> simp (disch := omega) [h0, h1 0, h1 1, Q_shift f H hz]

lemma inner_testOp_win : ⟪testOp z p (win z p f), win z p g⟫ = ⟪testOp z p f, g⟫ := by
  have h : Adj (testOp z p) (testOp z p) := fun f g => by
    --> ⊢ ⟪(testOp z p) f, g⟫ = ⟪f, (testOp z p) g⟫
    unfold testOp; /-> ⊢ ⟪((shift (-move z p) ∘SL cutOp z p ∘SL shift (move z p) - if p = 1 then 0 else cutOp z 0) - if p = 0 then 0 else cutOp z 1) f, g⟫ = ⟪f, ((shift (-move z p) ∘SL cutOp z p ∘SL shift (move z p) - if p = 1 then 0 else cutOp z 0) - if p = 0 then 0 else cutOp z 1) g⟫ -/ split_ifs <;> simp [inner_sub_left, inner_sub_right, adj_shift _ _ _, adj_cutOp H hz _ _]
  have w : Adj (win z p) (win z p) := adj_cut _
  rw [← w, win_testOp _ H hz, h, w, win_testOp _ H hz, h]

lemma inMap_pack (h1 : Prob t = z) (h2 : Kind t = p) (c : ℕ → ℝ) {b : ℕ} (hb : 2 ≤ b) : inMap t b (pack z p t f c) =
    if p + half t b = 1 then 0 else
      lift (resize DM) (masks z (half t b) (b % 2) (shift (if b < 4 then move z p else 0) (win z p f))) := by
  obtain ⟨p0, p1, _⟩ := fact0 H z hz
  --> p0 : 0 < Port z;  p1 : Port z ≤ DM
  --> right✝ : 0 < Rho z ∧ Rho z < 1 ∧ 0 < Gap z 0 ∧ Gap z 0 ≤ bound z 0 ∧ 0 < Gap z 1 ∧ Gap z 1 ≤ Stop z 1 ∧ bound z 0 ≤ Reach z 0 0 ∧ Reach z 0 0 ≤ Stop z 0 ∧ Stop z 0 ≤ bound z 1 ∧ bound z 0 ≤ Stop z 1 ∧ Stop z 1 ≤ Reach z 1 0 ∧ Reach z 1 0 ≤ bound z 1 ∧ (∑ a ∈ range (Nulls z), Tol (Probe z a)) / (1 - Rho z ^ Gap z 0) * (2 + ↑(Nulls z) / (1 - Rho z)) < Eps z
  have ho : (if b < 4 then move z p else 0) = first z p - origin t b := by
    simp only [origin, h1, h2, move, first]; /-> ⊢ (if b < 4 then if p = 0 then ↑(Gap z 0) else if p = 1 then -↑(Gap z 1) else 0 else 0) = ↑(if p = 1 then Stop z 1 - Gap z 1 else bound z 0) - ↑(if b / 2 ≠ 1 ∨ 2 ≤ p then if p = 1 then Stop z 1 - Gap z 1 else bound z 0 else if p = 0 then bound z 0 - Gap z 0 else Stop z 1) -/ split_ifs <;> omega
  ext x j hj
  --> x : ℤ;  j : ℕ;  hj : j < DM
  --> ⊢ nth (↑((inMap t b) (pack z p t f c)) x) j = nth (↑(if p + half t b = 1 then 0 else …) x) j
  rw [inMap, h1, nth_emb _ p0 p1, ho, window, if_neg hb.not_gt, h1, h2]
  --> ⊢ (if ↑(origin t b) ≤ x ∧ j < Port z then (if sites z p ≤ (x - ↑(origin t b)).toNat ∨ p + half t b = 1 then 0 else mask z (half t b) (b % 2) (origin t b + (x - ↑(origin t b)).toNat)) * nth (pack z p t f c) (j + Port z * (x - ↑(origin t b)).toNat) else 0) = nth (↑(if p + half t b = 1 then 0 else (lift (resize DM)) ((masks z (half t b) (b % 2)) ((shift (↑(first z p) - ↑(origin t b))) ((win z p) f)))) x) j
  by_cases h : p + half t b = 1
  --> h : p + half t b = 1
  · simp [h]
  --> h : ¬p + half t b = 1
  by_cases! hp : Port z ≤ j
  --> hp : Port z ≤ j
  · simp [h, nth_of_le _ hp, hp.not_gt]
  --> hp : j < Port z
  by_cases! hx : x < origin t b
  --> hx : x < ↑(origin t b)
  · simp [h, masks, win, hx.not_ge, show ¬first z p ≤ x + (first z p - origin t b) by omega]
  --> hx : ↑(origin t b) ≤ x
  obtain ⟨y, rfl⟩ := Int.le.dest hx
  --> y : ℕ;  hx : ↑(origin t b) ≤ ↑(origin t b) + ↑y
  --> ⊢ (if ↑(origin t b) ≤ ↑(origin t b) + ↑y ∧ j < Port z then (if sites z p ≤ (↑(origin t b) + ↑y - ↑(origin t b)).toNat ∨ p + half t b = 1 then 0 else mask z (half t b) (b % 2) (origin t b + (↑(origin t b) + ↑y - ↑(origin t b)).toNat)) * nth (pack z p t f c) (j + Port z * (↑(origin t b) + ↑y - ↑(origin t b)).toNat) else 0) = nth (… (↑(origin t b) + ↑y)) j
  have e : (origin t b + y + (first z p - origin t b) : ℤ) = first z p + y := by omega
  by_cases! hy : sites z p ≤ y
  --> hy : sites z p ≤ y
  · simp [h, masks, win, hy, e, hy.not_gt]
  --> hy : y < sites z p
  have : j + Port z * y < core t := by rw [core, h1, h2]; /-> ⊢ j + Port z * y < sites z p * Port z -/ nlinarith only [hy, hp]
  simp [h, masks, win, hy, e, hy.not_ge, Int.toNat_add, pack, this, size, Nat.lt_add_right, hp, hj, flat_apply]

lemma inner_Phi (h1 : Prob t = z) (h2 : Kind t = p) (c : ℕ → ℝ) :
    ⟪Phi t (pack z p t f c), pack z p t g c⟫ = ⟪testOp z p f, g⟫ + ⟪rest t (pack z p t f c), pack z p t g c⟫ := by
  have h b (hb : 2 ≤ b) x y : ⟪block t b x, y⟫ = ⟪circuit (circ t b) (prof t b) 2 (inMap t b x), inMap t b y⟫ :=
    circuit_two hb ▸ (adj_emb _).symm _ _
  rw [← inner_testOp_win f g H hz]
  --> ⊢ … = ⟪(testOp z p) ((win z p) f), (win z p) g⟫ + …
  obtain _ | _ | p := p <;>
    simp [Phi, inner_add_left, inner_sub_left, h, inMap_pack _ H hz h1 h2, circ, prof, half, h1, h2, testOp, cutOp, lineOp, masks,
      adj_shift _ _ _, adj_mul _ _ _, adj_resize.lift _ _, sub_add_eq_sub_sub, ← add_assoc]

lemma test_line (hp : p < Offsets z + 2) (c : ℕ → ℝ) :
    0 ≤ ⟪testOp z p f, f⟫ + ⟪rest (Test z p) (pack z p _ f c), pack z p _ f c⟫ := by
  obtain ⟨ht, h1, h2, h3⟩ := fact2 H z hz p hp
  --> ht : Test z p < NT;  h1 : Prob (Test z p) = z;  h2 : Kind (Test z p) = p;  h3 : Iter (Test z p) ≠ 0
  exact inner_Phi f f H hz h1 h2 c ▸ test_sound H ht (by omega) h3 _

lemma left_nonneg : 0 ≤ ⟪cutOp z 0 f, f⟫ := by
  obtain ⟨-, -, -, -, h, -⟩ := fact0 H z hz
  --> h : 0 < Gap z 0
  obtain ⟨-, -, h2, -⟩ := fact2 H z hz 0 (by omega)
  --> h2 : Kind (Test z 0) = 0
  refine telescope _ (-Gap z 0) (Stop z 0) (by omega) (fun g x hx => cutOp_zero g H hz two_pos (by simp; nlinarith)) f fun f => ?_
  --> ⊢ ⟪(cutOp z 0) f, f⟫ ≤ ⟪(cutOp z 0) ((shift (- -↑(Gap z 0))) f), (shift (- -↑(Gap z 0))) f⟫
  simpa [rest, extra, eps, h2, testOp, move, inner_sub_left, adj_shift _ _ _] using test_line (p := 0) f H hz (by omega) 0

lemma Eps_pos : 0 < Eps z := by
  obtain ⟨-, -, r0, r1, h0, -, -, -, -, -, -, -, -, -, h⟩ := fact0 H z hz
  --> r0 : 0 < Rho z;  r1 : Rho z < 1;  h0 : 0 < Gap z 0
  --> h : (∑ a ∈ range (Nulls z), Tol (Probe z a)) / (1 - Rho z ^ Gap z 0) * (2 + ↑(Nulls z) / (1 - Rho z)) < Eps z
  have := sub_pos.2 r1
  --> this : 0 < 1 - Rho z
  have := sub_pos.2 (pow_lt_one₀ r0.le r1 h0.ne')
  --> this : 0 < 1 - Rho z ^ Gap z 0
  have := sum_nonneg fun a ha => (fact7 H _ (fact3 H z hz a (mem_range.1 ha)).1).2.2.2.2.2.2.1.le
  --> this : 0 ≤ ∑ i ∈ range (Nulls z), Tol (Probe z i)
  exact h.trans_le' (by positivity)

lemma right_nonneg : 0 ≤ ⟪(cutOp z 1 - Eps z • cut (bound z 1 ≤ ·) : Op _) f, f⟫ := by
  obtain ⟨-, -, -, -, -, -, h, _⟩ := fact0 H z hz
  --> h : 0 < Gap z 1
  --> right✝ : Gap z 1 ≤ Stop z 1 ∧ bound z 0 ≤ Reach z 0 0 ∧ Reach z 0 0 ≤ Stop z 0 ∧ Stop z 0 ≤ bound z 1 ∧ bound z 0 ≤ Stop z 1 ∧ Stop z 1 ≤ Reach z 1 0 ∧ Reach z 1 0 ≤ bound z 1 ∧ (∑ a ∈ range (Nulls z), Tol (Probe z a)) / (1 - Rho z ^ Gap z 0) * (2 + ↑(Nulls z) / (1 - Rho z)) < Eps z
  obtain ⟨-, h1, h2, -⟩ := fact2 H z hz 1 (by omega)
  --> h1 : Prob (Test z 1) = z;  h2 : Kind (Test z 1) = 1
  refine telescope _ (Gap z 1) (Stop z 1) (by omega) (fun g x hx => ?_) f fun f => ?_
  --> g : Sig (Port z);  x : ℤ;  hx : (x - ↑(Stop z 1)) * ↑(Gap z 1) < 0
  --> ⊢ ↑((cutOp z 1 - Eps z • cut fun x => ↑(bound z 1) ≤ x) g) x = 0
  · have : x < Stop z 1 := by nlinarith only [hx]
    simp (disch := omega) [cutOp_zero g H hz, if_neg]
  --> ⊢ … ≤ ⟪(cutOp z 1 - Eps z • cut fun x => ↑(bound z 1) ≤ x) ((shift (-↑(Gap z 1))) f), (shift (-↑(Gap z 1))) f⟫
  have h3 := test_line (p := 1) f H hz (by omega) 0
  --> h3 : 0 ≤ ⟪(testOp z 1) f, f⟫ + ⟪(rest (Test z 1)) (pack z 1 (Test z 1) f 0), pack z 1 (Test z 1) f 0⟫
  have h4 : ⟪cut (bound z 1 ≤ ·) (shift (-Gap z 1) f), shift (-Gap z 1) f⟫ ≤ ⟪cut (bound z 1 ≤ ·) f + win z 1 f, f⟫ :=
    Sig.inner_le (-Gap z 1) fun x => by simp [win, first, sites]; /-> x : ℤ  ⊢ ⟪if ↑(bound z 1) ≤ x then ↑f (x + -↑(Gap z 1)) else 0, ↑f (x + -↑(Gap z 1))⟫ ≤ ⟪(if ↑(bound z 1) + ↑(Gap z 1) ≤ x then ↑f (x + -↑(Gap z 1)) else 0) + if ↑(Stop z 1 - Gap z 1) + ↑(Gap z 1) ≤ x ∧ x < ↑(Stop z 1 - Gap z 1) + ↑(bound z 1 - (Stop z 1 - Gap z 1)) + ↑(Gap z 1) then ↑f (x + -↑(Gap z 1)) else 0, ↑f (x + -↑(Gap z 1))⟫ -/ split_ifs <;> first | omega | simp [inner_add_left]
  simp [-inner_self_eq_norm_sq_to_K, rest, extra, eps, h1, h2, testOp, move, inner_sub_left, inner_add_left, inner_smul_left, adj_shift _ _ _,
    inner_pack f f h1 h2] at h3 h4 ⊢
  --> h3 : Eps z * ⟪(win z 1) f, f⟫ ≤ ⟪(cutOp z 1) ((shift (-↑(Gap z 1))) f), (shift (-↑(Gap z 1))) f⟫ - ⟪(cutOp z 1) f, f⟫
  --> h4 : … ≤ ⟪(cut fun x => ↑(bound z 1) ≤ x) f, f⟫ + ⟪(win z 1) f, f⟫
  --> ⊢ ⟪(cutOp z 1) f, f⟫ ≤ ⟪(cutOp z 1) ((shift (-↑(Gap z 1))) f), (shift (-↑(Gap z 1))) f⟫ - Eps z * ⟪(cut fun x => ↑(bound z 1) ≤ x) ((shift (-↑(Gap z 1))) f), (shift (-↑(Gap z 1))) f⟫ + Eps z * ⟪(cut fun x => ↑(bound z 1) ≤ x) f, f⟫
  have := Eps_pos H hz
  --> this : 0 < Eps z
  linear_combination h3 + Eps z * h4

theorem dead_pos : Eps z * ‖f‖ ^ 2 ≤ ⟪Q z 1 f, f⟫ := by
  refine sub_nonneg.1 (nonneg_of_shifts (Q z 1 - Eps z • 1 - (cutOp z 1 - Eps z • cut (bound z 1 ≤ ·))) (-1) (bound z 1)
    (by omega) (fun g x hx => ?_) f fun j => ?_)
  --> g : Sig (Port z);  x : ℤ;  hx : (x - ↑(bound z 1)) * -1 < 0
  --> ⊢ ↑((Q z 1 - Eps z • 1 - (cutOp z 1 - Eps z • cut fun x => ↑(bound z 1) ≤ x)) g) x = 0
  · simp (disch := omega) [cutOp_far g H hz 1, if_pos]
  --> j : ℕ
  --> ⊢ ⟪(Q z 1 - Eps z • 1 - (cutOp z 1 - Eps z • cut fun x => ↑(bound z 1) ≤ x)) ((shift (↑j * -1)) f), (shift (↑j * -1)) f⟫ ≤ ⟪(Q z 1) f, f⟫ - Eps z * ‖f‖ ^ 2
  · grw [sub_apply, inner_sub_left, ← right_nonneg _ H hz]
    --> ⊢ ⟪(Q z 1 - Eps z • 1) ((shift (↑j * -1)) f), (shift (↑j * -1)) f⟫ - 0 ≤ ⟪(Q z 1) f, f⟫ - Eps z * ‖f‖ ^ 2
    simp [inner_sub_left, inner_smul_left, Q_shift f H hz]

variable {R : ℕ → Sig (Port z)}
  (hR : ∀ a x, R a x = if bound z 0 ≤ x then Rho z ^ (x - bound z 0) • axis _ (Comp z a) else 0)
include hR

lemma flat_null : flat (bound z 0) (R a) = null z a := by
  funext i
  --> i : ℕ  ⊢ flat (↑(bound z 0)) (R a) i = null z a i
  simp [-Int.natCast_ediv, flat, hR, null, Nat.mod_lt i (fact0 H z hz).1, Numerics.slope, Real.exp_nat_mul, Real.exp_log (fact0 H z hz).2.2.1]

lemma probe_line (ha : a < Nulls z) :
    ‖testOp z 0 (R a) - (fluxSig z a - Rho z ^ Gap z 0 • shift (-Gap z 0) (fluxSig z a))‖ ≤ Tol (Probe z a) := by
  obtain ⟨ht, h1, h2, h3, h4, h5, h6⟩ := fact3 H z hz a ha
  --> ht : Probe z a < NT;  h1 : Prob (Probe z a) = z;  h2 : Kind (Probe z a) = 0
  --> h3 : Iter (Probe z a) = 0;  h4 : Which (Probe z a) = a;  h5 : Last (Pre (Probe z a)) = 0
  --> h6 : 1 ≤ Gain (Probe z a)
  obtain ⟨p0, p1, _⟩ := fact0 H z hz
  --> p0 : 0 < Port z;  p1 : Port z ≤ DM
  --> right✝ : 0 < Rho z ∧ Rho z < 1 ∧ 0 < Gap z 0 ∧ Gap z 0 ≤ bound z 0 ∧ 0 < Gap z 1 ∧ Gap z 1 ≤ Stop z 1 ∧ bound z 0 ≤ Reach z 0 0 ∧ Reach z 0 0 ≤ Stop z 0 ∧ Stop z 0 ≤ bound z 1 ∧ bound z 0 ≤ Stop z 1 ∧ Stop z 1 ≤ Reach z 1 0 ∧ Reach z 1 0 ≤ bound z 1 ∧ (∑ a ∈ range (Nulls z), Tol (Probe z a)) / (1 - Rho z ^ Gap z 0) * (2 + ↑(Nulls z) / (1 - Rho z)) < Eps z
  generalize Probe z a = t at *
  --> t : ℕ;  ht : t < NT;  h1 : Prob t = z;  h2 : Kind t = 0;  h3 : Iter t = 0;  h4 : Which t = a
  --> h5 : Last (Pre t) = 0;  h6 : 1 ≤ Gain t
  --> ⊢ ‖(testOp z 0) (R a) - (fluxSig z a - Rho z ^ Gap z 0 • (shift (-↑(Gap z 0))) (fluxSig z a))‖ ≤ Tol t
  have e b (hb : b < 2) x : block t b x = x := by
    have hG := ordered (b := b) H ht (by omega)
    --> hG : Ordered (circ t b)
    have h0 : Last (circ t b) = 0 := by simp [circ, hb, h5]
    have : NE (circ t b) = 0 := by by_contra h; have := hG 0 (by omega) 0; /-> h : ¬NE (circ t b) = 0;  this : 0 < 2 → tail (circ t b) 0 0 < head (circ t b) 0 0 ∧ tail (circ t b) 0 (1 - 0) + head (circ t b) 0 0 = Last (circ t b)  ⊢ False -/ omega
    ext i hi
    --> i : ℕ;  hi : i < size t  ⊢ nth ((block t b) x) i = nth x i
    rw [block, circuit, wire_def]
    --> ⊢ nth ((outMap t b ∘SL ((if Last (circ t b) = 0 then 1 else 0) + ∑ e ∈ range (NE (circ t b)), ∑ k ∈ range 2, if head (circ t b) e k = Last (circ t b) ∧ tail (circ t b) e k < Last (circ t b) then halves (circ t b) (prof t b) b e k * wire (NE (circ t b)) (tail (circ t b)) (head (circ t b)) (halves (circ t b) (prof t b) b) (tail (circ t b) e k) else 0) ∘SL inMap t b) x) i = nth x i
    simp [-Int.natCast_ediv, this, h0, outMap, inMap, nth_embT _ _ hi, h1, nth_emb _ p0 p1, Nat.mod_lt i p0, Nat.mod_add_div, window,
      Nat.le_of_lt_succ hb]
  have h := probe_sound H ht (by omega) h3 fun x => by grw [e 1 one_lt_two, ← h6, one_mul]
  --> h : ‖(Psi t) (vec (size t) (null (Prob t) (Which t))) - vec (size t) (answer (Prob t) (Which t))‖ ≤ Tol t
  set y := fluxSig z a - _ with hy
  --> ⊢ ‖(testOp z 0) (R a) - y‖ ≤ Tol t
  have e1 (f : Sig (Port z)) : vec _ (flat (bound z 0) f) = pack z 0 t f 0 := by
    ext i hi; /-> i : ℕ;  hi : i < size t  ⊢ nth (vec (size t) (flat (↑(bound z 0)) f)) i = nth (pack z 0 t f 0) i -/ simp +contextual [pack, size, extra, first, h2]
  --> e1 : ∀ (f : Sig (Port z)), vec (size t) (flat (↑(bound z 0)) f) = pack z 0 t f 0
  have e2 : answer z a = flat (bound z 0) y := by
    funext i
    --> i : ℕ  ⊢ answer z a i = flat (↑(bound z 0)) y i
    simp only [answer, fade, trim_eq, ← flat_flux p0, flat, y, Sig.val_sub, Sig.val_smul, nth_sub, nth_smul, shift_val]
    --> ⊢ (nth (↑(fluxSig z a) (↑(bound z 0) + ↑(i / Port z))) (i % Port z) - if i / Port z < Gap z 0 then 0 else Rho z ^ Gap z 0 * nth (↑(fluxSig z a) (↑(bound z 0) + ↑((i - Gap z 0 * Port z) / Port z))) ((i - Gap z 0 * Port z) % Port z)) = nth (↑(fluxSig z a) (↑(bound z 0) + ↑(i / Port z))) (i % Port z) - Rho z ^ Gap z 0 * nth (↑(fluxSig z a) (↑(bound z 0) + ↑(i / Port z) + -↑(Gap z 0))) (i % Port z)
    split_ifs with h
    --> h : i / Port z < Gap z 0
    --> ⊢ nth (↑(fluxSig z a) (↑(bound z 0) + ↑(i / Port z))) (i % Port z) - 0 = nth (↑(fluxSig z a) (↑(bound z 0) + ↑(i / Port z))) (i % Port z) - Rho z ^ Gap z 0 * nth (↑(fluxSig z a) (↑(bound z 0) + ↑(i / Port z) + -↑(Gap z 0))) (i % Port z)
    · rw [fluxSig_zero (x := _ + -_) (by omega)]; /-> ⊢ … = … - Rho z ^ Gap z 0 * nth 0 (i % Port z) -/ simp
    --> h : ¬i / Port z < Gap z 0
    --> ⊢ nth (↑(fluxSig z a) (↑(bound z 0) + ↑(i / Port z))) (i % Port z) - Rho z ^ Gap z 0 * nth (↑(fluxSig z a) (↑(bound z 0) + ↑((i - Gap z 0 * Port z) / Port z))) ((i - Gap z 0 * Port z) % Port z) = nth (↑(fluxSig z a) (↑(bound z 0) + ↑(i / Port z))) (i % Port z) - Rho z ^ Gap z 0 * nth (↑(fluxSig z a) (↑(bound z 0) + ↑(i / Port z) + -↑(Gap z 0))) (i % Port z)
    · rw [mul_comm (Gap z 0), Nat.sub_mul_div, Nat.sub_mul_mod (by grw [not_lt.1 h, Nat.mul_div_le])]; congr 4; /-> ⊢ ↑(bound z 0) + ↑(i / Port z - Gap z 0) = ↑(bound z 0) + ↑(i / Port z) + -↑(Gap z 0) -/ omega
  have e3 : win z 0 y = y := cut_eq fun x hx => by simp [first, sites] at hx; /-> x : ℤ;  hx : ↑(bound z 0) ≤ x → ↑(bound z 0) + ↑(Stop z 0 + Gap z 0 - bound z 0) ≤ x  ⊢ ↑y x = 0 -/ simp (disch := omega) [y, fluxSig_zero]
  simp only [Psi, ContinuousLinearMap.comp_apply, e 0 two_pos, e 1 one_lt_two, h1, h4, ← flat_null H hz hR, e2, e1] at h
  --> h : ‖(Phi t) (pack z 0 t (R a) 0) - pack z 0 t y 0‖ ≤ Tol t
  refine norm_le_of_inner ((norm_nonneg _).trans h) fun g => ?_
  --> g : Sig (Port z)  ⊢ ⟪g, (testOp z 0) (R a) - y⟫ ≤ Tol t * ‖g‖
  have e4 : ‖pack z 0 t g 0‖ ≤ ‖g‖ := by
    rw [norm_eq_sqrt_real_inner, inner_pack _ _ h1 h2]; /-> ⊢ √(⟪(win z 0) g, g⟫ + ∑ a ∈ range (extra t), 0 a * 0 a) ≤ ‖g‖ -/ simp [win, inner_cut_self, norm_cut_le]
  grw [← h, ← e4, ← real_inner_le_norm, real_inner_comm]
  --> ⊢ ⟪(testOp z 0) (R a) - y, g⟫ ≤ ⟪(Phi t) (pack z 0 t (R a) 0) - pack z 0 t y 0, pack z 0 t g 0⟫
  simp [inner_sub_left, inner_Phi _ _ H hz h1 h2, inner_pack _ _ h1 h2, e3, rest, extra, eps, h2]

lemma flux_err (ha : a < Nulls z) : ‖(Q z 0 - cutOp z 0) (R a) - fluxSig z a‖ ≤ Tol (Probe z a) / (1 - Rho z ^ Gap z 0) := by
  obtain ⟨-, -, r0, r1, h0, -⟩ := fact0 H z hz
  --> r0 : 0 < Rho z;  r1 : Rho z < 1;  h0 : 0 < Gap z 0
  have h1 : (Q z 0 - cutOp z 0) (shift (Gap z 0) (R a) - Rho z ^ Gap z 0 • R a) = 0 := ext_inner_right ℝ fun g => by
    --> g : Sig (Port z)
    --> ⊢ ⟪(Q z 0 - cutOp z 0) ((shift ↑(Gap z 0)) (R a) - Rho z ^ Gap z 0 • R a), g⟫ = ⟪0, g⟫
    rw [sub_apply, inner_sub_left, adj_cutOp H hz, adj_lineOp (ordered_main H hz), ← inner_sub_right]
    --> ⊢ ⟪(shift ↑(Gap z 0)) (R a) - Rho z ^ Gap z 0 • R a, (lineOp z 0 z) g - (cutOp z 0) g⟫ = ⟪0, g⟫
    refine Sig.inner_congr 0 fun x => ?_
    --> x : ℤ
    --> ⊢ ⟪↑((shift ↑(Gap z 0)) (R a) - Rho z ^ Gap z 0 • R a) x, ↑((lineOp z 0 z) g - (cutOp z 0) g) x⟫ = ⟪↑0 (x + 0), ↑g (x + 0)⟫
    by_cases hx : x < bound z 0
    --> hx : x < ↑(bound z 0)
    · simp (disch := omega) [cutOp_far g H hz 0]
    --> hx : ¬x < ↑(bound z 0)
    · simp (disch := omega) [hR, if_pos, add_comm x, add_sub_assoc, zpow_add₀ r0.ne', mul_smul]
  have h2 : 0 < Rho z ^ Gap z 0 := by positivity
  set e := (Q z 0 - cutOp z 0) (R a) - fluxSig z a
  --> ⊢ ‖e‖ ≤ Tol (Probe z a) / (1 - Rho z ^ Gap z 0)
  have h3 := norm_sub_norm_le e (Rho z ^ Gap z 0 • shift (-Gap z 0) e)
  --> h3 : ‖e‖ - ‖Rho z ^ Gap z 0 • (shift (-↑(Gap z 0))) e‖ ≤ ‖e - Rho z ^ Gap z 0 • (shift (-↑(Gap z 0))) e‖
  rw [norm_smul_of_nonneg h2.le, norm_shift] at h3
  --> h3 : ‖e‖ - Rho z ^ Gap z 0 * ‖e‖ ≤ ‖e - Rho z ^ Gap z 0 • (shift (-↑(Gap z 0))) e‖
  grw [le_div_iff₀' (sub_pos.2 (pow_lt_one₀ r0.le r1 h0.ne')), one_sub_mul, h3, ← probe_line H hz hR ha]
  --> ⊢ ‖e - Rho z ^ Gap z 0 • (shift (-↑(Gap z 0))) e‖ ≤ ‖(testOp z 0) (R a) - (fluxSig z a - Rho z ^ Gap z 0 • (shift (-↑(Gap z 0))) (fluxSig z a))‖
  have h4 := congrArg (shift (-Gap z 0)) h1
  --> h4 : (shift (-↑(Gap z 0))) ((Q z 0 - cutOp z 0) ((shift ↑(Gap z 0)) (R a) - Rho z ^ Gap z 0 • R a)) = (shift (-↑(Gap z 0))) 0
  refine (congrArg _ ?_).le
  --> ⊢ e - Rho z ^ Gap z 0 • (shift (-↑(Gap z 0))) e = (testOp z 0) (R a) - (fluxSig z a - Rho z ^ Gap z 0 • (shift (-↑(Gap z 0))) (fluxSig z a))
  simp [e, testOp, move, Q_shift _ H hz] at h4 ⊢
  --> h4 : (Q z 0) (R a) - Rho z ^ Gap z 0 • (shift (-↑(Gap z 0))) ((Q z 0) (R a)) - ((shift (-↑(Gap z 0))) ((cutOp z 0) ((shift ↑(Gap z 0)) (R a))) - Rho z ^ Gap z 0 • (shift (-↑(Gap z 0))) ((cutOp z 0) (R a))) = 0
  --> ⊢ (Q z 0) (R a) - (cutOp z 0) (R a) - fluxSig z a - Rho z ^ Gap z 0 • ((shift (-↑(Gap z 0))) ((Q z 0) (R a)) - (shift (-↑(Gap z 0))) ((cutOp z 0) (R a)) - (shift (-↑(Gap z 0))) (fluxSig z a)) = (shift (-↑(Gap z 0))) ((cutOp z 0) ((shift ↑(Gap z 0)) (R a))) - (cutOp z 0) (R a) - …
  linear_combination (norm := module) h4

lemma norm_null_le : ‖R a‖ ≤ 1 / (1 - Rho z) := by
  obtain ⟨-, -, r0, r1, -⟩ := fact0 H z hz
  --> r0 : 0 < Rho z;  r1 : Rho z < 1
  have h : R a - Rho z • shift (-1) (R a) = spike (bound z 0) (axis _ (Comp z a)) := by
    ext1 x
    --> x : ℤ  ⊢ ↑(R a - Rho z • (shift (-1)) (R a)) x = ↑(spike (↑(bound z 0)) (axis (Port z) (Comp z a))) x
    simp [hR]
    --> ⊢ ((if ↑(bound z 0) ≤ x then Rho z ^ (x - ↑(bound z 0)) • axis (Port z) (Comp z a) else 0) - if ↑(bound z 0) < x then Rho z • Rho z ^ (x + -1 - ↑(bound z 0)) • axis (Port z) (Comp z a) else 0) = if x = ↑(bound z 0) then axis (Port z) (Comp z a) else 0
    split_ifs <;> try omega
    --> h✝² : ↑(bound z 0) ≤ x;  h✝¹ : ↑(bound z 0) < x;  h✝ : ¬x = ↑(bound z 0)
    --> ⊢ Rho z ^ (x - ↑(bound z 0)) • axis (Port z) (Comp z a) - Rho z • Rho z ^ (x + -1 - ↑(bound z 0)) • axis (Port z) (Comp z a) = 0
    · rw [smul_smul, ← zpow_one_add₀ r0.ne', sub_eq_zero]; congr 2; /-> ⊢ x - ↑(bound z 0) = 1 + (x + -1 - ↑(bound z 0)) -/ ring
    --> h✝² : ↑(bound z 0) ≤ x;  h✝¹ : ¬↑(bound z 0) < x;  h✝ : x = ↑(bound z 0)
    --> ⊢ Rho z ^ (x - ↑(bound z 0)) • axis (Port z) (Comp z a) - 0 = axis (Port z) (Comp z a)
    all_goals simp [*]
  --> h : R a - Rho z • (shift (-1)) (R a) = spike (↑(bound z 0)) (axis (Port z) (Comp z a))
  grw [le_div_iff₀' (sub_pos.2 r1), one_sub_mul, ← norm_axis_le (n := Port z) (i := Comp z a), ← norm_spike (bound z 0), ← h,
    ← norm_sub_norm_le, norm_smul_of_nonneg r0.le, norm_shift]

lemma edge_line (h2 : 2 ≤ p) (hp : p < Offsets z + 2) (c : ℕ → ℝ) :
    Eps z * (‖cut (bound z 0 ≤ ·) f‖ ^ 2 + ∑ a ∈ range (Nulls z), c a ^ 2) ≤ ⟪Q z p f - cutOp z 0 f, f⟫ +
      ⟪∑ a ∈ range (Nulls z), c a • fluxSig z a, ∑ a ∈ range (Nulls z), c a • R a - (2 : ℝ) • f⟫ := by
  obtain ⟨p0, _⟩ := fact0 H z hz
  --> p0 : 0 < Port z
  --> right✝ : Port z ≤ DM ∧ 0 < Rho z ∧ Rho z < 1 ∧ 0 < Gap z 0 ∧ Gap z 0 ≤ bound z 0 ∧ 0 < Gap z 1 ∧ Gap z 1 ≤ Stop z 1 ∧ bound z 0 ≤ Reach z 0 0 ∧ Reach z 0 0 ≤ Stop z 0 ∧ Stop z 0 ≤ bound z 1 ∧ bound z 0 ≤ Stop z 1 ∧ Stop z 1 ≤ Reach z 1 0 ∧ Reach z 1 0 ≤ bound z 1 ∧ (∑ a ∈ range (Nulls z), Tol (Probe z a)) / (1 - Rho z ^ Gap z 0) * (2 + ↑(Nulls z) / (1 - Rho z)) < Eps z
  obtain ⟨-, e1, e2, -⟩ := fact2 H z hz p hp
  --> e1 : Prob (Test z p) = z;  e2 : Kind (Test z p) = p
  have h := test_line f H hz hp c
  --> h : 0 ≤ ⟪(testOp z p) f, f⟫ + ⟪(rest (Test z p)) (pack z p (Test z p) f c), pack z p (Test z p) f c⟫
  generalize Test z p = t at *
  --> t : ℕ;  e1 : Prob t = z;  e2 : Kind t = p
  --> h : 0 ≤ ⟪(testOp z p) f, f⟫ + ⟪(rest t) (pack z p t f c), pack z p t f c⟫
  have n : p ≠ 0 ∧ p ≠ 1 ∧ extra t = Nulls z := by grind only [extra]
  have h3 a : win z p (fluxSig z a) = fluxSig z a := cut_eq fun x hx => fluxSig_zero (by simp [first, sites, n] at hx; /-> a : ℕ;  x : ℤ;  hx : ↑(bound z 0) ≤ x → ↑(bound z 0) + ↑(bound z 1 - bound z 0) ≤ x  ⊢ x < ↑(bound z 0) ∨ ↑(Stop z 0) ≤ x -/ omega)
  have h4 a : vec _ (border t a) = pack z p t (-fluxSig z a) (⟪win z p (fluxSig z a), R ·⟫ / 2) := by
    unfold border corner
    --> ⊢ (vec (size t) fun i => if i < core t then -flux (Prob t) a i else (∑ j ∈ range (core t), flux (Prob t) a j * null (Prob t) (i - core t) j) / 2) = …
    simp [pack, win, ← sum_flat, first, n, core, e1, e2, ← flat_flux p0, ← flat_null H hz hR, flat]
  --> h4 : ∀ (a : ℕ), vec (size t) (border t a) = pack z p t (-fluxSig z a) fun x => ⟪(win z p) (fluxSig z a), R x⟫ / 2
  have h5 : cut (bound z 0 ≤ ·) f = win z p f + cut (bound z 1 ≤ ·) f := by
    ext1 x; simp [win, first, sites, n]; /-> x : ℤ  ⊢ (if ↑(bound z 0) ≤ x then ↑f x else 0) = (if ↑(bound z 0) ≤ x ∧ x < ↑(bound z 0) + ↑(bound z 1 - bound z 0) then ↑f x else 0) + if ↑(bound z 1) ≤ x then ↑f x else 0 -/ split_ifs <;> first | omega | simp
  have h6 := right_nonneg f H hz
  --> h6 : 0 ≤ ⟪(cutOp z 1 - Eps z • cut fun x => ↑(bound z 1) ≤ x) f, f⟫
  have h7 a (h : a ∈ range (Nulls z)) : nth (pack z p t f c) (core t + a) = c a := by simp [pack, size, n, mem_range.1 h]
  have h8 a : ⟪vec _ (border t a), pack z p t f c⟫ = ⟪fluxSig z a, ∑ a ∈ range (Nulls z), c a • R a - (2 : ℝ) • f⟫ / 2 := by
    simp [h4, inner_pack _ _ e1 e2, h3, n, inner_sub_right, inner_sum, inner_smul_right, sub_div, sum_div, mul_comm (c _),
      div_mul_eq_mul_div, neg_add_eq_sub]
  --> h8 : ∀ (a : ℕ), ⟪vec (size t) (border t a), pack z p t f c⟫ = ⟪fluxSig z a, ∑ a ∈ range (Nulls z), c a • R a - 2 • f⟫ / 2
  rw [← inner_cut_self, h5]
  --> ⊢ Eps z * (⟪(win z p) f + (cut fun x => ↑(bound z 1) ≤ x) f, f⟫ + ∑ a ∈ range (Nulls z), c a ^ 2) ≤ …
  simp +contextual [-inner_self_eq_norm_sq_to_K, rest, eps, e1, e2, n, testOp, move, cutOp_edge _ H hz h2, inner_sub_left, inner_add_left, inner_smul_left,
    sum_inner, inner_pack f f e1 e2, h7, h8, ← sq, mul_comm (c _), div_mul_eq_mul_div] at h h6 ⊢
  --> h : 0 ≤ ⟪(Q z p) f, f⟫ - ⟪(cutOp z 0) f, f⟫ - ⟪(cutOp z 1) f, f⟫ + (∑ x ∈ range (Nulls z), ⟪fluxSig z x, ∑ a ∈ range (Nulls z), c a • R a - 2 • f⟫ * c x - Eps z * (⟪(win z p) f, f⟫ + ∑ x ∈ range (Nulls z), c x ^ 2))
  --> h6 : Eps z * ⟪(cut fun x => ↑(bound z 1) ≤ x) f, f⟫ ≤ ⟪(cutOp z 1) f, f⟫
  --> ⊢ Eps z * (⟪(win z p) f, f⟫ + ⟪(cut fun x => ↑(bound z 1) ≤ x) f, f⟫ + ∑ a ∈ range (Nulls z), c a ^ 2) ≤ ⟪(Q z p) f, f⟫ - ⟪(cutOp z 0) f, f⟫ + ∑ x ∈ range (Nulls z), ⟪fluxSig z x, …⟫ * c x
  linarith only [h, h6]

lemma line_trunc (h2 : 2 ≤ p) (hp : p < Offsets z + 2) (c : ℕ → ℝ) (e : f = g + ∑ a ∈ range (Nulls z), c a • R a) :
    ⟪Q z 0 f, f⟫ ≤ ⟪Q z p f, f⟫ + ⟪Q z 0 g, g⟫ := by
  obtain ⟨-, -, -, -, -, -, -, -, -, -, -, -, -, -, hE⟩ := fact0 H z hz
  --> hE : (∑ a ∈ range (Nulls z), Tol (Probe z a)) / (1 - Rho z ^ Gap z 0) * (2 + ↑(Nulls z) / (1 - Rho z)) < Eps z
  have h := edge_line f H hz hR h2 hp c
  --> h : Eps z * (‖(cut fun x => ↑(bound z 0) ≤ x) f‖ ^ 2 + ∑ a ∈ range (Nulls z), c a ^ 2) ≤ ⟪(Q z p) f - (cutOp z 0) f, f⟫ + ⟪∑ a ∈ range (Nulls z), c a • fluxSig z a, ∑ a ∈ range (Nulls z), c a • R a - 2 • f⟫
  have hc : 0 ≤ ∑ a ∈ range (Nulls z), c a ^ 2 := by positivity
  rw [← Real.sq_sqrt (add_nonneg (sq_nonneg _) hc)] at h
  --> h : Eps z * √… ^ 2 ≤ …
  set s := √_
  have s1 : ‖cut (bound z 0 ≤ ·) f‖ ≤ s := Real.le_sqrt_of_sq_le (by linarith)
  have s2 {v : ℕ → Sig (Port z)} {b : ℕ → ℝ} (h : ∀ a < Nulls z, ‖v a‖ ≤ b a) :
      ‖∑ a ∈ range (Nulls z), c a • v a‖ ≤ s * ∑ a ∈ range (Nulls z), b a := by
    rw [mul_sum]
    --> ⊢ ‖∑ a ∈ range (Nulls z), c a • v a‖ ≤ ∑ i ∈ range (Nulls z), s * b i
    refine norm_sum_le_of_le _ fun a ha => ?_
    --> a : ℕ;  ha : a ∈ range (Nulls z)  ⊢ ‖c a • v a‖ ≤ s * b a
    grw [norm_smul, ← h a (mem_range.1 ha)]
    --> ⊢ ‖c a‖ * ‖v a‖ ≤ s * ‖v a‖
    gcongr
    --> ⊢ ‖c a‖ ≤ s
    exact Real.abs_le_sqrt (le_add_of_nonneg_of_le (sq_nonneg _) (single_le_sum (fun a _ => sq_nonneg (c a)) ha))
  have s3 := s2 fun a _ => norm_null_le (a := a) H hz hR
  --> s3 : ‖∑ a ∈ range (Nulls z), c a • R a‖ ≤ s * ∑ a ∈ range (Nulls z), 1 / (1 - Rho z)
  have s4 := s2 fun a => flux_err H hz hR
  --> s4 : ‖∑ a ∈ range (Nulls z), c a • ((Q z 0 - cutOp z 0) (R a) - fluxSig z a)‖ ≤ s * ∑ a ∈ range (Nulls z), Tol (Probe z a) / (1 - Rho z ^ Gap z 0)
  simp only [smul_sub, sum_sub_distrib, ← map_smul, ← map_sum, ← sum_div] at s4
  --> s4 : ‖(Q z 0 - cutOp z 0) (∑ x ∈ range (Nulls z), c x • R x) - ∑ x ∈ range (Nulls z), c x • fluxSig z x‖ ≤ s * ((∑ i ∈ range (Nulls z), Tol (Probe z i)) / (1 - Rho z ^ Gap z 0))
  generalize ∑ a ∈ range (Nulls z), c a • R a = r at *
  --> r : Sig (Port z);  e : f = g + r
  --> h : Eps z * s ^ 2 ≤ ⟪(Q z p) f - (cutOp z 0) f, f⟫ + ⟪∑ a ∈ range (Nulls z), c a • fluxSig z a, r - 2 • f⟫
  --> s3 : ‖r‖ ≤ s * ∑ a ∈ range (Nulls z), 1 / (1 - Rho z);  s4 : ‖(Q z 0 - cutOp z 0) r - …‖ ≤ …
  set G := ∑ a ∈ range (Nulls z), c a • fluxSig z a
  have s5 : ⟪(Q z 0 - cutOp z 0) r - G, f⟫ ≤ ‖(Q z 0 - cutOp z 0) r - G‖ * s := by
    grw [← s1, ← real_inner_le_norm, ← adj_cut _ _ _, cut_eq fun x hx => by
      --> x : ℤ;  hx : ¬↑(bound z 0) ≤ x  ⊢ ↑((Q z 0 - cutOp z 0) r - G) x = 0
      simp (disch := omega) [G, cutOp_far r H hz 0, fluxSig_zero]]
  have s6 := neg_le_of_abs_le ((abs_real_inner_le_norm ((Q z 0 - cutOp z 0) r - G) r).trans (by grw [s3]))
  --> s6 : -(‖(Q z 0 - cutOp z 0) r - G‖ * (s * ∑ a ∈ range (Nulls z), 1 / (1 - Rho z))) ≤ ⟪(Q z 0 - cutOp z 0) r - G, r⟫
  have s7 := mul_le_mul_of_nonneg_right s4 ((norm_nonneg _).trans s3)
  --> s7 : ‖(Q z 0 - cutOp z 0) r - G‖ * (s * ∑ a ∈ range (Nulls z), 1 / (1 - Rho z)) ≤ s * ((∑ i ∈ range (Nulls z), Tol (Probe z i)) / (1 - Rho z ^ Gap z 0)) * (s * ∑ a ∈ range (Nulls z), 1 / (1 - Rho z))
  have h1 := left_nonneg g H hz
  --> h1 : 0 ≤ ⟪(cutOp z 0) g, g⟫
  have a1 := (adj_lineOp (p := 0) (ordered_main H hz) f r).trans (real_inner_comm ..)
  --> a1 : ⟪(lineOp z 0 z) f, r⟫ = ⟪(lineOp z 0 z) r, f⟫
  have a2 := (adj_cutOp (p := 0) H hz f r).trans (real_inner_comm ..)
  --> a2 : ⟪(cutOp z 0) f, r⟫ = ⟪(cutOp z 0) r, f⟫
  obtain rfl := sub_eq_of_eq_add e
  --> e : f = f - r + r;  h1 : 0 ≤ ⟪(cutOp z 0) (f - r), f - r⟫
  --> ⊢ ⟪(Q z 0) f, f⟫ ≤ ⟪(Q z p) f, f⟫ + ⟪(Q z 0) (f - r), f - r⟫
  simp only [map_sub, sub_apply, inner_sub_left, inner_sub_right, inner_smul_right, sum_const, card_range, nsmul_eq_mul] at *
  --> s3 : ‖r‖ ≤ s * (↑(Nulls z) * (1 / (1 - Rho z)))
  --> h : Eps z * s ^ 2 ≤ ⟪(Q z p) f, f⟫ - ⟪(cutOp z 0) f, f⟫ + (⟪G, r⟫ - 2 * ⟪G, f⟫)
  --> s4 : ‖(Q z 0) r - (cutOp z 0) r - G‖ ≤ s * ((∑ i ∈ range (Nulls z), Tol (Probe z i)) / (1 - Rho z ^ Gap z 0))
  --> s5 : ⟪(Q z 0) r, f⟫ - ⟪(cutOp z 0) r, f⟫ - ⟪G, f⟫ ≤ ‖(Q z 0) r - (cutOp z 0) r - G‖ * s
  --> s6 : -(‖(Q z 0) r - (cutOp z 0) r - G‖ * (s * (↑(Nulls z) * (1 / (1 - Rho z))))) ≤ ⟪(Q z 0) r, r⟫ - ⟪(cutOp z 0) r, r⟫ - ⟪G, r⟫
  --> s7 : ‖(Q z 0) r - (cutOp z 0) r - G‖ * (s * (↑(Nulls z) * (1 / (1 - Rho z)))) ≤ … * (s * (↑(Nulls z) * (1 / (1 - Rho z))))
  --> h1 : 0 ≤ ⟪(cutOp z 0) f, f⟫ - ⟪(cutOp z 0) r, f⟫ - (⟪(cutOp z 0) f, r⟫ - ⟪(cutOp z 0) r, r⟫)
  --> ⊢ ⟪(Q z 0) f, f⟫ ≤ ⟪(Q z p) f, f⟫ + (⟪(Q z 0) f, f⟫ - ⟪(Q z 0) r, f⟫ - (⟪(Q z 0) f, r⟫ - ⟪(Q z 0) r, r⟫))
  linear_combination h + h1 + 2 * s5 + s6 + s7 + 2 * s * s4 + s ^ 2 * hE.le + a1 - a2

omit hR in
/-- The edge operator is nonnegative, even after adding exponentials `R` that cost nothing in the bulk. -/
theorem line (h2 : 2 ≤ p) (hp : p < Offsets z + 2) (c : ℕ → ℝ) (e : f = g + ∑ a ∈ range (Nulls z), c a • R a)
    (hR : ∀ a (x : ℤ), bound z 0 ≤ x → R a x = Rho z ^ x • axis _ (Comp z a)) :
    ⟪Q z 0 f, f⟫ ≤ ⟪Q z p f, f⟫ + ⟪Q z 0 g, g⟫ := by
  obtain ⟨-, -, r0, -⟩ := fact0 H z hz
  --> r0 : 0 < Rho z
  have h := line_trunc _ g H hz (R := fun a => (Rho z ^ bound z 0)⁻¹ • cut (bound z 0 ≤ ·) (R a))
    (by simp +contextual [hR, zpow_sub₀ r0.ne', smul_smul, inv_mul_eq_div]) h2 hp (c · * Rho z ^ bound z 0) rfl
  generalize e' : g + _ = f' at h
  --> f' : Sig (Port z)
  --> e' : g + ∑ a ∈ range (Nulls z), (c a * Rho z ^ bound z 0) • (Rho z ^ bound z 0)⁻¹ • (cut fun x => ↑(bound z 0) ≤ x) (R a) = f'
  --> h : ⟪(Q z 0) f', f'⟫ ≤ ⟪(Q z p) f', f'⟫ + ⟪(Q z 0) g, g⟫
  have h1 u : ⟪Q z p u - Q z 0 u, f⟫ = ⟪Q z p u - Q z 0 u, f'⟫ := Sig.inner_congr 0 fun x => by
    --> u : Sig (Port z);  x : ℤ
    --> ⊢ ⟪↑((Q z p) u - (Q z 0) u) x, ↑f x⟫ = ⟪↑((Q z p) u - (Q z 0) u) (x + 0), ↑f' (x + 0)⟫
    by_cases! hx : x < bound z 0
    --> hx : x < ↑(bound z 0)
    · simp [Q_agree (p := p) (x := x) u u H hz two_pos (by omega) (by simp) (by omega)]
    --> hx : ↑(bound z 0) ≤ x
    · simp [e, ← e', hx, smul_smul, r0.ne']
  have a p := (adj_lineOp (p := p) (ordered_main H hz) f f').trans (real_inner_comm ..)
  --> a : ∀ (p : ℕ), ⟪(lineOp z p z) f, f'⟫ = ⟪(lineOp z p z) f', f⟫
  simp only [inner_sub_left] at h1
  --> h1 : ∀ (u : Sig (Port z)), ⟪(Q z p) u, f⟫ - ⟪(Q z 0) u, f⟫ = ⟪(Q z p) u, f'⟫ - ⟪(Q z 0) u, f'⟫
  linarith [h1 f, h1 f', a 0, a p]

end
end Eng

end

section -- Eng.Space


/-! Signals that behave like a multiple of the vacuum `ρ ^ x • e` on the far left, with a renormalised pairing. -/

namespace Eng
open Finset
open scoped RealInnerProductSpace BoundedContinuousFunction

noncomputable section

variable {n : ℕ}

structure Fir (n : ℕ) where
  {ι : Type}
  s : Finset ι
  lag : ι → ℤ
  M : ι → Vec n →L[ℝ] Vec n

namespace Fir
variable (F : Fir n)

def op : Op n := ∑ i ∈ F.s, lift (F.M i) ∘L shift (F.lag i)

abbrev T : Fir n := ⟨F.s, (-F.lag ·), fun i => (F.M i).adjoint⟩

lemma op_val (f : Sig n) (x : ℤ) : F.op f x = ∑ i ∈ F.s, F.M i (f (x + F.lag i)) := by simp [op]

lemma op_shift (f : Sig n) (r : ℤ) : F.op (shift r f) = shift r (F.op f) := by ext1; /-> ⊢ ↑(F.op ((shift r) f)) x✝ = ↑((shift r) (F.op f)) x✝ -/ simp [op_val, add_right_comm]

lemma adj : Adj F.op F.T.op := fun f g => by
  --> ⊢ ⟪F.op f, g⟫ = ⟪f, F.T.op g⟫
  simp only [op, _root_.sum_apply, inner_sum, sum_inner]
  --> ⊢ ∑ i ∈ F.s, ⟪(lift (F.M i) ∘SL shift (F.lag i)) f, g⟫ = ∑ i ∈ F.s, ⟪f, (lift (ContinuousLinearMap.adjoint (F.M i)) ∘SL shift (-F.lag i)) g⟫
  exact sum_congr rfl fun i _ => Sig.inner_congr (F.lag i) (by simp [ContinuousLinearMap.adjoint_inner_right])

lemma exists_width : ∃ w : ℤ, ∀ i ∈ F.s, |F.lag i| ≤ w := ⟨_, fun _ => single_le_sum fun i _ => abs_nonneg (F.lag i)⟩

abbrev one (r : ℤ) (M : Vec n →L[ℝ] Vec n) : Fir n := ⟨{()}, fun _ => r, fun _ => M⟩

end Fir

structure Vacuum (n : ℕ) where
  ρ : ℝ
  e : Vec n
  pos : 0 < ρ
  lt : ρ < 1
  unit : ‖e‖ = 1

variable (V : Vacuum n)

def Vacuum.Eig (F : Fir n) (a : ℝ) : Prop := ∑ i ∈ F.s, V.ρ ^ F.lag i • F.M i V.e = a • V.e

lemma Vacuum.Eig.at {V : Vacuum n} {F a} (h : V.Eig F a) (x : ℤ) :
    ∑ i ∈ F.s, V.ρ ^ (x + F.lag i) • F.M i V.e = a • V.ρ ^ x • V.e := by
  rw [smul_comm, ← h]; /-> ⊢ ∑ i ∈ F.s, V.ρ ^ (x + F.lag i) • (F.M i) V.e = V.ρ ^ x • ∑ i ∈ F.s, V.ρ ^ F.lag i • (F.M i) V.e -/ simp [zpow_add₀ V.pos.ne', mul_smul, smul_sum]

def Vacuum.dec : Submodule ℝ (Sig n) where
  carrier := {f | Summable fun x => V.ρ ^ x • f x}
  zero_mem' := by simp
  add_mem' f g := by simpa using Summable.add f g
  smul_mem' c _ f := by simpa [smul_comm c] using Summable.const_smul c f

def Ext : Type := ℝ × V.dec
deriving AddCommGroup, Module ℝ

def Vacuum.Ω : Ext V := (1, 0)

/-- A multiplier that tends to `lim` on the left. -/
structure Gate where
  k : ℤ →ᵇ ℝ
  lim : ℝ
  sum : Summable fun x => (V.ρ ^ x) ^ 2 * (k x - lim)

variable {V}

lemma summable_bdd {E : Type} [NormedAddCommGroup E] [NormedSpace ℝ E] [FiniteDimensional ℝ E] {f : ℤ → E} (h : Summable f)
    (k : ℤ →ᵇ ℝ) : Summable fun x => k x • f x :=
  (h.norm.mul_left ‖k‖).of_norm_bounded fun x => by grw [norm_smul, k.norm_coe_le_norm]

def Gate.defect (κ : Gate V) : V.dec :=
  ⟨.mk (fun x => (κ.k x - κ.lim) • V.ρ ^ x • V.e) <| (summable_bdd κ.sum (κ.k - .const _ κ.lim)).congr fun x => by
    --> ⊢ (κ.k - BoundedContinuousFunction.const ℤ κ.lim) x • ((V.ρ ^ x) ^ 2 * (κ.k x - κ.lim)) = ‖(κ.k x - κ.lim) • V.ρ ^ x • V.e‖ ^ 2
    simp [norm_smul, V.unit, mul_pow, abs_of_pos V.pos]; ring, (κ.sum.smul_const V.e).congr fun x => by simp; /-> ⊢ ((V.ρ ^ x) ^ 2 * (κ.k x - κ.lim)) • V.e = V.ρ ^ x • (κ.k x - κ.lim) • V.ρ ^ x • V.e -/ module⟩

@[simps] def Gate.move (κ : Gate V) (r : ℤ) : Gate V where
  k := bdd (fun x => κ.k (x + r)) ⟨_, fun _ => κ.k.norm_coe_le_norm _⟩
  lim := κ.lim
  sum := (((Equiv.addRight r).summable_iff.2 κ.sum).div_const ((V.ρ ^ r) ^ 2)).congr fun x => by
    --> ⊢ ((fun x => (V.ρ ^ x) ^ 2 * (κ.k x - κ.lim)) ∘ ⇑(Equiv.addRight r)) x / (V.ρ ^ r) ^ 2 = (V.ρ ^ x) ^ 2 * ((bdd (fun x => κ.k (x + r)) ⋯) x - κ.lim)
    have := V.pos; simp [zpow_add₀ this.ne']; /-> this : 0 < V.ρ  ⊢ (V.ρ ^ x * V.ρ ^ r) ^ 2 * (κ.k (x + r) - κ.lim) / (V.ρ ^ r) ^ 2 = (V.ρ ^ x) ^ 2 * (κ.k (x + r) - κ.lim) -/ field_simp

namespace Ext

variable (X Y : Ext V) (a : ℝ) (x r : ℤ) (F : Fir n) (κ : Gate V)

def c : ℝ := X.1

def φ : Sig n := X.2

def mass : ℝ := ⟪V.e, ∑' x, V.ρ ^ x • X.φ x⟫

@[coe] def val : Vec n := X.φ x + X.c • V.ρ ^ x • V.e

instance : CoeFun (Ext V) fun _ => ℤ → Vec n := ⟨val⟩

lemma summable : Summable fun x => V.ρ ^ x • X.φ x := X.2.2

lemma ext' {X Y : Ext V} (h : X.c = Y.c) (e : X.φ = Y.φ) : X = Y := Prod.ext h (Subtype.ext e)

@[ext] lemma ext {X Y : Ext V} (h : X.c = Y.c) (e : ∀ x, X x = Y x) : X = Y := ext' h (Sig.ext (by simpa [val, h] using e))

@[simp] lemma c_zero : (0 : Ext V).c = 0 := rfl
@[simp] lemma c_add : (X + Y).c = X.c + Y.c := rfl
@[simp] lemma c_sub : (X - Y).c = X.c - Y.c := rfl
@[simp] lemma c_smul : (a • X).c = a * X.c := rfl
@[simp] lemma c_Ω : V.Ω.c = 1 := rfl
@[simp] lemma φ_zero : (0 : Ext V).φ = 0 := rfl
@[simp] lemma φ_add : (X + Y).φ = X.φ + Y.φ := rfl
@[simp] lemma φ_sub : (X - Y).φ = X.φ - Y.φ := rfl
@[simp] lemma φ_smul : (a • X).φ = a • X.φ := rfl
@[simp] lemma φ_Ω : V.Ω.φ = 0 := rfl
@[simp] lemma val_add : (X + Y) x = X x + Y x := by simp [val]; /-> ⊢ ↑X.φ x + ↑Y.φ x + (X.c + Y.c) • V.ρ ^ x • V.e = ↑X.φ x + X.c • V.ρ ^ x • V.e + (↑Y.φ x + Y.c • V.ρ ^ x • V.e) -/ module
@[simp] lemma val_sub : (X - Y) x = X x - Y x := by simp [val]; /-> ⊢ ↑X.φ x - ↑Y.φ x + (X.c - Y.c) • V.ρ ^ x • V.e = ↑X.φ x + X.c • V.ρ ^ x • V.e - (↑Y.φ x + Y.c • V.ρ ^ x • V.e) -/ module
@[simp] lemma val_smul : (a • X) x = a • X x := by simp [val, mul_smul]
@[simp] lemma val_Ω : V.Ω x = V.ρ ^ x • V.e := by simp [val]
@[simp] lemma mass_Ω : V.Ω.mass = 0 := by simp [mass]

@[simp] lemma c_sum {ι : Type} (s : Finset ι) (X : ι → Ext V) : (∑ i ∈ s, X i).c = ∑ i ∈ s, (X i).c := Prod.fst_sum

@[simp] lemma φ_sum {ι : Type} (s : Finset ι) (X : ι → Ext V) : (∑ i ∈ s, X i).φ = ∑ i ∈ s, (X i).φ :=
  map_sum (AddMonoidHom.mk' φ φ_add) _ _

@[simp] lemma mass_add : (X + Y).mass = X.mass + Y.mass := by simp [mass, X.summable.tsum_add Y.summable, inner_add_right]

@[simp] lemma mass_smul : (a • X).mass = a * X.mass := by simp [mass, smul_comm _ a, tsum_const_smul'', inner_smul_right]

@[simp] lemma mass_sub : (X - Y).mass = X.mass - Y.mass := by rw [eq_sub_iff_add_eq, ← mass_add, sub_add_cancel]

def pair : Ext V →ₗ[ℝ] Ext V →ₗ[ℝ] ℝ := by
  refine .mk₂ ℝ (fun X Y => ⟪X.φ, Y.φ⟫ + X.c * Y.mass + Y.c * X.mass) ?_ ?_ ?_ ?_ <;> intros <;>
    simp [inner_add_left, inner_add_right, inner_smul_left, inner_smul_right] <;> ring

lemma pair_eq : pair X Y = ⟪X.φ, Y.φ⟫ + X.c * Y.mass + Y.c * X.mass := rfl

lemma hasSum_pair : HasSum (fun x => ⟪X x, Y x⟫ - X.c * Y.c * (V.ρ ^ x) ^ 2) (pair X Y) := by
  have h (X : Ext V) (a : ℝ) := ((innerSL ℝ V.e).hasSum X.summable.hasSum).mul_left a
  --> h : ∀ (X : Ext V) (a : ℝ), HasSum (fun i => a * ((innerSL ℝ) V.e) (V.ρ ^ i • ↑X.φ i)) (a * ((innerSL ℝ) V.e) (∑' (b : ℤ), V.ρ ^ b • ↑X.φ b))
  refine (((X.φ.hasSum_inner Y.φ).add (h Y X.c)).add (h X Y.c)).congr_fun fun x => ?_
  --> x : ℤ
  --> ⊢ … = ⟪↑X.φ x, ↑Y.φ x⟫ + X.c * ((innerSL ℝ) V.e) (V.ρ ^ x • ↑Y.φ x) + Y.c * ((innerSL ℝ) V.e) (V.ρ ^ x • ↑X.φ x)
  simp [val, inner_add_left, inner_add_right, inner_smul_left, inner_smul_right, real_inner_comm V.e, norm_smul, V.unit,
    abs_of_pos V.pos]
  --> ⊢ ⟪↑X.φ x, ↑Y.φ x⟫ + X.c * (V.ρ ^ x * ⟪V.e, ↑Y.φ x⟫) + Y.c * (V.ρ ^ x * (⟪V.e, ↑X.φ x⟫ + X.c * V.ρ ^ x)) - X.c * Y.c * (V.ρ ^ x) ^ 2 = ⟪↑X.φ x, ↑Y.φ x⟫ + X.c * (V.ρ ^ x * ⟪V.e, ↑Y.φ x⟫) + Y.c * (V.ρ ^ x * ⟪V.e, ↑X.φ x⟫)
  ring

lemma hasSum_op : HasSum (fun x => V.ρ ^ x • F.op X.φ x) (∑ i ∈ F.s, V.ρ ^ (-F.lag i) • F.M i (∑' x, V.ρ ^ x • X.φ x)) := by
  simp only [F.op_val, smul_sum]
  --> ⊢ HasSum (fun x => ∑ x_1 ∈ F.s, V.ρ ^ x • (F.M x_1) (↑X.φ (x + F.lag x_1))) …
  refine hasSum_sum fun i _ => (((F.M i).hasSum ((Equiv.addRight (F.lag i)).hasSum_iff.2 X.summable.hasSum)).const_smul _).congr_fun ?_
  --> i : F.ι;  x✝ : i ∈ F.s
  --> ⊢ ∀ (x : ℤ), V.ρ ^ x • (F.M i) (↑X.φ (x + F.lag i)) = V.ρ ^ (-F.lag i) • (F.M i) (((fun x => V.ρ ^ x • ↑X.φ x) ∘ ⇑(Equiv.addRight (F.lag i))) x)
  simp [-zpow_neg, smul_smul, ← zpow_add₀ V.pos.ne']

/-- The filter `F`, which multiplies the vacuum by `a`. -/
def filt : Module.End ℝ (Ext V) :=
  .prodMap (.mulLeft ℝ a) (F.op.toLinearMap.restrict fun f h => (hasSum_op (0, ⟨f, h⟩) F).summable)

def mult : Module.End ℝ (Ext V) := .prod (.mulLeft ℝ κ.lim ∘ₗ .fst ℝ ℝ V.dec) <| .coprod (.toSpanSingleton ℝ _ κ.defect) <|
  (mul κ.k).toLinearMap.restrict fun f h => (summable_bdd h κ.k).congr fun x => by rw [smul_comm, ← mul_val]; /-> ⊢ V.ρ ^ x • ↑((mul κ.k) f) x = V.ρ ^ x • ↑(↑(mul κ.k) f) x -/ rfl

def sh : Module.End ℝ (Ext V) := filt (V.ρ ^ r) (.one r 1)

lemma sh_eq : sh r = filt (V := V) (V.ρ ^ r) (.one r 1) := rfl

@[simp] lemma c_filt : (filt a F X).c = a * X.c := rfl
@[simp] lemma φ_filt : (filt a F X).φ = F.op X.φ := rfl
@[simp] lemma c_mult : (mult κ X).c = κ.lim * X.c := rfl
@[simp] lemma c_sh : (sh r X).c = V.ρ ^ r * X.c := rfl
@[simp] lemma φ_sh : (sh r X).φ = shift r X.φ := by ext1; /-> ⊢ ↑((sh r) X).φ x✝ = ↑((shift r) X.φ) x✝ -/ simp [sh, Fir.op_val]
@[simp] lemma val_sh : sh r X x = X (x + r) := by simp [val, zpow_add₀ V.pos.ne']; /-> ⊢ (V.ρ ^ r * X.c) • V.ρ ^ x • V.e = X.c • (V.ρ ^ x * V.ρ ^ r) • V.e -/ module

@[simp] lemma val_mult : mult κ X x = κ.k x • X x := by
  simp [val, show (mult κ X).φ = X.c • κ.defect.1 + mul κ.k X.φ from rfl, Gate.defect]; /-> ⊢ X.c • (κ.k x - κ.lim) • V.ρ ^ x • V.e + κ.k x • ↑X.φ x + (κ.lim * X.c) • V.ρ ^ x • V.e = κ.k x • ↑X.φ x + κ.k x • X.c • V.ρ ^ x • V.e -/ module

variable {a F} {b : ℝ}

lemma val_filt (h : V.Eig F a) : filt a F X x = ∑ i ∈ F.s, F.M i (X (x + F.lag i)) := by
  simp [val, F.op_val, sum_add_distrib, ← smul_sum, h.at]; /-> ⊢ (a * X.c) • V.ρ ^ x • V.e = X.c • a • V.ρ ^ x • V.e -/ module

lemma mass_filt (h : V.Eig F.T b) : (filt a F X).mass = b * X.mass := by
  rw [mass, φ_filt, (hasSum_op X F).tsum_eq, mass, ← real_inner_smul_left, ← h]
  --> ⊢ ⟪V.e, ∑ i ∈ F.s, V.ρ ^ (-F.lag i) • (F.M i) (∑' (x : ℤ), V.ρ ^ x • ↑X.φ x)⟫ = ⟪∑ i ∈ F.T.s, V.ρ ^ F.T.lag i • (F.T.M i) V.e, ∑' (x : ℤ), V.ρ ^ x • ↑X.φ x⟫
  simp [inner_sum, sum_inner, inner_smul_left, inner_smul_right, ContinuousLinearMap.adjoint_inner_left]

lemma pair_filt (ha : V.Eig F a) (hb : V.Eig F.T b) : pair (filt a F X) Y = pair X (filt b F.T Y) := by
  simp [pair_eq, F.adj _ _, mass_filt X hb, mass_filt Y (F := F.T) (b := a) (by simpa [Vacuum.Eig] using ha)]; /-> ⊢ ⟪X.φ, F.T.op Y.φ⟫ + a * X.c * Y.mass + Y.c * (b * X.mass) = ⟪X.φ, F.T.op Y.φ⟫ + X.c * (a * Y.mass) + b * Y.c * X.mass -/ ring

lemma pair_mult : pair (mult κ X) Y = pair X (mult κ Y) :=
  (hasSum_pair ..).unique ((hasSum_pair ..).congr_fun fun x => by simp [inner_smul_left, inner_smul_right]; ring_nf; /-> ⊢ True ∨ V.ρ ^ x = 0 -/ simp)

@[simp] lemma pair_sh : pair (sh r X) (sh r Y) = pair X Y :=
  (hasSum_pair ..).unique (((Equiv.addRight r).hasSum_iff.2 (hasSum_pair ..)).congr_fun fun x => by
    --> ⊢ ⟪↑((sh r) X) x, ↑((sh r) Y) x⟫ - ((sh r) X).c * ((sh r) Y).c * (V.ρ ^ x) ^ 2 = ((fun x => ⟪↑X x, ↑Y x⟫ - X.c * Y.c * (V.ρ ^ x) ^ 2) ∘ ⇑(Equiv.addRight r)) x
    simp [zpow_add₀ V.pos.ne']; /-> ⊢ V.ρ ^ r * X.c * (V.ρ ^ r * Y.c) * (V.ρ ^ x) ^ 2 = X.c * Y.c * (V.ρ ^ x * V.ρ ^ r) ^ 2 -/ ring)

lemma filt_sh : filt a F (sh r X) = sh r (filt a F X) := ext' (mul_left_comm ..) (by simp [F.op_shift])

lemma mult_sh : mult κ (sh (-r) X) = sh (-r) (mult (κ.move r) X) := ext (mul_left_comm ..) (by simp)

attribute [irreducible] c φ mass pair filt mult sh

end Ext
end
end Eng

end

section -- Eng.Dense


/-! An injective one-sided filter has dense range. -/

namespace Eng
open Finset Polynomial Filter Topology
open scoped RealInnerProductSpace

lemma eq_zero_of_recurrence {p : ℂ[X]} (hp : p ≠ 0) {u : ℤ → ℂ} (hu : Tendsto u cofinite (𝓝 0))
    (h : aeval (LinearMap.funLeft ℂ ℂ (· + 1 : ℤ → ℤ)) p u = 0) : u = 0 := by
  rw [(IsAlgClosed.splits p).eq_prod_roots] at h
  --> h : (… (C p.leadingCoeff * (Multiset.map (fun x => X - C x) p.roots).prod)) u = 0
  generalize p.roots = s at h
  --> s : Multiset ℂ;  h : (… (C p.leadingCoeff * (Multiset.map (fun x => X - C x) s).prod)) u = 0
  induction s using Multiset.induction generalizing u with
  --> h : (… (C p.leadingCoeff * (Multiset.map (fun x => X - C x) 0).prod)) u = 0
  | empty => simpa [hp] using h
  | cons c s ih =>
    --> c : ℂ
    --> ih : ∀ {u : ℤ → ℂ}, Tendsto u cofinite (𝓝 0) → ((aeval (LinearMap.funLeft ℂ ℂ fun x => x + 1)) (C p.leadingCoeff * (Multiset.map (fun x => X - C x) s).prod)) u = 0 → u = 0
    --> h : (… (C p.leadingCoeff * (Multiset.map (fun x => X - C x) (c ::ₘ s)).prod)) u = 0
    rw [Multiset.map_cons, Multiset.prod_cons, mul_comm (X - _), ← mul_assoc, map_mul] at h
    --> h : (… (C p.leadingCoeff * (Multiset.map (fun x => X - C x) s).prod) * (aeval (LinearMap.funLeft ℂ ℂ fun x => x + 1)) (X - C c)) u = 0
    have e x : u (x + 1) = c * u x := sub_eq_zero.1 (congrFun (ih (u := fun x => u (x + 1) - c * u x)
      (by simpa using (hu.comp (add_left_injective 1).tendsto_cofinite).sub (hu.const_mul c))
      ((congrArg _ (by ext; simp)).trans h)) x)
    have h0 := hu.norm
    --> h0 : Tendsto (fun x => ‖u x‖) cofinite (𝓝 ‖0‖)
    rw [norm_zero, Int.cofinite_eq, tendsto_sup] at h0
    --> h0 : Tendsto (fun x => ‖u x‖) atBot (𝓝 0) ∧ Tendsto (fun x => ‖u x‖) atTop (𝓝 0)
    refine funext fun x => norm_le_zero_iff.1 ((le_total ‖c‖ 1).elim (fun hc => ?_) fun hc => ?_)
    --> x : ℤ;  hc : ‖c‖ ≤ 1  ⊢ ‖u x‖ ≤ 0
    · exact (antitone_int_of_succ_le fun x => by grw [e, norm_mul, hc, one_mul]).ge_of_tendsto h0.1 x
    --> x : ℤ;  hc : 1 ≤ ‖c‖  ⊢ ‖u x‖ ≤ 0
    · exact (monotone_int_of_le_succ fun x => by grw [e, norm_mul, ← hc, one_mul]).ge_of_tendsto h0.2 x

theorem denseRange_fir {n k : ℕ} {σ : ℤ} (hσ : σ ≠ 0) {M : ℕ → Vec n →L[ℝ] Vec n} {U : Fir n} (hU : U = ⟨range k, (· * σ), M⟩)
    (inj : ∀ f, U.op f = 0 → f = 0) : DenseRange U.op := by
  have hS (r : ℕ) f : (shift σ ^ r : Op n) f = shift (r * σ) f := by induction r generalizing f <;> simp [pow_succ, add_mul, *]
  generalize (shift σ : Op n) = S at hS
  --> S : Op n;  hS : ∀ (r : ℕ) (f : Sig n), (S ^ r) f = (shift (↑r * σ)) f
  obtain ⟨E, hE⟩ : ∃ E : Fin n → Sig n, ∀ i, E i = spike 0 (axis n i) := ⟨_, fun _ => rfl⟩
  obtain ⟨P, hP⟩ : ∃ P : Matrix (Fin n) (Fin n) ℝ[X], ∀ i j, P i j = ∑ r ∈ range k, nth (M r (axis n j)) i • X ^ r := ⟨.of _, fun _ _ => rfl⟩
  have h1 (p : ℝ[X]) f : U.op (aeval S p f) = aeval S p (U.op f) := by simp [aeval_eq_sum_range, hS, U.op_shift]
  have h2 j : U.op (E j) = ∑ i, aeval S (P i j) (E i) := by
    ext x i hi
    --> x : ℤ;  i : ℕ;  hi : i < n  ⊢ nth (↑(U.op (E j)) x) i = nth (↑(∑ i, ((aeval S) (P i j)) (E i)) x) i
    rw [Sig.val_sum, nth_sum, Fintype.sum_eq_single ⟨i, hi⟩ (by simp +contextual [hP, hS, hE, Fin.ext_iff, eq_comm])]
    --> ⊢ nth (↑(U.op (E j)) x) i = nth (↑(((aeval S) (P ⟨i, hi⟩ j)) (E ⟨i, hi⟩)) x) i
    subst hU
    --> inj : ∀ (f : Sig n), { ι := ℕ, s := range k, lag := fun x => ↑x * σ, M := M }.op f = 0 → f = 0
    --> h1 : ∀ (p : ℝ[X]) (f : Sig n), { ι := ℕ, s := range k, lag := fun x => ↑x * σ, M := M }.op (((aeval S) p) f) = ((aeval S) p) ({ ι := ℕ, s := range k, lag := fun x => ↑x * σ, M := M }.op f)
    --> ⊢ nth (↑({ ι := ℕ, s := range k, lag := fun x => ↑x * σ, M := M }.op (E j)) x) i = …
    simp [hP, hS, hE, Fir.op_val, hi, apply_ite (M _)]
  have h3 (v : Fin n → ℝ[X]) : U.op (∑ j, aeval S (v j) (E j)) = ∑ i, aeval S (P.mulVec v i) (E i) := by
    simp [h1, h2, Matrix.mulVec, dotProduct, mul_comm _ (v _)]
    --> ⊢ ∑ x, ∑ x_1, ((aeval S) (v x)) (((aeval S) (P x_1 x)) (E x_1)) = ∑ x, ∑ x_1, ((aeval S) (v x_1)) (((aeval S) (P x x_1)) (E x))
    exact sum_comm
  have h4 : P.det ≠ 0 := fun h => by
    --> h : P.det = 0  ⊢ False
    obtain ⟨v, h0, hv⟩ := Matrix.exists_mulVec_eq_zero_iff.2 h
    --> v : Fin n → ℝ[X];  h0 : v ≠ 0;  hv : P.mulVec v = 0
    refine h0 (funext fun i => Polynomial.ext fun r => ?_)
    --> i : Fin n;  r : ℕ  ⊢ (v i).coeff r = (0 i).coeff r
    have := congrArg (fun f : Sig n => nth (f (-(r * σ))) i) (inj _ ((h3 v).trans (by simp [hv])))
    --> this : nth (↑(∑ j, ((aeval S) (v j)) (E j)) (-(↑r * σ))) ↑i = nth (↑0 (-(↑r * σ))) ↑i
    simp [aeval_eq_sum_range, hS, hE, neg_add_eq_zero, hσ, Fin.val_inj] at this
    --> this : (∑ x, if r ≤ (v x).natDegree then if i = x then (v x).coeff r else 0 else 0) = 0
    rw [Fintype.sum_eq_single i (by clear * -; grind)] at this
    --> this : (if r ≤ (v i).natDegree then if i = i then (v i).coeff r else 0 else 0) = 0
    exact (le_or_gt r _).elim (by simpa using this) coeff_eq_zero_of_natDegree_lt
  refine (Submodule.dense_iff_topologicalClosure_eq_top (s := U.op.range)).2
    (Submodule.topologicalClosure_eq_top_iff.2 ((Submodule.eq_bot_iff _).2 fun g hg => ?_))
  --> g : Sig n;  hg : g ∈ (↑U.op).rangeᗮ  ⊢ g = 0
  ext x i hi
  --> x : ℤ;  i : ℕ;  hi : i < n  ⊢ nth (↑g x) i = nth (↑0 x) i
  have h5 := h3 (P.cramer (Pi.single ⟨i, hi⟩ 1))
  --> h5 : U.op (∑ j, ((aeval S) (P.cramer (Pi.single ⟨i, hi⟩ 1) j)) (E j)) = ∑ i_1, ((aeval S) (P.mulVec (P.cramer (Pi.single ⟨i, hi⟩ 1)) i_1)) (E i_1)
  rw [Matrix.mulVec_cramer, eq_comm, Fintype.sum_eq_single ⟨i, hi⟩ (by simp +contextual)] at h5
  --> h5 : ((aeval S) ((P.det • Pi.single ⟨i, hi⟩ 1) ⟨i, hi⟩)) (E ⟨i, hi⟩) = …
  have h6 : Tendsto g cofinite (𝓝 0) :=
    tendsto_zero_iff_norm_tendsto_zero.2 (by simpa using g.hasSum_norm.summable.tendsto_cofinite_zero.sqrt)
  have h7 := ((h6.comp (Function.Injective.tendsto_cofinite (f := (x - · * σ)) fun _ _ => by simp [hσ])).inner (𝕜 := ℝ)
    (tendsto_const_nhds (x := axis n i))).ofReal
  --> h7 : Tendsto (fun x_1 => ↑⟪(↑g ∘ fun x_2 => x - x_2 * σ) x_1, axis n i⟫) cofinite (𝓝 ↑⟪0, axis n i⟫)
  rw [inner_zero_left] at h7
  --> h7 : Tendsto (fun x_1 => ↑⟪(↑g ∘ fun x_2 => x - x_2 * σ) x_1, axis n i⟫) cofinite (𝓝 ↑0)
  simpa using congrFun (eq_zero_of_recurrence (Polynomial.map_ne_zero (f := algebraMap ℝ ℂ) h4) h7 (funext fun y => by
    --> y : ℤ
    --> ⊢ ((aeval (LinearMap.funLeft ℂ ℂ fun x => x + 1)) (Polynomial.map (algebraMap ℝ ℂ) P.det)) (fun x_1 => ↑⟪(↑g ∘ fun x_2 => x - x_2 * σ) x_1, axis n i⟫) y = 0 y
    have := congrArg Complex.ofReal (hg (shift (y * σ - x) _) ⟨_, (U.op_shift _ _).trans (congrArg _ h5.symm)⟩)
    --> this : ↑⟪(shift (y * σ - x)) (((aeval S) ((P.det • Pi.single ⟨i, hi⟩ 1) ⟨i, hi⟩)) (E ⟨i, hi⟩)), g⟫ = ↑0
    have e (r : ℕ) (u : ℤ → ℂ) : (LinearMap.funLeft ℂ ℂ (· + 1 : ℤ → ℤ) ^ r) u y = u (y + r) := by
      clear * -; induction r generalizing u <;> simp [pow_succ, add_assoc, *]
    rw [aeval_map_algebraMap]
    --> ⊢ (… P.det) … y = 0 y
    simp [aeval_eq_sum_range, hS, hE, e, sum_inner, inner_smul_left, adj_shift _ _ _] at this ⊢
    --> this : ∑ x_1 ∈ range (P.det.natDegree + 1), ↑(P.det.coeff x_1) * ↑(nth (↑g (-(↑x_1 * σ) + (x - y * σ))) i) = 0
    --> ⊢ ∑ x_1 ∈ range (P.det.natDegree + 1), ↑(P.det.coeff x_1) * ↑(nth (↑g (x - (y + ↑x_1) * σ)) i) = 0
    convert this using 7; ring)) 0

end Eng

end

section -- Eng.Wiring



/-! What the circuit of `star.py` computes, edge by edge. -/

namespace Eng
open Finset Numerics
open scoped RealInnerProductSpace BoundedContinuousFunction

noncomputable section

theorem inner_wire {n ne h : ℕ} {tl hd} {E : ℕ → ℕ → Op n} (hG : Acyclic ne (2 * h + 1) tl hd) (hE : ∀ e, Adj (E e 1) (E e 0))
    (hs : ∀ e < ne, tl e 0 ≤ h) (f : Sig n) : ⟪wire ne tl hd E (2 * h + 1) f, f⟫ = ∑ e ∈ range ne,
      if tl e 1 ≤ h then 2 * ⟪wire ne tl hd E (tl e 1) f, E e 0 (wire ne tl hd E (tl e 0) f)⟫ else 0 := by
  have := wire_pair (E := E) hG f fun v => (if v ≤ h then -1 else 1 : ℝ) • wire ne tl hd E v f
  --> this : ∑ v ∈ range (2 * h + 1 + 1), ⟪(wire ne tl hd E v) f, (if 2 * h + 1 - v ≤ h then -1 else 1) • (wire ne tl hd E (2 * h + 1 - v)) f⟫ = ⟪f, (if 2 * h + 1 ≤ h then -1 else 1) • (wire ne tl hd E (2 * h + 1)) f⟫ + ∑ e ∈ range ne, ∑ k ∈ range 2, ⟪(E e k) ((wire ne tl hd E (tl e k)) f), (if tl e (1 - k) ≤ h then -1 else 1) • (wire ne tl hd E (tl e (1 - k))) f⟫
  rw [self_eq_neg.1 ((sum_flip _).symm.trans (.trans (sum_congr rfl fun v hv => ?_) (sum_neg_distrib _))), eq_comm,
    add_eq_zero_iff_eq_neg, if_neg (by omega), one_smul, real_inner_comm, ← sum_neg_distrib] at this
  --> this : ⟪(wire ne tl hd E (2 * h + 1)) f, f⟫ = ∑ x ∈ range ne, -∑ k ∈ range 2, ⟪(E x k) ((wire ne tl hd E (tl x k)) f), (if tl x (1 - k) ≤ h then -1 else 1) • (wire ne tl hd E (tl x (1 - k))) f⟫
  · refine this.trans (sum_congr rfl fun e he => ?_)
    --> e : ℕ;  he : e ∈ range ne
    --> ⊢ -∑ k ∈ range 2, ⟪(E e k) ((wire ne tl hd E (tl e k)) f), (if tl e (1 - k) ≤ h then -1 else 1) • (wire ne tl hd E (tl e (1 - k))) f⟫ = …
    simp [sum_range_succ, hs e (mem_range.1 he), hE e _ _, real_inner_comm _ (E e 0 _)]
    --> ⊢ … + -⟪if tl e 1 ≤ h then -(wire ne tl hd E (tl e 1)) f else (wire ne tl hd E (tl e 1)) f, (E e 0) ((wire ne tl hd E (tl e 0)) f)⟫ = if tl e 1 ≤ h then 2 * ⟪(wire ne tl hd E (tl e 1)) f, (E e 0) ((wire ne tl hd E (tl e 0)) f)⟫ else 0
    split_ifs <;> simp [two_mul]
  --> v : ℕ;  hv : v ∈ range (2 * h + 1 + 1)
  --> ⊢ ⟪(wire ne tl hd E (2 * h + 1 - v)) f, (if 2 * h + 1 - (2 * h + 1 - v) ≤ h then -1 else 1) • (wire ne tl hd E (2 * h + 1 - (2 * h + 1 - v))) f⟫ = -⟪(wire ne tl hd E v) f, (if 2 * h + 1 - v ≤ h then -1 else 1) • (wire ne tl hd E (2 * h + 1 - v)) f⟫
  · rw [mem_range] at hv
    --> hv : v < 2 * h + 1 + 1
    rw [Nat.sub_sub_self (by omega), real_inner_comm]
    --> ⊢ ⟪(if v ≤ h then -1 else 1) • (wire ne tl hd E v) f, (wire ne tl hd E (2 * h + 1 - v)) f⟫ = …
    split_ifs <;> first | omega | simp

variable (z : ℕ)

abbrev fir (f o : ℕ) : Fir (SD z) := ⟨range (taps z f), (· * (1 - 2 * o)), fun r => mat (SD z) (SD z) (entry (Filt z f + r) o)⟩

def up : Sig (SD z) →L[ℝ] Sig DM := lift (resize DM)

def put (a : ℕ) : Sig (SD z) →L[ℝ] Sig (Port z) :=
  lift (mat (Port z) (SD z) fun i j => if a * SD z ≤ i then if j = i - a * SD z then 1 else 0 else 0)

def sem (k : ℕ → ℤ →ᵇ ℝ) (c : ℕ) (f : Sig (SD z)) : Sig (SD z) :=
  let g f := if c / 10 % 10 = 0 then f else mul (k (c / 10 % 10 - 1)) f
  if c / 1000 % 10 = 8 then (Ratio z 0 : ℝ) • (f - (Rho z)⁻¹ • g (shift 1 f)) else factor z (c % 10) 0 •
    g (if c / 1000 % 10 = 7 then f else (fir z (c / 1000 % 10) (if c / 100 % 10 = 2 then FlipU z else c / 100 % 10)).op f)

def Feeds (p : ℕ) (k : ℕ → ℤ →ᵇ ℝ) : Prop :=
  (∀ g < 5, ∀ x, k g x = if p < 2 then gate z p g 0 else profile z (p - 2) g x.toNat) ∧
    ∀ x, k 5 x = if p = 0 ∨ p ≠ 1 ∧ x < Anchor z then 1 else 0

variable {z} {p e a i o : ℕ} {k : ℕ → ℤ →ᵇ ℝ} (f g : Sig (SD z))

lemma nth_put (x : ℤ) : nth (put z a f x) i = if i < 2 * SD z ∧ a * SD z ≤ i then nth (f x) (i - a * SD z) else 0 := by
  simp [put, nth_mat]; /-> ⊢ (if i < Port z then if a * SD z ≤ i then if i - a * SD z < SD z then nth (↑f x) (i - a * SD z) else 0 else 0 else 0) = … -/ grind [nth_of_le, Port]

lemma code_cases : ∀ e < 45, code e / 1000000 ≤ 30 ∧ code e / 10000 % 100 < 61 ∧ (e = 25 ∨ e = 26 ∨
    0 < code e / 1000000 ∧ 2 < code e / 10000 % 100 ∧
    (code e / 1000 % 10 < 5 ∧ code e / 100 % 10 < 3 ∧ code e / 10 % 10 < 6 ∧ (code e / 10 % 10 = 0 ∨ code e / 100 % 10 = 0) ∧ code e % 10 < 7 ∨
    code e / 1000 % 10 = 7 ∧ code e / 100 % 10 = 0 ∧ code e / 10 % 10 < 6 ∨
    code e / 1000 % 10 = 8 ∧ code e / 100 % 10 = 0 ∧ code e % 10 = 7 ∧ (code e / 10 % 10 = 0 ∨ code e / 10 % 10 = 6))) := by
  decide +kernel

variable (H : Facts) (hz : z < NZ)
include H hz

lemma SD_bounds : 0 < SD z ∧ 2 * SD z ≤ DM := by have := fact0 H z hz; unfold Port at this; /-> this : 0 < 2 * SD z ∧ 2 * SD z ≤ DM ∧ 0 < Rho z ∧ Rho z < 1 ∧ 0 < Gap z 0 ∧ Gap z 0 ≤ bound z 0 ∧ 0 < Gap z 1 ∧ Gap z 1 ≤ Stop z 1 ∧ bound z 0 ≤ Reach z 0 0 ∧ Reach z 0 0 ≤ Stop z 0 ∧ Stop z 0 ≤ bound z 1 ∧ bound z 0 ≤ Stop z 1 ∧ Stop z 1 ≤ Reach z 1 0 ∧ Reach z 1 0 ≤ bound z 1 ∧ (∑ a ∈ range (Nulls z), Tol (Probe z a)) / (1 - Rho z ^ Gap z 0) * (2 + ↑(Nulls z) / (1 - Rho z)) < Eps z -/ omega

lemma inner_up : ⟪up z f, up z g⟫ = ⟪f, g⟫ :=
  Sig.inner_congr 0 fun x => by simp [up, adj_resize _ _, resize_resize (show SD z ≤ DM by have := SD_bounds H hz; /-> this : 0 < SD z ∧ 2 * SD z ≤ DM -/ omega)]

lemma dim_Filt {r : ℕ} (hi : i < 7) (hr : r < taps z i) :
    Filt z i + r ≠ 0 ∧ dim (Filt z i + r) 0 = SD z ∧ dim (Filt z i + r) 1 = if i < 5 then SD z else SD z + SD z := by
  obtain ⟨h1, h2⟩ := fact8 H z hz i hi
  --> h1 : 0 < Filt z i
  --> h2 : ∀ r < taps z i, Dim (Filt z i + r) 0 = SD z ∧ Dim (Filt z i + r) 1 = if i < 5 then SD z else 2 * SD z
  have := SD_bounds H hz
  --> this : 0 < SD z ∧ 2 * SD z ≤ DM
  simp only [dim, h2 r hr]; /-> ⊢ Filt z i + r ≠ 0 ∧ min (SD z) DM = SD z ∧ min (if i < 5 then SD z else 2 * SD z) DM = if i < 5 then SD z else SD z + SD z -/ split_ifs <;> omega

lemma edge_put (ha : a < 2) : halves z p 2 (25 + a) 0 (lift (resize DM) (put z 0 f + put z 1 g)) = up z (if a = 0 then f else g) := by
  have h := dim_Filt (i := 5 + a) (r := 0) H hz (by omega) (by grind [taps])
  --> h : Filt z (5 + a) + 0 ≠ 0 ∧ dim (Filt z (5 + a) + 0) 0 = SD z ∧ dim (Filt z (5 + a) + 0) 1 = if 5 + a < 5 then SD z else SD z + SD z
  obtain ⟨-, hD⟩ := SD_bounds H hz
  --> hD : 2 * SD z ≤ DM
  ext x i hi
  --> x : ℤ;  i : ℕ;  hi : i < DM
  --> ⊢ nth (↑((halves z p 2 (25 + a) 0) …) x) i = nth (↑((up z) (if a = 0 then f else g)) x) i
  have h2 j (h : j ∈ range (SD z)) : j < SD z ∧ j < DM ∧ SD z + j < DM ∧ j < 2 * SD z ∧ SD z + j < 2 * SD z ∧ ¬SD z ≤ j := by
    rw [mem_range] at h; /-> h : j < SD z -/ omega
  interval_cases a <;> simp at h <;>
    simp [-map_add, halves, edge, Taps, turn, Flip, Mat, coef, Chan, Vary, hz, code, taps, factor, matrix, h, nth_mat, hi, up, entry] <;>
    split_ifs with h1 <;> try rw [nth_of_le _ (not_lt.1 h1)]
  --> ha : 0 < 2;  h : ¬Filt z 5 = 0 ∧ dim (Filt z 5) 0 = SD z ∧ dim (Filt z 5) 1 = SD z + SD z
  --> h1 : i < SD z
  --> ⊢ (∑ x_1 ∈ range (SD z + SD z), if x_1 < DM then ent (Filt z 5) i x_1 * (nth (↑((put z 0) f) x) x_1 + nth (↑((put z 1) g) x) x_1) else 0) = nth (↑f x) i
  all_goals
    rw [sum_range_add, ← sum_add_distrib, sum_eq_single_of_mem i (mem_range.2 h1) fun j hj h => ?_]
    · simp [(fact9 H z hz i h1 i h1).2.2.2, nth_put, h2 i (mem_range.2 h1), nth_of_le]
    · simp [(fact9 H z hz i h1 j (h2 j hj).1).2.2.2, h.symm]

lemma edge_up (hk : Feeds z p k) (he : e < 45) (h : e ≠ 25 ∧ e ≠ 26) : halves z p 2 e 0 (up z f) = up z (sem z k (code e) f) := by
  obtain ⟨-, -, h⟩ := ((code_cases e he).2.2.resolve_left h.1).resolve_left h.2
  --> h : code e / 1000 % 10 < 5 ∧ code e / 100 % 10 < 3 ∧ code e / 10 % 10 < 6 ∧ (code e / 10 % 10 = 0 ∨ code e / 100 % 10 = 0) ∧ code e % 10 < 7 ∨ code e / 1000 % 10 = 7 ∧ code e / 100 % 10 = 0 ∧ code e / 10 % 10 < 6 ∨ code e / 1000 % 10 = 8 ∧ code e / 100 % 10 = 0 ∧ code e % 10 = 7 ∧ (code e / 10 % 10 = 0 ∨ code e / 10 % 10 = 6)
  obtain ⟨-, -, -, -, hU, -⟩ := fact11 H z hz
  --> hU : FlipU z < 2
  ext1 x
  --> x : ℤ  ⊢ ↑((halves z p 2 e 0) ((up z) f)) x = ↑((up z) (sem z k (code e) f)) x
  simp only [halves, edge, add_zero, OfNat.ofNat_ne_one, if_false, _root_.sum_apply, Sig.val_sum, tap_val, cf_apply, up, lift_val,
    Taps, turn, Flip, Mat, coef, Chan, Zone, Vary, hz, if_true, sem]
  generalize code e / 1000 % 10 = a, code e / 100 % 10 = b, code e / 10 % 10 = g, code e % 10 = c at *
  --> a b g c : ℕ
  --> h : a < 5 ∧ b < 3 ∧ g < 6 ∧ (g = 0 ∨ b = 0) ∧ c < 7 ∨ a = 7 ∧ b = 0 ∧ g < 6 ∨ a = 8 ∧ b = 0 ∧ c = 7 ∧ (g = 0 ∨ g = 6)
  --> ⊢ (long)
  have hc (hg : g < 6) r : (let q := if g = 0 then 0 else if p < 2 then p else if (if g = 6 then Anchor z else KillZone z (g - 1) 1) ≤ x.toNat then 1
        else if x.toNat < (if g = 6 then Anchor z else KillZone z (g - 1) 0) then 0 else p
      if g = 0 then 1 else if g = 6 then ((1 - q * r : ℕ) : ℝ) else gate z q (g - 1) (if q < 2 then 0 else x.toNat)) =
      if g = 0 then 1 else k (g - 1) x := by
    rw [hk.1 _ (by omega)]
    --> ⊢ … = if g = 0 then 1 else if p < 2 then gate z p (g - 1) 0 else profile z (p - 2) (g - 1) x.toNat
    clear * - hg
    grind [profile, gate]
  dsimp only at hc
  obtain ⟨ha, hb, hg, h0, hc'⟩ | ⟨rfl, rfl, hg⟩ | ⟨rfl, rfl, rfl, hg⟩ := h
  --> h : e ≠ 25 ∧ e ≠ 26;  ha : a < 5;  hb : b < 3;  hg : g < 6;  h0 : g = 0 ∨ b = 0;  hc' : c < 7
  --> ⊢ (long)
  · have ho : (if b = 2 then FlipU z else b) < 2 := by split_ifs <;> omega
    replace h0 : g = 0 ∨ (if b = 2 then FlipU z else b) = 0 := h0.imp id (by simp +contextual)
    generalize (if b = 2 then FlipU z else b) = o at *
    --> o : ℕ;  ho : o < 2;  h0 : g = 0 ∨ o = 0  ⊢ (long)
    have h r (hr : r ∈ range (taps z a)) (v : Vec (SD z)) :
        matrix (Filt z a + r) o (resize DM v) = resize DM ((fir z a o).M r v) := by
      have := dim_Filt H hz (by omega) (mem_range.1 hr)
      --> this : Filt z a + r ≠ 0 ∧ dim (Filt z a + r) 0 = SD z ∧ dim (Filt z a + r) 1 = if a < 5 then SD z else SD z + SD z
      ext i hi
      --> i : ℕ;  hi : i < DM
      --> ⊢ nth ((matrix (Filt z a + r) o) ((resize DM) v)) i = nth ((resize DM) (((fir z a o).M r) v)) i
      interval_cases o <;> simp [-Nat.add_eq_zero_iff, matrix, this, ha, nth_mat, hi] <;>
        rw [sum_ite_of_true (by have := SD_bounds H hz; simp; omega)]
    have e r : factor z c r = factor z c 0 := by interval_cases c <;> rfl
    rw [show (if o = 0 then 0 else 1 - 0) = o by split_ifs <;> omega, sum_congr rfl fun r hr => by
      --> r : ℕ;  hr : r ∈ range (taps z a)  ⊢ (long)
      rw [if_pos (c := a < 7) (by omega), h r hr, e]]
    rcases h0 with rfl | rfl
    --> hg : 0 < 6  ⊢ (long)
    · simp [show a ≠ 7 ∧ a ≠ 8 by omega, Fir.op_val, smul_sum, mul_one_sub, mul_comm (2 * o : ℤ)]
    --> ho : 0 < 2
    --> h : ∀ r ∈ range (taps z a), ∀ (v : Vec (SD z)), (matrix (Filt z a + r) 0) ((resize DM) v) = (resize DM) (((fir z a 0).M r) v)
    --> ⊢ (long)
    · simp only [Nat.cast_zero, zero_mul, sub_zero, hc hg]
      by_cases h : g = 0 <;> simp [show a ≠ 7 ∧ a ≠ 8 by omega, Fir.op_val, smul_sum, h, mul_smul]
  --> h : e ≠ 25 ∧ e ≠ 26;  hg : g < 6  ⊢ (long)
  · simp only [OfNat.zero_ne_ofNat, if_false, if_true, Nat.cast_zero, zero_mul, sub_zero, hc hg]
    --> ⊢ ∑ x_1 ∈ range (taps z 7), (factor z c x_1 * if g = 0 then 1 else (k (g - 1)) x) • (matrix (if 7 < 7 then Filt z 7 + x_1 else 0) 0) ((resize DM) (↑f (x + (↑x_1 - 2 * 0 * ↑x_1)))) = (resize DM) (↑(if 7 = 8 then ↑(Ratio z 0) • (f - (Rho z)⁻¹ • if g = 0 then (shift 1) f else (mul (k (g - 1))) ((shift 1) f)) else factor z c 0 • if g = 0 then f else (mul (k (g - 1))) f) x)
    by_cases h : g = 0 <;> simp [taps, matrix, mul_smul, h]
  --> h : e ≠ 25 ∧ e ≠ 26;  hg : g = 0 ∨ g = 6  ⊢ (long)
  · obtain ⟨-, -, r0, -⟩ := fact0 H z hz
    --> r0 : 0 < Rho z  ⊢ (long)
    have r0 : (Ratio z 0 : ℝ) ≠ 0 := (div_ne_zero_iff.1 r0.ne').1
    have := (fact1 H z hz 31 (by simp [NE, hz]) 0 two_pos 0 (by simp [Taps, hz, code, taps])).1
    --> this : Vary z 31 = 0 ∨ 0 < Zone z 31 0 ∧ Zone z 31 0 ≤ Zone z 31 1 ∧ Reach z 0 (head z 31 0) ≤ Zone z 31 0 ∧ Zone z 31 1 + turn z 31 0 * 0 ≤ Reach z 1 (head z 31 0)
    --> ⊢ (long)
    simp [Zone, Vary, hz, code] at this
    --> this : 0 < Anchor z ∧ Reach z 0 (head z 31 0) ≤ Anchor z ∧ Anchor z ≤ Reach z 1 (head z 31 0)
    --> ⊢ (long)
    rcases hg with rfl | rfl <;> obtain _ | _ | p := p <;> by_cases hx : x < Anchor z <;>
      simp [taps, matrix, sum_range_succ, factor, hk.2, hx, show (Anchor z ≤ x.toNat ↔ ¬x < Anchor z) ∧ (x.toNat < Anchor z ↔ x < Anchor z) by omega, Rho] <;>
      match_scalars <;> field

theorem exists_wires (hk : Feeds z p k) : ∃ w : ℕ → Sig (SD z), (∀ v, 0 < v → v ≤ 30 → w v = ∑ e ∈ range 45,
      if code e / 10000 % 100 = v then if e = 25 then f else if e = 26 then g else sem z k (code e) (w (code e / 1000000)) else 0) ∧
    ⟪Q z p (put z 0 f + put z 1 g), put z 0 f + put z 1 g⟫ = ∑ e ∈ range 45,
      if 61 - code e / 10000 % 100 ≤ 30 then 2 * ⟪w (61 - code e / 10000 % 100), sem z k (code e) (w (code e / 1000000))⟫ else 0 := by
  have hG : Acyclic 45 61 (tail z) (head z) := by simpa [Ordered, NE, Last, hz] using ordered_main H hz
  have c e : tail z e 0 = code e / 1000000 ∧ head z e 0 = code e / 10000 % 100 ∧ tail z e 1 = 61 - code e / 10000 % 100 ∧
      head z e 1 = 61 - code e / 1000000 := by simp [tail, head, Src, Dst, Last, hz]
  let W v := wire 45 (tail z) (head z) (halves z p 2) v (lift (resize DM) (put z 0 f + put z 1 g))
  let w v : Sig (SD z) := lift (resize _) (W v)
  have inv f : lift (resize _) (up z f) = f := ext_inner_right ℝ fun g => (adj_resize.lift _ _).trans (inner_up _ _ H hz)
  --> inv : ∀ (f : Sig (SD z)), (lift (resize (SD z))) ((up z) f) = f
  have h v (h0 : 0 < v) (hv : v ≤ 30) : W v = up z (∑ e ∈ range 45,
      if code e / 10000 % 100 = v then if e = 25 then f else if e = 26 then g else sem z k (code e) (w (code e / 1000000)) else 0) := by
    induction v using Nat.strong_induction_on with | _ v ih
    --> ih : ∀ m < v, 0 < m → m ≤ 30 → W m = (up z) (∑ e ∈ range 45, if code e / 10000 % 100 = m then if e = 25 then f else if e = 26 then g else sem z k (code e) (w (code e / 1000000)) else 0)
    refine (wire_eq hG _).trans ?_
    --> ⊢ (if v = 0 then (lift (resize DM)) ((put z 0) f + (put z 1) g) else 0) + inflow 45 (tail z) (head z) (halves z p 2) (fun x => (wire 45 (tail z) (head z) (halves z p 2) x) ((lift (resize DM)) ((put z 0) f + (put z 1) g))) v = …
    rw [if_neg h0.ne', zero_add, map_sum]
    --> ⊢ … = ∑ x ∈ range 45, (up z) (if code x / 10000 % 100 = v then if x = 25 then f else if x = 26 then g else sem z k (code x) (w (code x / 1000000)) else 0)
    refine sum_congr rfl fun e he => ?_
    --> e : ℕ;  he : e ∈ range 45
    --> ⊢ (∑ k ∈ range 2, if head z e k = v then (halves z p 2 e k) (… (tail z e k)) else 0) = (up z) (if code e / 10000 % 100 = v then if e = 25 then f else if e = 26 then g else sem z k (code e) (w (code e / 1000000)) else 0)
    rw [mem_range] at he
    --> he : e < 45
    obtain ⟨h1, -, h2⟩ := code_cases e he
    --> h1 : code e / 1000000 ≤ 30
    --> h2 : e = 25 ∨ e = 26 ∨ 0 < code e / 1000000 ∧ 2 < code e / 10000 % 100 ∧ (code e / 1000 % 10 < 5 ∧ code e / 100 % 10 < 3 ∧ code e / 10 % 10 < 6 ∧ (code e / 10 % 10 = 0 ∨ code e / 100 % 10 = 0) ∧ code e % 10 < 7 ∨ code e / 1000 % 10 = 7 ∧ code e / 100 % 10 = 0 ∧ code e / 10 % 10 < 6 ∨ code e / 1000 % 10 = 8 ∧ code e / 100 % 10 = 0 ∧ code e % 10 = 7 ∧ (code e / 10 % 10 = 0 ∨ code e / 10 % 10 = 6))
    have h3 := (hG e he 0 two_pos).1
    --> h3 : tail z e 0 < head z e 0
    simp only [sum_range_succ, sum_range_zero, c, zero_add] at h3 ⊢
    --> h3 : code e / 1000000 < code e / 10000 % 100
    --> ⊢ ((if code e / 10000 % 100 = v then (halves z p 2 e 0) ((wire 45 (tail z) (head z) (halves z p 2) (code e / 1000000)) …) else 0) + if 61 - code e / 1000000 = v then (halves z p 2 e 1) ((wire 45 (tail z) (head z) (halves z p 2) (61 - code e / 10000 % 100)) ((lift (resize DM)) ((put z 0) f + (put z 1) g))) else 0) = …
    rw [if_neg (c := 61 - _ = v) (by omega), add_zero]
    --> ⊢ (if code e / 10000 % 100 = v then (halves z p 2 e 0) ((wire 45 (tail z) (head z) (halves z p 2) (code e / 1000000)) ((lift (resize DM)) ((put z 0) f + (put z 1) g))) else 0) = (up z) (if code e / 10000 % 100 = v then if e = 25 then f else if e = 26 then g else sem z k (code e) (w (code e / 1000000)) else 0)
    split_ifs with h4 h5 h6
    --> h4 : code e / 10000 % 100 = v;  h5 : e = 25
    --> ⊢ (halves z p 2 e 0) ((wire 45 (tail z) (head z) (halves z p 2) (code e / 1000000)) ((lift (resize DM)) ((put z 0) f + (put z 1) g))) = (up z) f
    · subst h5; rw [show code 25 / 1000000 = 0 by decide, wire_def]; simpa using edge_put f g H hz two_pos
    --> h4 : code e / 10000 % 100 = v;  h5 : ¬e = 25;  h6 : e = 26
    --> ⊢ (halves z p 2 e 0) ((wire 45 (tail z) (head z) (halves z p 2) (code e / 1000000)) ((lift (resize DM)) ((put z 0) f + (put z 1) g))) = (up z) g
    · subst h6; rw [show code 26 / 1000000 = 0 by decide, wire_def]; simpa using edge_put f g H hz one_lt_two
    --> h4 : code e / 10000 % 100 = v;  h5 : ¬e = 25;  h6 : ¬e = 26
    --> ⊢ … = (up z) (sem z k (code e) (w (code e / 1000000)))
    · rw [← edge_up _ H hz hk he ⟨h5, h6⟩]
      --> ⊢ … = (halves z p 2 e 0) ((up z) (w (code e / 1000000)))
      exact congrArg _ (show W _ = _ by simp only [w, ih _ (h3.trans_eq h4) ((h2.resolve_left h5).resolve_left h6).1 h1, inv])
    --> h4 : ¬code e / 10000 % 100 = v  ⊢ 0 = (up z) 0
    · simp
  have hw v (h0 : 0 < v) (hv : v ≤ 30) : W v = up z (w v) := by simp only [w, h v h0 hv, inv]
  refine ⟨w, fun v h0 hv => (congrArg _ (h v h0 hv)).trans (inv _), (adj_resize.lift _ _).trans ?_⟩
  --> ⊢ ⟪↑(circuit z p 2 ∘SL lift (resize DM)) ((put z 0) f + (put z 1) g), (lift (resize DM)) ((put z 0) f + (put z 1) g)⟫ = …
  simp only [circuit, NE, Last, hz, if_true]
  --> ⊢ ⟪↑(wire 45 (tail z) (head z) (halves z p 2) 61 ∘SL lift (resize DM)) ((put z 0) f + (put z 1) g), …⟫ = …
  refine (inner_wire (h := 30) hG (fun e => ?_) (fun e he => (c e).1 ▸ (code_cases e he).1) _).trans (sum_congr rfl fun e he => ?_)
  --> e : ℕ  ⊢ Adj (halves z p 2 e 1) (halves z p 2 e 0)
  · have := turn_lt (c := z) (e := e) one_lt_two
    --> this : turn z e 1 < 2
    rw [halves, halves, show turn z e 0 = 1 - turn z e 1 by unfold turn; split_ifs <;> rfl, if_neg (by omega), if_neg (by omega)]
    --> ⊢ Adj (edge z p e (turn z e 1)) (edge z p e (1 - turn z e 1))
    exact .sum fun r => (adj_matrix this).tap _ _ this
  --> e : ℕ;  he : e ∈ range 45
  --> ⊢ (if tail z e 1 ≤ 30 then 2 * ⟪(wire 45 (tail z) (head z) (halves z p 2) (tail z e 1)) (↑(lift (resize DM)) ((put z 0) f + (put z 1) g)), (halves z p 2 e 0) ((wire 45 (tail z) (head z) (halves z p 2) (tail z e 0)) (↑(lift (resize DM)) ((put z 0) f + (put z 1) g)))⟫ else 0) = …
  simp only [c]
  --> ⊢ (if 61 - code e / 10000 % 100 ≤ 30 then 2 * ⟪(wire 45 (tail z) (head z) (halves z p 2) (61 - code e / 10000 % 100)) …, (halves z p 2 e 0) ((wire 45 (tail z) (head z) (halves z p 2) (code e / 1000000)) …)⟫ else 0) = …
  refine ite_congr rfl (fun h => ?_) fun _ => rfl
  --> h : 61 - code e / 10000 % 100 ≤ 30
  --> ⊢ 2 * ⟪(wire 45 (tail z) (head z) (halves z p 2) (61 - code e / 10000 % 100)) (↑(lift (resize DM)) ((put z 0) f + (put z 1) g)), (halves z p 2 e 0) ((wire 45 (tail z) (head z) (halves z p 2) (code e / 1000000)) (↑(lift (resize DM)) ((put z 0) f + (put z 1) g)))⟫ = 2 * ⟪w (61 - code e / 10000 % 100), sem z k (code e) (w (code e / 1000000))⟫
  rw [mem_range] at he
  --> he : e < 45
  obtain ⟨h1, h2, h3⟩ := code_cases e he
  --> h1 : code e / 1000000 ≤ 30;  h2 : code e / 10000 % 100 < 61
  --> h3 : e = 25 ∨ e = 26 ∨ 0 < code e / 1000000 ∧ 2 < code e / 10000 % 100 ∧ (code e / 1000 % 10 < 5 ∧ code e / 100 % 10 < 3 ∧ code e / 10 % 10 < 6 ∧ (code e / 10 % 10 = 0 ∨ code e / 100 % 10 = 0) ∧ code e % 10 < 7 ∨ code e / 1000 % 10 = 7 ∧ code e / 100 % 10 = 0 ∧ code e / 10 % 10 < 6 ∨ code e / 1000 % 10 = 8 ∧ code e / 100 % 10 = 0 ∧ code e % 10 = 7 ∧ (code e / 10 % 10 = 0 ∨ code e / 10 % 10 = 6))
  have h4 : e ≠ 25 ∧ e ≠ 26 := by constructor <;> rintro rfl <;> simp [code] at h
  rw [← inner_up _ _ H hz, ← edge_up _ H hz hk he h4, ← hw _ (Nat.sub_pos_of_lt h2) h, ← hw _ ((h3.resolve_left h4.1).resolve_left h4.2).1 h1]
  --> ⊢ … = 2 * ⟪W (61 - code e / 10000 % 100), (halves z p 2 e 0) (W (code e / 1000000))⟫
  rfl

end
end Eng

end

section -- Base.Chain


/-!
The polymer as a Markov chain on lists. The state at time `n` is the list of the `n + 1` point-to-point partition
functions. `T` is the transition operator, and `meanLog n = Ex n (log ∘ sum)`.
-/

namespace Chain

noncomputable section

/-- The mean of `F` after each entry is multiplied by an independent weight, 1 or 3. -/
def avgW (F : List ℝ → ℝ) : List ℝ → ℝ
  | [] => F []
  | p :: l => (avgW (fun m => F (p :: m)) l + avgW (fun m => F (3 * p :: m)) l) / 2

/-- `spread c [p₀, …, pₙ] = [c + p₀, p₀ + p₁, …, pₙ₋₁ + pₙ, pₙ]`. -/
def spread (c : ℝ) : List ℝ → List ℝ
  | [] => [c]
  | p :: l => (c + p) :: spread p l

/-- The transition operator. -/
def T (F : List ℝ → ℝ) : List ℝ → ℝ := avgW fun m => F (spread 0 m)

/-- The mean of `F` at time `n`. -/
def Ex (n : ℕ) (F : List ℝ → ℝ) : ℝ := T^[n] F [1]

/-- The second list is the first with each entry multiplied by 1 or 3. -/
abbrev Weighted : List ℝ → List ℝ → Prop := List.Forall₂ fun p q => q = p ∨ q = 3 * p

/-- The states that can occur at time `n`. -/
inductive Reach : ℕ → List ℝ → Prop
  | zero : Reach 0 [1]
  | succ {n l m} : Reach n l → Weighted l m → Reach (n + 1) (spread 0 m)

theorem avgW_mono {F G : List ℝ → ℝ} {l : List ℝ} (h : ∀ m, Weighted l m → F m ≤ G m) : avgW F l ≤ avgW G l := by
  induction l generalizing F G with
  --> h : ∀ (m : List ℝ), Weighted [] m → F m ≤ G m  ⊢ avgW F [] ≤ avgW G []
  | nil => exact h _ .nil
  | cons p l ih =>
    --> p : ℝ;  ih : ∀ {F G : List ℝ → ℝ}, (∀ (m : List ℝ), Weighted l m → F m ≤ G m) → avgW F l ≤ avgW G l
    --> h : ∀ (m : List ℝ), Weighted (p :: l) m → F m ≤ G m  ⊢ avgW F (p :: l) ≤ avgW G (p :: l)
    have h1 := ih fun m hm => h (p :: m) (.cons (.inl rfl) hm)
    --> h1 : avgW (fun m => F (p :: m)) l ≤ avgW (fun m => G (p :: m)) l
    have h3 := ih fun m hm => h (3 * p :: m) (.cons (.inr rfl) hm)
    --> h3 : avgW (fun m => F (3 * p :: m)) l ≤ avgW (fun m => G (3 * p :: m)) l
    simp only [avgW]
    --> ⊢ (avgW (fun m => F (p :: m)) l + avgW (fun m => F (3 * p :: m)) l) / 2 ≤ (avgW (fun m => G (p :: m)) l + avgW (fun m => G (3 * p :: m)) l) / 2
    linarith

theorem avgW_congr {F G : List ℝ → ℝ} {l : List ℝ} (h : ∀ m, Weighted l m → F m = G m) : avgW F l = avgW G l :=
  le_antisymm (avgW_mono fun m hm => (h m hm).le) (avgW_mono fun m hm => (h m hm).ge)

@[simp] theorem avgW_const (c : ℝ) (l : List ℝ) : avgW (fun _ => c) l = c := by
  induction l with
  --> ⊢ avgW (fun x => c) [] = c
  | nil => rfl
  --> p : ℝ;  ih : avgW (fun x => c) l = c  ⊢ avgW (fun x => c) (p :: l) = c
  | cons p l ih => simp [avgW, ih]

theorem avgW_const_mul (c : ℝ) (F : List ℝ → ℝ) (l : List ℝ) : avgW (fun m => c * F m) l = c * avgW F l := by
  induction l generalizing F with
  --> ⊢ avgW (fun m => c * F m) [] = c * avgW F []
  | nil => rfl
  --> p : ℝ;  ih : ∀ (F : List ℝ → ℝ), avgW (fun m => c * F m) l = c * avgW F l
  --> ⊢ avgW (fun m => c * F m) (p :: l) = c * avgW F (p :: l)
  | cons p l ih => simp only [avgW, ih]; /-> ⊢ (c * avgW (fun m => F (p :: m)) l + c * avgW (fun m => F (3 * p :: m)) l) / 2 = c * ((avgW (fun m => F (p :: m)) l + avgW (fun m => F (3 * p :: m)) l) / 2) -/ ring

@[simp] theorem length_spread (c : ℝ) (l : List ℝ) : (spread c l).length = l.length + 1 := by
  induction l generalizing c <;> simp [spread, *]

@[simp] theorem sum_spread (c : ℝ) (l : List ℝ) : (spread c l).sum = c + 2 * l.sum := by
  induction l generalizing c with
  --> ⊢ (spread c []).sum = c + 2 * [].sum
  | nil => simp [spread]
  --> p : ℝ;  ih : ∀ (c : ℝ), (spread c l).sum = c + 2 * l.sum
  --> ⊢ (spread c (p :: l)).sum = c + 2 * (p :: l).sum
  | cons p l ih => simp only [spread, List.sum_cons, ih]; /-> ⊢ c + p + (p + 2 * l.sum) = c + 2 * (p + l.sum) -/ ring

theorem Ex_zero (F : List ℝ → ℝ) : Ex 0 F = F [1] := rfl

theorem Ex_succ (n : ℕ) (F : List ℝ → ℝ) : Ex (n + 1) F = Ex n (T F) := rfl

theorem Ex_mono {n : ℕ} {F G : List ℝ → ℝ} (h : ∀ l, Reach n l → F l ≤ G l) : Ex n F ≤ Ex n G := by
  induction n generalizing F G with
  --> h : ∀ (l : List ℝ), Reach 0 l → F l ≤ G l  ⊢ Ex 0 F ≤ Ex 0 G
  | zero => exact h _ .zero
  --> ih : ∀ {F G : List ℝ → ℝ}, (∀ (l : List ℝ), Reach n l → F l ≤ G l) → Ex n F ≤ Ex n G
  --> h : ∀ (l : List ℝ), Reach (n + 1) l → F l ≤ G l  ⊢ Ex (n + 1) F ≤ Ex (n + 1) G
  | succ n ih => exact ih (F := T F) (G := T G) fun l hl => avgW_mono fun m hm => h _ (hl.succ hm)

theorem Ex_congr {n : ℕ} {F G : List ℝ → ℝ} (h : ∀ l, Reach n l → F l = G l) : Ex n F = Ex n G :=
  le_antisymm (Ex_mono fun m hm => (h m hm).le) (Ex_mono fun m hm => (h m hm).ge)

@[simp] theorem Ex_const (n : ℕ) (c : ℝ) : Ex n (fun _ => c) = c := by
  induction n with
  --> ⊢ (Ex 0 fun x => c) = c
  | zero => rfl
  --> ih : (Ex n fun x => c) = c  ⊢ (Ex (n + 1) fun x => c) = c
  | succ n ih => rw [Ex_succ, show T (fun _ => c) = fun _ => c from funext (avgW_const c), ih]

theorem Ex_const_mul (n : ℕ) (c : ℝ) (F : List ℝ → ℝ) : Ex n (fun m => c * F m) = c * Ex n F := by
  induction n generalizing F with
  --> ⊢ (Ex 0 fun m => c * F m) = c * Ex 0 F
  | zero => rfl
  --> ih : ∀ (F : List ℝ → ℝ), (Ex n fun m => c * F m) = c * Ex n F
  --> ⊢ (Ex (n + 1) fun m => c * F m) = c * Ex (n + 1) F
  | succ n ih => simp only [Ex_succ, ← ih]; /-> ⊢ Ex n (T fun m => c * F m) = Ex n fun m => c * T F m -/ exact Ex_congr fun l _ => avgW_const_mul _ _ l

/-! ### Reachable states -/

theorem Weighted.one_le {l m : List ℝ} (h : Weighted l m) (hl : ∀ p ∈ l, 1 ≤ p) : ∀ q ∈ m, 1 ≤ q := by
  induction h with
  --> hl : ∀ p ∈ [], 1 ≤ p  ⊢ ∀ q ∈ [], 1 ≤ q
  | nil => simp
  | cons h _ ih =>
    --> a✝¹ b✝ : ℝ;  h : b✝ = a✝¹ ∨ b✝ = 3 * a✝¹;  a✝ : List.Forall₂ (fun p q => q = p ∨ q = 3 * p) l₁✝ l₂✝
    --> ih : (∀ p ∈ l₁✝, 1 ≤ p) → ∀ q ∈ l₂✝, 1 ≤ q;  hl : ∀ p ∈ a✝¹ :: l₁✝, 1 ≤ p  ⊢ ∀ q ∈ b✝ :: l₂✝, 1 ≤ q
    rw [List.forall_mem_cons] at hl ⊢
    --> hl : 1 ≤ a✝¹ ∧ ∀ x ∈ l₁✝, 1 ≤ x  ⊢ 1 ≤ b✝ ∧ ∀ x ∈ l₂✝, 1 ≤ x
    exact ⟨by rcases h with h | h <;> linarith [hl.1], ih hl.2⟩

theorem Weighted.pos {l m : List ℝ} (h : Weighted l m) (hl : ∀ p ∈ l, 0 < p) : ∀ q ∈ m, 0 < q := by
  induction h with
  --> hl : ∀ p ∈ [], 0 < p  ⊢ ∀ q ∈ [], 0 < q
  | nil => simp
  | cons h _ ih =>
    --> a✝¹ b✝ : ℝ;  h : b✝ = a✝¹ ∨ b✝ = 3 * a✝¹;  a✝ : List.Forall₂ (fun p q => q = p ∨ q = 3 * p) l₁✝ l₂✝
    --> ih : (∀ p ∈ l₁✝, 0 < p) → ∀ q ∈ l₂✝, 0 < q;  hl : ∀ p ∈ a✝¹ :: l₁✝, 0 < p  ⊢ ∀ q ∈ b✝ :: l₂✝, 0 < q
    rw [List.forall_mem_cons] at hl ⊢
    --> hl : 0 < a✝¹ ∧ ∀ x ∈ l₁✝, 0 < x  ⊢ 0 < b✝ ∧ ∀ x ∈ l₂✝, 0 < x
    exact ⟨by rcases h with h | h <;> linarith [hl.1], ih hl.2⟩

theorem Weighted.sum_bounds {l m : List ℝ} (h : Weighted l m) (hl : ∀ p ∈ l, 0 ≤ p) :
    l.sum ≤ m.sum ∧ m.sum ≤ 3 * l.sum := by
  induction h with
  --> hl : ∀ p ∈ [], 0 ≤ p  ⊢ [].sum ≤ [].sum ∧ [].sum ≤ 3 * [].sum
  | nil => simp
  | cons h _ ih =>
    --> a✝¹ b✝ : ℝ;  h : b✝ = a✝¹ ∨ b✝ = 3 * a✝¹;  a✝ : List.Forall₂ (fun p q => q = p ∨ q = 3 * p) l₁✝ l₂✝
    --> ih : (∀ p ∈ l₁✝, 0 ≤ p) → l₁✝.sum ≤ l₂✝.sum ∧ l₂✝.sum ≤ 3 * l₁✝.sum;  hl : ∀ p ∈ a✝¹ :: l₁✝, 0 ≤ p
    --> ⊢ (a✝¹ :: l₁✝).sum ≤ (b✝ :: l₂✝).sum ∧ (b✝ :: l₂✝).sum ≤ 3 * (a✝¹ :: l₁✝).sum
    rw [List.forall_mem_cons] at hl
    --> hl : 0 ≤ a✝¹ ∧ ∀ x ∈ l₁✝, 0 ≤ x
    obtain ⟨h1, h2⟩ := ih hl.2
    --> h1 : l₁✝.sum ≤ l₂✝.sum;  h2 : l₂✝.sum ≤ 3 * l₁✝.sum
    simp only [List.sum_cons]
    --> ⊢ a✝¹ + l₁✝.sum ≤ b✝ + l₂✝.sum ∧ b✝ + l₂✝.sum ≤ 3 * (a✝¹ + l₁✝.sum)
    constructor <;> rcases h with h | h <;> linarith [hl.1]

theorem one_le_spread {c : ℝ} {l : List ℝ} (hc : 0 ≤ c) (h : l = [] → 1 ≤ c) (hl : ∀ p ∈ l, 1 ≤ p) :
    ∀ q ∈ spread c l, 1 ≤ q := by
  induction l generalizing c with
  --> h : [] = [] → 1 ≤ c;  hl : ∀ p ∈ [], 1 ≤ p  ⊢ ∀ q ∈ spread c [], 1 ≤ q
  | nil => simpa [spread] using h
  | cons p l ih =>
    --> p : ℝ;  ih : ∀ {c : ℝ}, 0 ≤ c → (l = [] → 1 ≤ c) → (∀ p ∈ l, 1 ≤ p) → ∀ q ∈ spread c l, 1 ≤ q
    --> h : p :: l = [] → 1 ≤ c;  hl : ∀ p_1 ∈ p :: l, 1 ≤ p_1  ⊢ ∀ q ∈ spread c (p :: l), 1 ≤ q
    rw [List.forall_mem_cons] at hl
    --> hl : 1 ≤ p ∧ ∀ x ∈ l, 1 ≤ x
    rw [spread, List.forall_mem_cons]
    --> ⊢ 1 ≤ c + p ∧ ∀ x ∈ spread p l, 1 ≤ x
    exact ⟨by linarith [hl.1], ih (by linarith [hl.1]) (fun _ => hl.1) hl.2⟩

theorem Reach.length {n : ℕ} {l : List ℝ} (h : Reach n l) : l.length = n + 1 := by
  induction h with
  --> ⊢ [1].length = 0 + 1
  | zero => rfl
  --> a✝ : Reach n✝ l✝;  hm : Weighted l✝ m✝;  ih : l✝.length = n✝ + 1  ⊢ (spread 0 m✝).length = n✝ + 1 + 1
  | succ _ hm ih => rw [length_spread, ← hm.length_eq, ih]

theorem Reach.ne_nil {n : ℕ} {l : List ℝ} (h : Reach n l) : l ≠ [] := List.ne_nil_of_length_eq_add_one h.length

theorem Reach.one_le {n : ℕ} {l : List ℝ} (h : Reach n l) : ∀ p ∈ l, 1 ≤ p := by
  induction h with
  --> ⊢ ∀ p ∈ [1], 1 ≤ p
  | zero => simp
  | succ hl hm ih =>
    --> hl : Reach n✝ l✝;  hm : Weighted l✝ m✝;  ih : ∀ p ∈ l✝, 1 ≤ p  ⊢ ∀ p ∈ spread 0 m✝, 1 ≤ p
    refine one_le_spread le_rfl ?_ (Weighted.one_le hm ih)
    --> ⊢ m✝ = [] → 1 ≤ 0
    rintro rfl
    --> hm : Weighted l✝ []
    exact absurd (List.forall₂_nil_right_iff.1 hm) hl.ne_nil

theorem Reach.pos {n : ℕ} {l : List ℝ} (h : Reach n l) : ∀ p ∈ l, 0 < p :=
  fun p hp => one_pos.trans_le (h.one_le p hp)

theorem Reach.sum_bounds {n : ℕ} {l : List ℝ} (h : Reach n l) : 2 ^ n ≤ l.sum ∧ l.sum ≤ 6 ^ n := by
  induction h with
  --> ⊢ 2 ^ 0 ≤ [1].sum ∧ [1].sum ≤ 6 ^ 0
  | zero => simp
  | succ hl hm ih =>
    --> hl : Reach n✝ l✝;  hm : Weighted l✝ m✝;  ih : 2 ^ n✝ ≤ l✝.sum ∧ l✝.sum ≤ 6 ^ n✝
    --> ⊢ 2 ^ (n✝ + 1) ≤ (spread 0 m✝).sum ∧ (spread 0 m✝).sum ≤ 6 ^ (n✝ + 1)
    obtain ⟨h1, h2⟩ := Weighted.sum_bounds hm fun p hp => (hl.pos p hp).le
    --> h1 : l✝.sum ≤ m✝.sum;  h2 : m✝.sum ≤ 3 * l✝.sum
    simp only [sum_spread, pow_succ]
    --> ⊢ 2 ^ n✝ * 2 ≤ 0 + 2 * m✝.sum ∧ 0 + 2 * m✝.sum ≤ 6 ^ n✝ * 6
    constructor <;> linarith [ih.1, ih.2]

/-! ### The link with `Problem.meanLog` -/

/-- The mean over the subsets of `S`. -/
def avgSet (S : Finset Problem.Site) (f : Finset Problem.Site → ℝ) : ℝ := (∑ A ∈ S.powerset, f A) / 2 ^ S.card

def siteWeight (A : Finset Problem.Site) (x : Problem.Site) : ℝ := if x ∈ A then 3 else 1

theorem avgSet_site {S : Finset Problem.Site} {x : Problem.Site} (hx : x ∈ S) (g : Finset Problem.Site → ℝ → ℝ)
    (hg : ∀ A w, g (insert x A) w = g A w) :
    avgSet S (fun A => g A (siteWeight A x)) = (avgSet S (g · 1) + avgSet S (g · 3)) / 2 := by
  obtain ⟨R, hR, rfl⟩ : ∃ R, x ∉ R ∧ S = insert x R := ⟨S.erase x, by simp, (Finset.insert_erase hx).symm⟩
  --> ⊢ (avgSet (insert x R) fun A => g A (siteWeight A x)) = ((avgSet (insert x R) fun x => g x 1) + avgSet (insert x R) fun x => g x 3) / 2
  have h : ∑ A ∈ R.powerset, g A (siteWeight A x) = ∑ A ∈ R.powerset, g A 1 :=
    Finset.sum_congr rfl fun A hA => by rw [siteWeight, if_neg fun h => hR (Finset.mem_powerset.1 hA h)]
  simp only [avgSet, Finset.sum_powerset_insert hR, hg, h]
  --> ⊢ (∑ A ∈ R.powerset, g A 1 + ∑ x_1 ∈ R.powerset, g x_1 (siteWeight (insert x x_1) x)) / 2 ^ (insert x R).card = ((∑ A ∈ R.powerset, g A 1 + ∑ A ∈ R.powerset, g A 1) / 2 ^ (insert x R).card + (∑ t ∈ R.powerset, g t 3 + ∑ t ∈ R.powerset, g t 3) / 2 ^ (insert x R).card) / 2
  simp only [siteWeight, Finset.mem_insert_self, if_true]
  --> ⊢ (∑ A ∈ R.powerset, g A 1 + ∑ x ∈ R.powerset, g x 3) / 2 ^ (insert x R).card = …
  ring

def dotFrom (f : ℕ → ℝ) (i : ℕ) : List ℝ → ℝ
  | [] => 0
  | p :: l => p * f i + dotFrom f (i + 1) l

def mulFrom (w : ℕ → ℝ) (i : ℕ) : List ℝ → List ℝ
  | [] => []
  | p :: l => w i * p :: mulFrom w (i + 1) l

theorem mulFrom_congr {w v : ℕ → ℝ} {i : ℕ} (h : ∀ j, i ≤ j → w j = v j) (l : List ℝ) :
    mulFrom w i l = mulFrom v i l := by
  induction l generalizing i with
  --> ⊢ mulFrom w i [] = mulFrom v i []
  | nil => rfl
  --> p : ℝ;  ih : ∀ {i : ℕ}, (∀ (j : ℕ), i ≤ j → w j = v j) → mulFrom w i l = mulFrom v i l
  --> ⊢ mulFrom w i (p :: l) = mulFrom v i (p :: l)
  | cons p l ih => rw [mulFrom, mulFrom, h i le_rfl, ih fun j hj => h j (by omega)]

theorem dotFrom_one (i : ℕ) (l : List ℝ) : dotFrom (fun _ => 1) i l = l.sum := by
  induction l generalizing i <;> simp [dotFrom, *]

theorem dotFrom_spread {f g w : ℕ → ℝ} (c : ℝ) (i : ℕ) (l : List ℝ)
    (h : ∀ j < i + l.length, g j = w j * (f (j + 1) + f j)) :
    dotFrom f i (spread c (mulFrom w i l)) = c * f i + dotFrom g i l := by
  induction l generalizing i c with
  --> h : ∀ j < i + [].length, g j = w j * (f (j + 1) + f j)
  --> ⊢ dotFrom f i (spread c (mulFrom w i [])) = c * f i + dotFrom g i []
  | nil => rfl
  | cons p l ih =>
    --> p : ℝ
    --> ih : ∀ (c : ℝ) (i : ℕ), (∀ j < i + l.length, g j = w j * (f (j + 1) + f j)) → dotFrom f i (spread c (mulFrom w i l)) = c * f i + dotFrom g i l
    --> h : ∀ j < i + (p :: l).length, g j = w j * (f (j + 1) + f j)
    --> ⊢ dotFrom f i (spread c (mulFrom w i (p :: l))) = c * f i + dotFrom g i (p :: l)
    simp only [List.length_cons] at h
    --> h : ∀ j < i + (l.length + 1), g j = w j * (f (j + 1) + f j)
    rw [mulFrom, spread, dotFrom, dotFrom, ih _ _ fun j hj => h j (by omega), h i (by omega)]
    --> ⊢ (c + w i * p) * f i + (w i * p * f (i + 1) + dotFrom g (i + 1) l) = c * f i + (p * (w i * (f (i + 1) + f i)) + dotFrom g (i + 1) l)
    ring

theorem avgSet_mulFrom (S : Finset Problem.Site) (k i : ℕ) (l : List ℝ) (F : Finset Problem.Site → List ℝ → ℝ)
    (hl : i + l.length = k + 1) (hS : ∀ j ≤ k, (j, k - j) ∈ S)
    (hF : ∀ j ≤ k, ∀ A m, F (insert (j, k - j) A) m = F A m) :
    avgSet S (fun A => F A (mulFrom (fun j => siteWeight A (j, k - j)) i l)) = avgW (fun m => avgSet S (F · m)) l := by
  induction l generalizing i F with
  --> hl : i + [].length = k + 1
  --> ⊢ (avgSet S fun A => F A (mulFrom (fun j => siteWeight A (j, k - j)) i [])) = avgW (fun m => avgSet S fun x => F x m) []
  | nil => rfl
  | cons p l ih =>
    --> p : ℝ
    --> ih : ∀ (i : ℕ) (F : Finset Problem.Site → List ℝ → ℝ), i + l.length = k + 1 → (∀ j ≤ k, ∀ (A : Finset Problem.Site) (m : List ℝ), F (insert (j, k - j) A) m = F A m) → (avgSet S fun A => F A (mulFrom (fun j => siteWeight A (j, k - j)) i l)) = avgW (fun m => avgSet S fun x => F x m) l
    --> hl : i + (p :: l).length = k + 1
    --> ⊢ (avgSet S fun A => F A (mulFrom (fun j => siteWeight A (j, k - j)) i (p :: l))) = avgW (fun m => avgSet S fun x => F x m) (p :: l)
    simp only [List.length_cons] at hl
    --> hl : i + (l.length + 1) = k + 1
    have hi : i ≤ k := by omega
    refine (avgSet_site (hS i hi) (fun A w => F A (w * p :: mulFrom (fun j => siteWeight A (j, k - j)) (i + 1) l))
      fun A w => ?_).trans ?_
    --> A : Finset Problem.Site;  w : ℝ
    --> ⊢ F (insert (i, k - i) A) (w * p :: mulFrom (fun j => siteWeight (insert (i, k - i) A) (j, k - j)) (i + 1) l) = F A (w * p :: mulFrom (fun j => siteWeight A (j, k - j)) (i + 1) l)
    · rw [hF i hi, mulFrom_congr (v := fun j => siteWeight A (j, k - j)) fun j hj => ?_]
      --> j : ℕ;  hj : i + 1 ≤ j  ⊢ siteWeight (insert (i, k - i) A) (j, k - j) = siteWeight A (j, k - j)
      simp [siteWeight, show j ≠ i by omega]
    --> ⊢ ((avgSet S fun x => F x (1 * p :: mulFrom (fun j => siteWeight x (j, k - j)) (i + 1) l)) + avgSet S fun x => F x (3 * p :: mulFrom (fun j => siteWeight x (j, k - j)) (i + 1) l)) / 2 = …
    · rw [avgW, one_mul, ih (i + 1) (fun A m => F A (p :: m)) (by omega) fun j hj A m => hF j hj A _,
        ih (i + 1) (fun A m => F A (3 * p :: m)) (by omega) fun j hj A m => hF j hj A _]

theorem partition_insert (A : Finset Problem.Site) (y : Problem.Site) (n : ℕ) (x : Problem.Site)
    (h : y.1 + y.2 < x.1 + x.2) : Problem.partition (insert y A) n x = Problem.partition A n x := by
  induction n generalizing x with
  --> ⊢ Problem.partition (insert y A) 0 x = Problem.partition A 0 x
  | zero => rfl
  | succ n ih =>
    --> ih : ∀ (x : Problem.Site), y.1 + y.2 < x.1 + x.2 → Problem.partition (insert y A) n x = Problem.partition A n x
    --> ⊢ Problem.partition (insert y A) (n + 1) x = Problem.partition A (n + 1) x
    have hx : x ≠ y := by rintro rfl; /-> ih : ∀ (x_1 : Problem.Site), x.1 + x.2 < x_1.1 + x_1.2 → Problem.partition (insert x A) n x_1 = Problem.partition A n x_1;  h : x.1 + x.2 < x.1 + x.2  ⊢ False -/ omega
    rw [Problem.partition, Problem.partition, ih _ (by simp; omega), ih _ (by simp; /-> ⊢ y.1 + y.2 < x.1 + (x.2 + 1) -/ omega)]
    --> ⊢ (if x ∈ insert y A then 3 else 1) * (Problem.partition A n (x + (1, 0)) + Problem.partition A n (x + (0, 1))) = (if x ∈ A then 3 else 1) * (Problem.partition A n (x + (1, 0)) + Problem.partition A n (x + (0, 1)))
    simp [hx]

theorem avgSet_partition (φ : ℝ → ℝ) (S : Finset Problem.Site) (n k : ℕ) (l : List ℝ) (hl : l.length = k + 1)
    (hS : ∀ x : Problem.Site, x.1 + x.2 < k + n → x ∈ S) :
    avgSet S (fun A => φ (dotFrom (fun i => Problem.partition A n (i, k - i)) 0 l)) = T^[n] (fun m => φ m.sum) l := by
  induction n generalizing k l with
  --> hS : ∀ (x : Problem.Site), x.1 + x.2 < k + 0 → x ∈ S
  --> ⊢ (avgSet S fun A => φ (dotFrom (fun i => Problem.partition A 0 (i, k - i)) 0 l)) = T^[0] (fun m => φ m.sum) l
  | zero => simp [Problem.partition, dotFrom_one, avgSet]
  | succ n ih =>
    --> ih : ∀ (k : ℕ) (l : List ℝ), l.length = k + 1 → (∀ (x : Problem.Site), x.1 + x.2 < k + n → x ∈ S) → (avgSet S fun A => φ (dotFrom (fun i => Problem.partition A n (i, k - i)) 0 l)) = T^[n] (fun m => φ m.sum) l
    --> hS : ∀ (x : Problem.Site), x.1 + x.2 < k + (n + 1) → x ∈ S
    --> ⊢ (avgSet S fun A => φ (dotFrom (fun i => Problem.partition A (n + 1) (i, k - i)) 0 l)) = T^[n + 1] (fun m => φ m.sum) l
    rw [Function.iterate_succ_apply', T, ← avgW_congr fun m hm =>
      ih (k + 1) (spread 0 m) (by rw [length_spread, ← hm.length_eq, hl]) fun x hx => hS x (by omega),
      ← avgSet_mulFrom S k 0 l _ (by omega) (fun j hj => hS _ (by simp; /-> j : ℕ;  hj : j ≤ k  ⊢ j + (k - j) < k + (n + 1) -/ omega))]
    --> ⊢ … = avgSet S fun A => φ (dotFrom (fun i => Problem.partition A n (i, k + 1 - i)) 0 (spread 0 (mulFrom (fun j => siteWeight A (j, k - j)) 0 l)))
    · congr! 3 with A
      --> A : Finset Problem.Site  ⊢ dotFrom … 0 l = dotFrom … 0 …
      rw [dotFrom_spread (g := fun i => Problem.partition A (n + 1) (i, k - i)), zero_mul, zero_add]
      --> ⊢ ∀ j < 0 + l.length, Problem.partition A (n + 1) (j, k - j) = siteWeight A (j, k - j) * (Problem.partition A n (j + 1, k + 1 - (j + 1)) + Problem.partition A n (j, k + 1 - j))
      intro j hj
      --> j : ℕ;  hj : j < 0 + l.length
      simp [Problem.partition, siteWeight, show k + 1 - j = k - j + 1 by omega]
    --> ⊢ ∀ j ≤ k, ∀ (A : Finset Problem.Site) (m : List ℝ), φ (dotFrom (fun i => Problem.partition (insert (j, k - j) A) n (i, k + 1 - i)) 0 (spread 0 m)) = φ (dotFrom (fun i => Problem.partition A n (i, k + 1 - i)) 0 (spread 0 m))
    · intro j hj A m
      --> j : ℕ;  hj : j ≤ k;  A : Finset Problem.Site;  m : List ℝ
      congr! 3 with i
      --> i : ℕ
      --> ⊢ Problem.partition (insert (j, k - j) A) n (i, k + 1 - i) = Problem.partition A n (i, k + 1 - i)
      exact partition_insert _ _ _ _ (by simp; /-> ⊢ j + (k - j) < i + (k + 1 - i) -/ omega)

theorem avgSet_box (φ : ℝ → ℝ) (n : ℕ) :
    avgSet (Problem.box n) (fun A => φ (Problem.partition A n 0)) = Ex n fun l => φ l.sum := by
  rw [Ex, ← avgSet_partition φ (Problem.box n) n 0 [1] rfl fun x hx => by simp [Problem.box]; /-> x : Problem.Site;  hx : x.1 + x.2 < 0 + n  ⊢ x.1 < n ∧ x.2 < n -/ omega]
  --> ⊢ … = avgSet (Problem.box n) fun A => φ (dotFrom (fun i => Problem.partition A n (i, 0 - i)) 0 [1])
  simp [dotFrom, Prod.mk_zero_zero]

theorem meanLog_eq (n : ℕ) : Problem.meanLog n = Ex n fun l => Real.log l.sum := avgSet_box Real.log n

theorem meanLog_nonneg (n : ℕ) : 0 ≤ Problem.meanLog n := by
  rw [meanLog_eq, ← Ex_const n 0]
  --> ⊢ (Ex n fun x => 0) ≤ Ex n fun l => Real.log l.sum
  exact Ex_mono fun l hl => Real.log_nonneg ((one_le_pow₀ one_le_two).trans hl.sum_bounds.1)

theorem meanLog_le (n : ℕ) : Problem.meanLog n ≤ n * Real.log 6 := by
  rw [meanLog_eq, ← Real.log_pow, ← Ex_const n (Real.log _)]
  --> ⊢ (Ex n fun l => Real.log l.sum) ≤ Ex n fun x => Real.log (6 ^ n)
  exact Ex_mono fun l hl => Real.log_le_log (lt_of_lt_of_le (by positivity) hl.sum_bounds.1) hl.sum_bounds.2

/-! ### Bounds on `value` -/

open Filter Topology in
theorem upper_of_meanLog {U C : ℝ} (h : ∀ n : ℕ, Problem.meanLog n ≤ n * U + C) : Upper U := by
  have ht : Tendsto (fun n : ℕ => U + C / n) atTop (𝓝 U) := by
    simpa using (tendsto_const_div_atTop_nhds_zero_nat C).const_add U
  rw [Upper, value, ← ht.limsup_eq]
  --> ⊢ limsup (fun n => Problem.meanLog n / ↑n) atTop ≤ limsup (fun n => U + C / ↑n) atTop
  refine limsup_le_limsup ?_
    (isCoboundedUnder_le_of_le _ fun n => div_nonneg (meanLog_nonneg n) n.cast_nonneg) ht.isBoundedUnder_le
  --> ⊢ (fun n => Problem.meanLog n / ↑n) ≤ᶠ[atTop] fun n => U + C / ↑n
  filter_upwards [eventually_gt_atTop 0] with n hn
  --> n : ℕ;  hn : 0 < n  ⊢ Problem.meanLog n / ↑n ≤ U + C / ↑n
  have hn : (0 : ℝ) < n := by exact_mod_cast hn
  rw [div_le_iff₀ hn, add_mul, div_mul_cancel₀ _ hn.ne', mul_comm]
  --> ⊢ Problem.meanLog n ≤ ↑n * U + C
  exact h n

open Filter Topology in
theorem lower_of_meanLog {L C : ℝ} (h : ∀ n : ℕ, n * L - C ≤ Problem.meanLog n) : Lower L := by
  have ht : Tendsto (fun n : ℕ => L - C / n) atTop (𝓝 L) := by
    simpa using (tendsto_const_div_atTop_nhds_zero_nat C).const_sub L
  rw [Lower, value, ← ht.limsup_eq]
  --> ⊢ limsup (fun n => L - C / ↑n) atTop ≤ limsup (fun n => Problem.meanLog n / ↑n) atTop
  refine limsup_le_limsup ?_ ht.isCoboundedUnder_le (isBoundedUnder_of ⟨Real.log 6, fun n =>
    div_le_of_le_mul₀ n.cast_nonneg (by positivity) ((meanLog_le n).trans_eq (mul_comm _ _))⟩)
  --> ⊢ (fun n => L - C / ↑n) ≤ᶠ[atTop] fun n => Problem.meanLog n / ↑n
  filter_upwards [eventually_gt_atTop 0] with n hn
  --> n : ℕ;  hn : 0 < n  ⊢ L - C / ↑n ≤ Problem.meanLog n / ↑n
  have hn : (0 : ℝ) < n := by exact_mod_cast hn
  rw [le_div_iff₀ hn, sub_mul, div_mul_cancel₀ _ hn.ne', mul_comm]
  --> ⊢ ↑n * L - C ≤ Problem.meanLog n
  exact h n

theorem upper_of_forall_pos {U : ℝ} (h : ∀ ε > 0, Upper (U + ε)) : Upper U := le_of_forall_pos_le_add h

theorem lower_of_forall_pos {L : ℝ} (h : ∀ ε > 0, Lower (L - ε)) : Lower L :=
  le_of_forall_pos_le_add fun ε hε => sub_le_iff_le_add.1 (h ε hε)

end

end Chain

end

section -- Base.Convexity


/-!
`q ↦ log E[Z ^ q] / q` is nearly convex between `0`, `q₁` and `q₂`.

The inequality is proved one site at a time, for three systems whose other log-weights are arbitrary real fields `x₀`,
`x₁`, `x₂` with `r x₁ = (r - 1) x₀ + x₂`. At one site, moving the two log-weights `(0, log 3)` by `e • (0.647, 0.451)`
changes the sum of the two values of `log Z` by `e` times their difference, up to a factor 1.051.
-/

namespace Chain
open Real Problem

noncomputable section

variable {S : Finset Site}

theorem avgSet_mono {f g : Finset Site → ℝ} (h : ∀ A, f A ≤ g A) : avgSet S f ≤ avgSet S g := by
  unfold avgSet; gcongr; /-> A : Finset Site;  a✝ : A ∈ S.powerset  ⊢ f A ≤ g A -/ exact h _

theorem avgSet_add (f g : Finset Site → ℝ) : avgSet S (fun A => f A + g A) = avgSet S f + avgSet S g := by
  simp only [avgSet, Finset.sum_add_distrib, add_div]

theorem avgSet_sub (f g : Finset Site → ℝ) : avgSet S (fun A => f A - g A) = avgSet S f - avgSet S g := by
  simp only [avgSet, Finset.sum_sub_distrib, sub_div]

theorem avgSet_const_mul (c : ℝ) (f : Finset Site → ℝ) : avgSet S (fun A => c * f A) = c * avgSet S f := by
  simp only [avgSet, ← Finset.mul_sum, mul_div_assoc]

theorem avgSet_exp_pos (S : Finset Site) (f : Finset Site → ℝ) : 0 < avgSet S fun A => exp (f A) :=
  div_pos (Finset.sum_pos (fun _ _ => exp_pos _) S.powerset_nonempty) (by positivity)

theorem avgSet_insert {z : Site} (hz : z ∉ S) (f : Finset Site → ℝ) :
    avgSet (insert z S) f = (avgSet S f + avgSet S fun A => f (insert z A)) / 2 := by
  simp only [avgSet, Finset.sum_powerset_insert hz, Finset.card_insert_of_notMem hz]; /-> ⊢ (∑ A ∈ S.powerset, f A + ∑ t ∈ S.powerset, f (insert z t)) / 2 ^ (S.card + 1) = ((∑ A ∈ S.powerset, f A) / 2 ^ S.card + (∑ t ∈ S.powerset, f (insert z t)) / 2 ^ S.card) / 2 -/ ring

def expMean (S : Finset Site) (q : ℝ) (f : Finset Site → ℝ) : ℝ := log (avgSet S fun A => exp (q * f A)) / q

def expMid (q a b : ℝ) : ℝ := log ((exp (q * a) + exp (q * b)) / 2) / q

theorem exp_expMean {q : ℝ} (hq : 0 < q) (f : Finset Site → ℝ) :
    exp (q * expMean S q f) = avgSet S fun A => exp (q * f A) := by
  rw [expMean, mul_div_cancel₀ _ hq.ne', exp_log (avgSet_exp_pos _ _)]

theorem expMean_insert {q : ℝ} (hq : 0 < q) {z : Site} (hz : z ∉ S) (f : Finset Site → ℝ) :
    expMean (insert z S) q f = expMid q (expMean S q f) (expMean S q fun A => f (insert z A)) := by
  rw [expMid, exp_expMean hq, exp_expMean hq, expMean, avgSet_insert hz]

theorem expMean_sub_le {q c : ℝ} (hq : 0 < q) {f g : Finset Site → ℝ} (h : ∀ A, f A - g A ≤ c) :
    expMean S q f - expMean S q g ≤ c := by
  rw [sub_le_iff_le_add, ← mul_le_mul_iff_of_pos_left hq, ← exp_le_exp, mul_add, exp_add, exp_expMean hq,
    exp_expMean hq, ← avgSet_const_mul]
  --> ⊢ (avgSet S fun A => rexp (q * f A)) ≤ avgSet S fun A => rexp (q * c) * rexp (q * g A)
  exact avgSet_mono fun A => by rw [← exp_add, exp_le_exp]; /-> A : Finset Site  ⊢ q * f A ≤ q * c + q * g A -/ nlinarith [h A]

theorem expMid_eq {q : ℝ} (hq : 0 < q) (a b : ℝ) : expMid q a b = (a + b) / 2 + log (cosh (q * (b - a) / 2)) / q := by
  have : (exp (q * a) + exp (q * b)) / 2 = exp (q * (a + b) / 2) * cosh (q * (b - a) / 2) := by
    rw [cosh_eq, ← mul_div_assoc, mul_add (exp _), ← exp_add, ← exp_add]; /-> ⊢ (rexp (q * a) + rexp (q * b)) / 2 = (rexp (q * (a + b) / 2 + q * (b - a) / 2) + rexp (q * (a + b) / 2 + -(q * (b - a) / 2))) / 2 -/ ring_nf
  rw [expMid, this, log_mul (exp_ne_zero _) (cosh_pos _).ne', log_exp]
  --> ⊢ (q * (a + b) / 2 + log (cosh (q * (b - a) / 2))) / q = (a + b) / 2 + log (cosh (q * (b - a) / 2)) / q
  field_simp

theorem expMid_le {q : ℝ} (hq : 0 < q) (a b : ℝ) : expMid q a b ≤ (a + b) / 2 + q * (b - a) ^ 2 / 8 := by
  grw [expMid_eq hq, cosh_le_exp_half_sq, log_exp]
  --> ⊢ (a + b) / 2 + (q * (b - a) / 2) ^ 2 / 2 / q ≤ (a + b) / 2 + q * (b - a) ^ 2 / 8
  apply le_of_eq; field_simp; /-> ⊢ ((a + b) * 2 ^ 2 + q * (b - a) ^ 2) * 8 = 2 ^ 2 * ((a + b) * 8 + 2 * q * (b - a) ^ 2) -/ ring

theorem le_expMid {q a b : ℝ} (hq : 0 < q) (h : (b - a) ^ 2 ≤ 8) :
    (a + b) / 2 + q / (1 + q ^ 2) * (b - a) ^ 2 / 8 ≤ expMid q a b := by
  have hc (y : ℝ) : 1 + y ^ 2 / 2 ≤ cosh y := by
    simpa [Finset.sum_range_succ] using
      sum_le_hasSum (Finset.range 2) (fun i _ => by rw [pow_mul]; positivity) (hasSum_cosh y)
  grw [expMid_eq hq, ← hc, ← one_sub_inv_le_log_of_pos (by positivity)]
  --> ⊢ (a + b) / 2 + q / (1 + q ^ 2) * (b - a) ^ 2 / 8 ≤ (a + b) / 2 + (1 - (1 + (q * (b - a) / 2) ^ 2 / 2)⁻¹) / q
  gcongr _ + ?_
  --> ⊢ q / (1 + q ^ 2) * (b - a) ^ 2 / 8 ≤ (1 - (1 + (q * (b - a) / 2) ^ 2 / 2)⁻¹) / q
  calc _ ≤ q / (1 + q ^ 2 * ((b - a) ^ 2 / 8)) * (b - a) ^ 2 / 8 := by gcongr; /-> ⊢ q ^ 2 * ((b - a) ^ 2 / 8) ≤ q ^ 2 -/ nlinarith [sq_nonneg q]
    _ = _ := by field_simp; /-> ⊢ q ^ 2 * (b - a) ^ 2 * (2 ^ 3 + q ^ 2 * (b - a) ^ 2) = (8 + q ^ 2 * (b - a) ^ 2) * (2 ^ 3 + q ^ 2 * (b - a) ^ 2 - 2 ^ 3) -/ ring

theorem quadrature {P : ℝ} (h0 : 0 ≤ P) (h1 : P ≤ 1) :
    0.9515 * log (1 + 2 * P) ≤ 0.647 * P + 0.451 * (3 * P / (1 + 2 * P)) ∧
      0.647 * P + 0.451 * (3 * P / (1 + 2 * P)) ≤ log (1 + 2 * P) := by
  obtain ⟨z, z0, z1, rfl⟩ : ∃ z : ℝ, 0 ≤ z ∧ z ≤ 1 / 2 ∧ P = z / (1 - z) :=
    ⟨P / (1 + P), by positivity, by rw [div_le_iff₀ (by positivity)]; linarith, by field_simp; /-> ⊢ P * (1 + P - P) = P -/ ring⟩
  --> ⊢ 0.9515 * log (1 + 2 * (z / (1 - z))) ≤ 0.647 * (z / (1 - z)) + 0.451 * (3 * (z / (1 - z)) / (1 + 2 * (z / (1 - z)))) ∧ 0.647 * (z / (1 - z)) + 0.451 * (3 * (z / (1 - z)) / (1 + 2 * (z / (1 - z)))) ≤ log (1 + 2 * (z / (1 - z)))
  have p1 : 0 < 1 - z := by linarith
  have p2 : 0 < 1 - z ^ 2 := by nlinarith
  have lo := mul_le_mul_of_nonneg_right (sum_range_le_log_div z0 (by linarith) 4) p2.le
  --> lo : (∑ i ∈ Finset.range 4, z ^ (2 * i + 1) / (2 * ↑i + 1)) * (1 - z ^ 2) ≤ 1 / 2 * log ((1 + z) / (1 - z)) * (1 - z ^ 2)
  have hi := mul_le_mul_of_nonneg_right (log_div_le_sum_range_add z0 (by linarith) 4) p2.le
  --> hi : 1 / 2 * log ((1 + z) / (1 - z)) * (1 - z ^ 2) ≤ (∑ i ∈ Finset.range 4, z ^ (2 * i + 1) / (2 * ↑i + 1) + z ^ (2 * 4 + 1) / (1 - z ^ 2)) * (1 - z ^ 2)
  rw [add_mul, div_mul_cancel₀ _ p2.ne'] at hi
  --> hi : … ≤ (∑ i ∈ Finset.range 4, z ^ (2 * i + 1) / (2 * ↑i + 1)) * (1 - z ^ 2) + z ^ (2 * 4 + 1)
  norm_num [Finset.sum_range_succ] at lo hi
  --> lo : (z + z ^ 3 / 3 + z ^ 5 / 5 + z ^ 7 / 7) * (1 - z ^ 2) ≤ 1 / 2 * log ((1 + z) / (1 - z)) * (1 - z ^ 2)
  --> hi : 1 / 2 * log ((1 + z) / (1 - z)) * (1 - z ^ 2) ≤ (z + z ^ 3 / 3 + z ^ 5 / 5 + z ^ 7 / 7) * (1 - z ^ 2) + z ^ 9
  rw [show 1 + 2 * (z / (1 - z)) = (1 + z) / (1 - z) by field_simp; /-> ⊢ 1 - z + 2 * z = 1 + z -/ ring,
    show 0.647 * (z / (1 - z)) + 0.451 * (3 * (z / (1 - z)) / ((1 + z) / (1 - z))) =
      (2 * z - 0.706 * z ^ 2) / (1 - z ^ 2) by field_simp; ring, le_div_iff₀ p2, div_le_iff₀ p2]
  --> ⊢ 0.9515 * log ((1 + z) / (1 - z)) * (1 - z ^ 2) ≤ 2 * z - 0.706 * z ^ 2 ∧ 2 * z - 0.706 * z ^ 2 ≤ log ((1 + z) / (1 - z)) * (1 - z ^ 2)
  have a (k : ℕ) : 0 ≤ z ^ k := by positivity
  have b (k : ℕ) : 0 ≤ z ^ k * (z - 0.2705) ^ 2 := by positivity
  have c (k : ℕ) : 0 ≤ z ^ k * (1 / 2 - z) := mul_nonneg (a k) (by linarith)
  have d (k : ℕ) : 0 ≤ z ^ k * (z - 0.2705) ^ 2 * (1 / 2 - z) := mul_nonneg (b k) (by linarith)
  constructor
  --> ⊢ 0.9515 * log ((1 + z) / (1 - z)) * (1 - z ^ 2) ≤ 2 * z - 0.706 * z ^ 2
  · linarith [a 1, a 2, b 1, b 2, b 3, b 4, b 5, c 1, d 1, d 2, d 3, d 4, d 5, d 6]
  --> ⊢ 2 * z - 0.706 * z ^ 2 ≤ log ((1 + z) / (1 - z)) * (1 - z ^ 2)
  · linarith [a 2, c 2, c 3, c 4, c 5, c 6, c 7, c 8]

/-- How `log Z` depends on one log-weight. -/
def OneSite (f : ℝ → ℝ) : Prop := ∃ a ≥ 0, ∃ b ≥ 0, ∀ s, exp (f s) = a + b * exp s

theorem OneSite.spec {f : ℝ → ℝ} (h : OneSite f) : ∃ P ≥ 0, ∃ Q ≥ 0,
    (∀ s, exp (f s - f 0) = 1 + P * (exp s - 1)) ∧ (∀ s, exp (f (log 3 + s) - f (log 3)) = 1 + Q * (exp s - 1)) ∧
    f (log 3) - f 0 ≤ 1.1 ∧ 0.451 * Q - 0.39 * (f (log 3) - f 0) ∈ Set.Icc 0 0.083 ∧
    0.9515 * (f (log 3) - f 0) ≤ 0.647 * P + 0.451 * Q ∧ 0.647 * P + 0.451 * Q ≤ f (log 3) - f 0 := by
  obtain ⟨a, ha, b, hb, h⟩ := h
  --> a : ℝ;  ha : a ≥ 0;  b : ℝ;  hb : b ≥ 0;  h : ∀ (s : ℝ), rexp (f s) = a + b * rexp s
  have h1 : 0 < a + b := by simpa [h] using exp_pos (f 0)
  have P0 : 0 ≤ b / (a + b) := by positivity
  have P1 : b / (a + b) ≤ 1 := by rw [div_le_one h1]; /-> ⊢ b ≤ a + b -/ linarith
  have e (s : ℝ) : exp (f s - f 0) = 1 + b / (a + b) * (exp s - 1) := by
    rw [exp_sub, h, h, exp_zero, mul_one]; field_simp; /-> ⊢ a + b * rexp s = a + b + b * (rexp s - 1) -/ ring
  generalize b / (a + b) = P at *
  --> P : ℝ;  P0 : 0 ≤ P;  P1 : P ≤ 1;  e : ∀ (s : ℝ), rexp (f s - f 0) = 1 + P * (rexp s - 1)
  have d : f (log 3) - f 0 = log (1 + 2 * P) := by rw [← log_exp (_ - _), e, exp_log three_pos]; /-> ⊢ log (1 + P * (3 - 1)) = log (1 + 2 * P) -/ ring_nf
  refine ⟨P, P0, 3 * P / (1 + 2 * P), by positivity, e, fun s => ?_, ?_, ?_, d ▸ quadrature P0 P1⟩
  --> s : ℝ  ⊢ rexp (f (log 3 + s) - f (log 3)) = 1 + 3 * P / (1 + 2 * P) * (rexp s - 1)
  · rw [← sub_sub_sub_cancel_right _ _ (f 0), exp_sub, e, d, exp_add, exp_log three_pos, exp_log (by positivity)]
    --> ⊢ (1 + P * (3 * rexp s - 1)) / (1 + 2 * P) = 1 + 3 * P / (1 + 2 * P) * (rexp s - 1)
    field_simp; /-> ⊢ 1 + P * (3 * rexp s - 1) = 1 + P * 2 + P * 3 * (rexp s - 1) -/ ring
  --> ⊢ f (log 3) - f 0 ≤ 1.1
  · rw [d, log_le_iff_le_exp (by positivity)]
    --> ⊢ 1 + 2 * P ≤ rexp 1.1
    refine le_trans ?_ (sum_le_exp_of_nonneg (by norm_num) 7)
    --> ⊢ 1 + 2 * P ≤ ∑ i ∈ Finset.range 7, 1.1 ^ i / ↑i.factorial
    norm_num [Finset.sum_range_succ, Nat.factorial]
    --> ⊢ 1 + 2 * P ≤ 2162677621 / 720000000
    linarith
  --> ⊢ 0.451 * (3 * P / (1 + 2 * P)) - 0.39 * (f (log 3) - f 0) ∈ Set.Icc 0 83e-3
  · have lo : P ≤ 3 * P / (1 + 2 * P) := by rw [le_div_iff₀ (by positivity)]; /-> ⊢ P * (1 + 2 * P) ≤ 3 * P -/ nlinarith only [P0, P1]
    have hi : 3 * P / (1 + 2 * P) ≤ 0.917 * P + 0.301 := by
      rw [div_le_iff₀ (by positivity)]; /-> ⊢ 3 * P ≤ (0.917 * P + 0.301) * (1 + 2 * P) -/ linarith only [sq_nonneg (P - 0.4), P0, P1, sq_nonneg (P - 0.41)]
    obtain ⟨l, u⟩ := quadrature P0 P1
    --> l : 0.9515 * log (1 + 2 * P) ≤ 0.647 * P + 0.451 * (3 * P / (1 + 2 * P))
    --> u : 0.647 * P + 0.451 * (3 * P / (1 + 2 * P)) ≤ log (1 + 2 * P)
    constructor <;> linarith only [lo, hi, l, u, d, P0]

theorem OneSite.bounds {f : ℝ → ℝ} (h : OneSite f) : f 0 - f (log 3) ≤ 0 ∧ f (log 3) - f 0 ≤ 1.1 := by
  obtain ⟨P, hP, Q, hQ, -, -, h1, -, -, h2⟩ := h.spec
  --> P : ℝ;  hP : P ≥ 0;  Q : ℝ;  hQ : Q ≥ 0;  h1 : f (log 3) - f 0 ≤ 1.1
  --> h2 : 0.647 * P + 0.451 * Q ≤ f (log 3) - f 0
  exact ⟨by linarith, h1⟩

theorem exp_quadratic {s : ℝ} (h0 : -0.14 ≤ s) (h1 : s ≤ 0.14) :
    s + 0.46 * s ^ 2 ≤ exp s - 1 ∧ exp s - 1 ≤ s + 0.54 * s ^ 2 := by
  have h := abs_le.2 ⟨h0, h1⟩
  --> h : |s| ≤ 0.14
  have a := abs_le.1 (exp_bound (n := 3) (h.trans (by norm_num)) three_pos)
  --> a : -(|s| ^ 3 * (↑(Nat.succ 3) / (↑(Nat.factorial 3) * ↑3))) ≤ rexp s - ∑ m ∈ Finset.range 3, s ^ m / ↑m.factorial ∧ rexp s - ∑ m ∈ Finset.range 3, s ^ m / ↑m.factorial ≤ |s| ^ 3 * (↑(Nat.succ 3) / (↑(Nat.factorial 3) * ↑3))
  simp only [Finset.sum_range_succ, pow_succ |s| 2] at a
  --> a : -(|s| ^ 2 * |s| * …) ≤ rexp s - (∑ m ∈ Finset.range 0, s ^ m / ↑m.factorial + s ^ 0 / ↑(Nat.factorial 0) + s ^ 1 / ↑(Nat.factorial 1) + s ^ 2 / ↑(Nat.factorial 2)) ∧ rexp s - (∑ m ∈ Finset.range 0, s ^ m / ↑m.factorial + s ^ 0 / ↑(Nat.factorial 0) + s ^ 1 / ↑(Nat.factorial 1) + s ^ 2 / ↑(Nat.factorial 2)) ≤ |s| ^ 2 * |s| * …
  norm_num at a
  --> a : 1 + s + s ^ 2 / 2 ≤ rexp s + s ^ 2 * |s| * (2 / 9) ∧ rexp s ≤ s ^ 2 * |s| * (2 / 9) + (1 + s + s ^ 2 / 2)
  constructor <;> linarith only [a.1, a.2, mul_le_mul_of_nonneg_left h (sq_nonneg s), sq_nonneg s]

theorem OneSite.down {f : ℝ → ℝ} (h : OneSite f) {e : ℝ} (e0 : 0 ≤ e) (e1 : e ≤ 0.2) :
    f (-(0.647 * e)) + f (log 3 + -(0.451 * e)) ≤ f 0 + f (log 3) - e * (1 - 0.35 * e) * 0.9515 * (f (log 3) - f 0) := by
  obtain ⟨P, hP, Q, hQ, h1, h3, -, -, h, -⟩ := h.spec
  --> P : ℝ;  hP : P ≥ 0;  Q : ℝ;  hQ : Q ≥ 0;  h1 : ∀ (s : ℝ), rexp (f s - f 0) = 1 + P * (rexp s - 1)
  --> h3 : ∀ (s : ℝ), rexp (f (log 3 + s) - f (log 3)) = 1 + Q * (rexp s - 1)
  --> h : 0.9515 * (f (log 3) - f 0) ≤ 0.647 * P + 0.451 * Q
  have key {u P c : ℝ} (hP : 0 ≤ P) (h : exp u = 1 + P * (exp (-(c * e)) - 1)) (c0 : 0 ≤ c) (c1 : c ≤ 0.647) :
      u ≤ -(e * (1 - 0.35 * e) * (c * P)) := by
    have := mul_le_mul_of_nonneg_left (exp_quadratic (s := -(c * e)) (by nlinarith) (by nlinarith)).2 hP
    --> this : P * (rexp (-(c * e)) - 1) ≤ P * (-(c * e) + 0.54 * (-(c * e)) ^ 2)
    have p : 0 ≤ P * c * e ^ 2 := by positivity
    linarith [add_one_le_exp u, mul_le_mul_of_nonneg_left c1 p]
  linarith [key hP (h1 (-(0.647 * e))) (by norm_num) (by norm_num), key hQ (h3 (-(0.451 * e))) (by norm_num) (by norm_num),
    mul_le_mul_of_nonneg_left h (mul_nonneg e0 (by linarith : 0 ≤ 1 - 0.35 * e))]

/-- `D` will be the difference of the tilted means, so that the middle term on the right averages to `0`. -/
theorem OneSite.up {f : ℝ → ℝ} (h : OneSite f) {e q D : ℝ} (e0 : 0 ≤ e) (e1 : e ≤ 0.2) (q0 : 0 < q) (q1 : q ≤ 1 / 8)
    (D0 : 0 ≤ D) (D1 : D ≤ 1.1) :
    exp (q * f (0.647 * e)) - exp (q * f 0) + exp (-(q * D)) * (exp (q * f (log 3 + 0.451 * e)) - exp (q * f (log 3))) ≤
      e * (1 + 0.35 * e) * (q * D * exp (q * f 0) + (1 + 0.39 * q * D) * (exp (-(q * D)) * exp (q * f (log 3)) - exp (q * f 0))
        + 0.083 * q * exp (-(q * D)) * (exp (q * f (log 3)) - exp (q * f 0))) := by
  obtain ⟨P, hP, Q, hQ, h1, h3, hd, ⟨lo, hi⟩, -, h⟩ := h.spec
  --> P : ℝ;  hP : P ≥ 0;  Q : ℝ;  hQ : Q ≥ 0;  h1 : ∀ (s : ℝ), rexp (f s - f 0) = 1 + P * (rexp s - 1)
  --> h3 : ∀ (s : ℝ), rexp (f (log 3 + s) - f (log 3)) = 1 + Q * (rexp s - 1);  hd : f (log 3) - f 0 ≤ 1.1
  --> lo : 0 ≤ 0.451 * Q - 0.39 * (f (log 3) - f 0);  hi : 0.451 * Q - 0.39 * (f (log 3) - f 0) ≤ 83e-3
  --> h : 0.647 * P + 0.451 * Q ≤ f (log 3) - f 0
  have key {u v P c : ℝ} (hP : 0 ≤ P) (h : exp (u - v) = 1 + P * (exp (c * e) - 1)) (c0 : 0 ≤ c) (c1 : c ≤ 0.647) :
      exp (q * u) - exp (q * v) ≤ e * (1 + 0.35 * e) * (q * (c * P)) * exp (q * v) := by
    have a := mul_le_mul_of_nonneg_left (exp_quadratic (s := c * e) (by nlinarith only [c0, e0])
      (by nlinarith only [c1, e0, e1])).2 (mul_nonneg q0.le hP)
    --> a : q * P * (rexp (c * e) - 1) ≤ q * P * (c * e + 0.54 * (c * e) ^ 2)
    have b := convexOn_exp.2 (Set.mem_univ (u - v)) (Set.mem_univ 0) q0.le (by linarith : 0 ≤ 1 - q) (by ring)
    --> b : rexp (q • (u - v) + (1 - q) • 0) ≤ q • rexp (u - v) + (1 - q) • rexp 0
    simp only [smul_eq_mul, mul_zero, add_zero, exp_zero, h] at b
    --> b : rexp (q * (u - v)) ≤ q * (1 + P * (rexp (c * e) - 1)) + (1 - q) * 1
    rw [mul_sub, exp_sub] at b
    --> b : rexp (q * u) / rexp (q * v) ≤ q * (1 + P * (rexp (c * e) - 1)) + (1 - q) * 1
    rw [← div_le_iff₀ (exp_pos _), sub_div, div_self (exp_ne_zero _)]
    --> ⊢ rexp (q * u) / rexp (q * v) - 1 ≤ e * (1 + 0.35 * e) * (q * (c * P))
    have p : 0 ≤ q * P * c * e ^ 2 := by positivity
    linarith only [a, b, p, mul_le_mul_of_nonneg_left c1 p]
  grw [key hP (h1 (0.647 * e)) (by norm_num) (by norm_num), key hQ (h3 (0.451 * e)) (by norm_num) (by norm_num)]
  --> ⊢ e * (1 + 0.35 * e) * (q * (0.647 * P)) * rexp (q * f 0) + rexp (-(q * D)) * (e * (1 + 0.35 * e) * (q * (0.451 * Q)) * rexp (q * f (log 3))) ≤ …
  obtain ⟨l, hl⟩ : ∃ l, f (log 3) = l + f 0 := ⟨_, (sub_add_cancel _ _).symm⟩
  simp only [hl, add_sub_cancel_right, mul_add q, exp_add] at hd lo hi h ⊢
  --> hd : l ≤ 1.1;  lo : 0 ≤ 0.451 * Q - 0.39 * l;  hi : 0.451 * Q - 0.39 * l ≤ 83e-3
  --> h : 0.647 * P + 0.451 * Q ≤ l
  --> ⊢ … + rexp (-(q * D)) * (… * (rexp (q * l) * rexp (q * f 0))) ≤ e * (1 + 0.35 * e) * (q * D * rexp (q * f 0) + (1 + 0.39 * q * D) * (rexp (-(q * D)) * (rexp (q * l) * rexp (q * f 0)) - rexp (q * f 0)) + 83e-3 * q * rexp (-(q * D)) * (rexp (q * l) * rexp (q * f 0) - rexp (q * f 0)))
  have l0 : 0 ≤ l := by linarith only [h, hP, hQ]
  have x1 : q * (l - D) ≤ 0.14 := by nlinarith only [hd, D0, q0, q1]
  have a := (exp_quadratic (by nlinarith only [l0, D1, q0, q1]) x1).1
  --> a : q * (l - D) + 0.46 * (q * (l - D)) ^ 2 ≤ rexp (q * (l - D)) - 1
  have b : q * (l - D) ≤ (1 - 0.39 * (q * (l - D))) * (exp (q * (l - D)) - 1) := by
    nlinarith only [a, x1, sq_nonneg (q * (l - D))]
  rw [mul_sub q, sub_eq_add_neg (q * l), exp_add] at b
  --> b : q * l + -(q * D) ≤ (1 - 0.39 * (q * l + -(q * D))) * (rexp (q * l) * rexp (-(q * D)) - 1)
  have y1 := exp_le_one_iff.2 (neg_nonpos.2 (mul_nonneg q0.le D0))
  --> y1 : rexp (-(q * D)) ≤ 1
  have y0 := mul_le_mul_of_nonneg_right (one_le_exp (mul_nonneg q0.le l0)) (exp_nonneg (-(q * D)))
  --> y0 : 1 * rexp (-(q * D)) ≤ rexp (q * l) * rexp (-(q * D))
  generalize exp (q * l) = z, exp (-(q * D)) = y at *
  --> z y : ℝ;  b : q * l + -(q * D) ≤ (1 - 0.39 * (q * l + -(q * D))) * (z * y - 1);  y1 : y ≤ 1
  --> y0 : 1 * y ≤ z * y
  --> ⊢ … + y * (… * (z * rexp (q * f 0))) ≤ e * (1 + 0.35 * e) * (q * D * rexp (q * f 0) + (1 + 0.39 * q * D) * (y * (z * rexp (q * f 0)) - rexp (q * f 0)) + 83e-3 * q * y * (z * rexp (q * f 0) - rexp (q * f 0)))
  have c : (0.451 * Q - 0.39 * l) * (z * y - 1) ≤ 0.083 * (z * y - y) := by nlinarith only [lo, hi, y0, y1]
  linarith only [mul_le_mul_of_nonneg_left (add_le_add b (mul_le_mul_of_nonneg_left (add_le_add c h) q0.le))
    (by positivity : 0 ≤ e * (1 + 0.35 * e) * exp (q * f 0))]

theorem expMean_up {f : Finset Site → ℝ → ℝ} (h : ∀ A, OneSite (f A)) {e q : ℝ} (e0 : 0 ≤ e) (e1 : e ≤ 0.2) (q0 : 0 < q)
    (q1 : q ≤ 1 / 8) {g : ℝ → ℝ} (hg : ∀ s, expMean S q (f · s) = g s) :
    g (0.647 * e) + g (log 3 + 0.451 * e) ≤ g 0 + g (log 3) + e * (1 + 0.35 * e) * (1 + 0.083 * q) * (g (log 3) - g 0) := by
  have a := avgSet_mono (S := S) fun A => (h A).up e0 e1 q0 q1
    (sub_nonneg.2 (sub_nonpos.1 (expMean_sub_le q0 fun A => (h A).bounds.1))) (expMean_sub_le (S := S) q0 fun A => (h A).bounds.2)
  simp only [avgSet_add, avgSet_sub, avgSet_const_mul, ← exp_expMean q0, hg] at a
  --> a : rexp (q * g (0.647 * e)) - rexp (q * g 0) + rexp (-(q * (g (log 3) - g 0))) * (rexp (q * g (log 3 + 0.451 * e)) - rexp (q * g (log 3))) ≤ e * (1 + 0.35 * e) * (q * (g (log 3) - g 0) * rexp (q * g 0) + (1 + 0.39 * q * (g (log 3) - g 0)) * (rexp (-(q * (g (log 3) - g 0))) * rexp (q * g (log 3)) - rexp (q * g 0)) + 83e-3 * q * rexp (-(q * (g (log 3) - g 0))) * (rexp (q * g (log 3)) - rexp (q * g 0)))
  have t (u v : ℝ) : q * (u - v) * exp (q * v) ≤ exp (q * u) - exp (q * v) := by
    grw [← le_div_iff₀ (exp_pos _), sub_div, div_self (exp_ne_zero _), ← exp_sub, ← add_one_le_exp]
    --> ⊢ q * (u - v) ≤ q * u - q * v + 1 - 1
    linarith
  have b : exp (q * g (log 3)) - exp (q * g 0) ≤ q * (g (log 3) - g 0) * exp (q * g (log 3)) := by linarith [t (g 0) (g (log 3))]
  grw [← t (g (0.647 * e)), ← t (g (log 3 + 0.451 * e)), b] at a
  --> a : q * (g (0.647 * e) - g 0) * rexp (q * g 0) + rexp (-(q * (g (log 3) - g 0))) * (q * (g (log 3 + 0.451 * e) - g (log 3)) * rexp (q * g (log 3))) ≤ e * (1 + 0.35 * e) * (… + … * (q * (g (log 3) - g 0) * rexp (q * g (log 3))))
  rw [show exp (q * g 0) = exp (-(q * (g (log 3) - g 0))) * exp (q * g (log 3)) by rw [← exp_add]; ring_nf] at a
  --> a : q * (g (0.647 * e) - g 0) * (rexp (-(q * (g (log 3) - g 0))) * rexp (q * g (log 3))) + … ≤ e * (1 + 0.35 * e) * (q * (g (log 3) - g 0) * (rexp (-(q * (g (log 3) - g 0))) * rexp (q * g (log 3))) + (1 + 0.39 * q * (g (log 3) - g 0)) * (… - rexp (-(q * (g (log 3) - g 0))) * rexp (q * g (log 3))) + …)
  rw [← mul_le_mul_iff_of_pos_left (by positivity : 0 < q * exp (-(q * (g (log 3) - g 0))) * exp (q * g (log 3)))]
  --> ⊢ q * rexp (-(q * (g (log 3) - g 0))) * rexp (q * g (log 3)) * (g (0.647 * e) + g (log 3 + 0.451 * e)) ≤ q * rexp (-(q * (g (log 3) - g 0))) * rexp (q * g (log 3)) * (g 0 + g (log 3) + …)
  linarith only [a]

/-- The condition on the exponents: about `1.09 r q₁ ≤ q₂`. It is decided by `norm_num [Admissible]`. -/
def Admissible (q₁ q₂ r : ℝ) : Prop :=
  0 < q₁ ∧ q₁ ≤ 1 / 32 ∧ 0 < q₂ ∧ q₂ ≤ 1 / 8 ∧ 1 < r ∧ q₁ * (1 + (r - 1) * (1.051 + q₂ / 3)) ^ 2 * (1 + q₂ ^ 2) ≤ r * q₂

theorem Admissible.mul_le {q₁ q₂ r : ℝ} (h : Admissible q₁ q₂ r) : r * q₁ ≤ q₂ := by
  obtain ⟨p1, -, p2, -, hr, h⟩ := h
  --> p1 : 0 < q₁;  p2 : 0 < q₂;  hr : 1 < r
  --> h : q₁ * (1 + (r - 1) * (1.051 + q₂ / 3)) ^ 2 * (1 + q₂ ^ 2) ≤ r * q₂
  have r0 : 0 < r := by linarith
  have : q₁ * r ^ 2 * 1 ≤ r * q₂ := le_trans (by gcongr <;> nlinarith) h
  exact le_of_mul_le_mul_left (by linarith) r0

theorem Admissible.step {q₁ q₂ r : ℝ} (h : Admissible q₁ q₂ r) {f₀ f₁ f₂ : Finset Site → ℝ → ℝ}
    (h0 : ∀ A, OneSite (f₀ A)) (h1 : ∀ A, OneSite (f₁ A)) (h2 : ∀ A, OneSite (f₂ A)) {g₀ g₁ g₂ : ℝ → ℝ}
    (e0 : ∀ s, avgSet S (f₀ · s) = g₀ s) (e1 : ∀ s, expMean S q₁ (f₁ · s) = g₁ s)
    (e2 : ∀ s, expMean S q₂ (f₂ · s) = g₂ s)
    (H : ∀ s₀ s₁ s₂, r * s₁ = (r - 1) * s₀ + s₂ → r * g₁ s₁ ≤ (r - 1) * g₀ s₀ + g₂ s₂) :
    r * expMid q₁ (g₁ 0) (g₁ (log 3)) ≤ (r - 1) * ((g₀ 0 + g₀ (log 3)) / 2) + expMid q₂ (g₂ 0) (g₂ (log 3)) := by
  have hq := h.mul_le
  --> hq : r * q₁ ≤ q₂
  obtain ⟨p1, u1, p2, u2, hr, h⟩ := h
  --> p1 : 0 < q₁;  u1 : q₁ ≤ 1 / 32;  p2 : 0 < q₂;  u2 : q₂ ≤ 1 / 8;  hr : 1 < r
  --> h : q₁ * (1 + (r - 1) * (1.051 + q₂ / 3)) ^ 2 * (1 + q₂ ^ 2) ≤ r * q₂
  have r0 : 0 < r := by linarith
  have r1 : 0 < r - 1 := by linarith
  have down := avgSet_mono (S := S) fun A => (h0 A).down (e := 0.6 * q₁) (by positivity) (by linarith)
  --> down : (avgSet S fun A => f₀ A (-(0.647 * (0.6 * q₁))) + f₀ A (log 3 + -(0.451 * (0.6 * q₁)))) ≤ avgSet S fun A => f₀ A 0 + f₀ A (log 3) - 0.6 * q₁ * (1 - 0.35 * (0.6 * q₁)) * 0.9515 * (f₀ A (log 3) - f₀ A 0)
  have up := expMean_up h2 (e := (r - 1) * (0.6 * q₁)) (by positivity) (by linarith) p2 u2 e2
  --> up : g₂ (0.647 * ((r - 1) * (0.6 * q₁))) + g₂ (log 3 + 0.451 * ((r - 1) * (0.6 * q₁))) ≤ g₂ 0 + g₂ (log 3) + (r - 1) * (0.6 * q₁) * (1 + 0.35 * ((r - 1) * (0.6 * q₁))) * (1 + 83e-3 * q₂) * (g₂ (log 3) - g₂ 0)
  have a1 := expMean_sub_le (S := S) p1 fun A => (h1 A).bounds.1
  --> a1 : ((expMean S q₁ fun A => f₁ A 0) - expMean S q₁ fun A => f₁ A (log 3)) ≤ 0
  have b1 := expMean_sub_le (S := S) p1 fun A => (h1 A).bounds.2
  --> b1 : ((expMean S q₁ fun A => f₁ A (log 3)) - expMean S q₁ fun A => f₁ A 0) ≤ 1.1
  have a2 := expMean_sub_le (S := S) p2 fun A => (h2 A).bounds.1
  --> a2 : ((expMean S q₂ fun A => f₂ A 0) - expMean S q₂ fun A => f₂ A (log 3)) ≤ 0
  have b2 := expMean_sub_le (S := S) p2 fun A => (h2 A).bounds.2
  --> b2 : ((expMean S q₂ fun A => f₂ A (log 3)) - expMean S q₂ fun A => f₂ A 0) ≤ 1.1
  simp only [avgSet_add, avgSet_sub, avgSet_const_mul, e0, e1, e2] at down a1 b1 a2 b2
  --> down : g₀ (-(0.647 * (0.6 * q₁))) + g₀ (log 3 + -(0.451 * (0.6 * q₁))) ≤ g₀ 0 + g₀ (log 3) - … * (g₀ (log 3) - g₀ 0)
  --> a1 : g₁ 0 - g₁ (log 3) ≤ 0;  b1 : g₁ (log 3) - g₁ 0 ≤ 1.1;  a2 : g₂ 0 - g₂ (log 3) ≤ 0
  --> b2 : g₂ (log 3) - g₂ 0 ≤ 1.1
  rw [sub_nonpos, ← sub_nonneg] at a1 a2
  --> a1 : 0 ≤ g₁ (log 3) - g₁ 0;  a2 : 0 ≤ g₂ (log 3) - g₂ 0
  have hk : (1 + 0.35 * ((r - 1) * (0.6 * q₁))) * (1 + 0.083 * q₂) ≤ (1 - 0.21 * q₁) * 0.9515 * (1.051 + q₂ / 3) := by
    nlinarith only [hq, p1, p2, u1, u2]
  have lo := H 0 0 0 (by ring)
  --> lo : r * g₁ 0 ≤ (r - 1) * g₀ 0 + g₂ 0
  have hi := H (log 3) (log 3) (log 3) (by ring)
  --> hi : r * g₁ (log 3) ≤ (r - 1) * g₀ (log 3) + g₂ (log 3)
  obtain ⟨G, hG⟩ : ∃ G, G = (r - 1) * (g₀ 0 + g₀ (log 3)) + (g₂ 0 + g₂ (log 3)) - r * (g₁ 0 + g₁ (log 3)) := ⟨_, rfl⟩
  obtain ⟨X, hX⟩ : ∃ X, X = (r - 1) * (g₀ (log 3) - g₀ 0 - (1.051 + q₂ / 3) * (g₂ (log 3) - g₂ 0)) := ⟨_, rfl⟩
  have G0 : 0 ≤ G := by linarith only [hG, lo, hi]
  have X1 : 0.5709 * (1 - 0.21 * q₁) * (q₁ * X) ≤ G := by
    rw [hX]
    --> ⊢ 0.5709 * (1 - 0.21 * q₁) * (q₁ * ((r - 1) * (g₀ (log 3) - g₀ 0 - (1.051 + q₂ / 3) * (g₂ (log 3) - g₂ 0)))) ≤ G
    linarith only [hG, up, mul_le_mul_of_nonneg_left down r1.le,
      H (-(0.647 * (0.6 * q₁))) 0 (0.647 * ((r - 1) * (0.6 * q₁))) (by ring),
      H (log 3 + -(0.451 * (0.6 * q₁))) (log 3) (log 3 + 0.451 * ((r - 1) * (0.6 * q₁))) (by ring),
      mul_le_mul_of_nonneg_left hk (mul_nonneg (mul_pos r1 p1).le a2)]
  have X2 : q₁ * X ≤ 1.78 * G := by
    rcases le_total (q₁ * X) 0 with s | s <;> nlinarith only [s, X1, G0, u1]
  have X3 : r * (g₁ (log 3) - g₁ 0) - (1 + (r - 1) * (1.051 + q₂ / 3)) * (g₂ (log 3) - g₂ 0) ≤ G + X := by
    linarith only [hG, hX, hi]
  grw [expMid_le p1, ← le_expMid p2 (by nlinarith only [a2, b2])]
  --> ⊢ r * ((g₁ 0 + g₁ (log 3)) / 2 + q₁ * (g₁ (log 3) - g₁ 0) ^ 2 / 8) ≤ (r - 1) * ((g₀ 0 + g₀ (log 3)) / 2) + ((g₂ 0 + g₂ (log 3)) / 2 + q₂ / (1 + q₂ ^ 2) * (g₂ (log 3) - g₂ 0) ^ 2 / 8)
  rw [← le_div_iff₀ (by positivity), mul_div_assoc] at h
  --> h : q₁ * (1 + (r - 1) * (1.051 + q₂ / 3)) ^ 2 ≤ r * (q₂ / (1 + q₂ ^ 2))
  generalize g₁ (log 3) - g₁ 0 = D₁, g₂ (log 3) - g₂ 0 = D₂, 1 + (r - 1) * (1.051 + q₂ / 3) = K,
    q₂ / (1 + q₂ ^ 2) = c at *
  --> D₁ D₂ K c : ℝ;  h : q₁ * K ^ 2 ≤ r * c;  up : … ≤ g₂ 0 + g₂ (log 3) + … * D₂;  a1 : 0 ≤ D₁
  --> b1 : D₁ ≤ 1.1;  a2 : 0 ≤ D₂;  b2 : D₂ ≤ 1.1
  --> hX : X = (r - 1) * (g₀ (log 3) - g₀ 0 - (1.051 + q₂ / 3) * D₂);  X3 : r * D₁ - K * D₂ ≤ G + X
  --> ⊢ r * ((g₁ 0 + g₁ (log 3)) / 2 + q₁ * D₁ ^ 2 / 8) ≤ (r - 1) * ((g₀ 0 + g₀ (log 3)) / 2) + ((g₂ 0 + g₂ (log 3)) / 2 + c * D₂ ^ 2 / 8)
  have X4 : q₁ * (r * D₁ - K * D₂) ≤ 1.812 * G := by nlinarith only [X2, X3, p1, u1, G0]
  have X5 : D₁ * (q₁ * (r * D₁ - K * D₂)) ≤ 2 * G := by nlinarith only [X4, a1, b1, G0]
  rw [hG] at X5
  --> X5 : D₁ * (q₁ * (r * D₁ - K * D₂)) ≤ 2 * ((r - 1) * (g₀ 0 + g₀ (log 3)) + (g₂ 0 + g₂ (log 3)) - r * (g₁ 0 + g₁ (log 3)))
  rw [← mul_le_mul_iff_of_pos_left r0] at X5 ⊢
  --> X5 : r * (D₁ * (q₁ * (r * D₁ - K * D₂))) ≤ r * (2 * …)
  --> ⊢ r * (r * …) ≤ r * ((r - 1) * ((g₀ 0 + g₀ (log 3)) / 2) + …)
  linarith only [X5, mul_le_mul_of_nonneg_left h (sq_nonneg D₂), mul_nonneg p1.le (sq_nonneg (r * D₁ - K * D₂))]

/-- The log-weights. -/
def logField (A : Finset Site) : Site → ℝ := fun z => log (siteWeight A z)

theorem Admissible.tensor {q₁ q₂ r : ℝ} (h : Admissible q₁ q₂ r) {φ : (Site → ℝ) → ℝ}
    (h1 : ∀ (x : Site → ℝ) (z : Site), OneSite fun s => φ (x + Pi.single z s))
    (hc : ∀ x₀ x₁ x₂, (∀ z, r * x₁ z = (r - 1) * x₀ z + x₂ z) → r * φ x₁ ≤ (r - 1) * φ x₀ + φ x₂)
    (S : Finset Site) (x₀ x₁ x₂ : Site → ℝ) (hx : ∀ z, r * x₁ z = (r - 1) * x₀ z + x₂ z) :
    r * expMean S q₁ (fun A => φ (logField A + x₁)) ≤
      (r - 1) * avgSet S (fun A => φ (logField A + x₀)) + expMean S q₂ fun A => φ (logField A + x₂) := by
  induction S using Finset.induction_on generalizing x₀ x₁ x₂ with
  --> ⊢ (r * expMean ∅ q₁ fun A => φ (logField A + x₁)) ≤ ((r - 1) * avgSet ∅ fun A => φ (logField A + x₀)) + expMean ∅ q₂ fun A => φ (logField A + x₂)
  | empty => simpa [expMean, avgSet, h.1.ne', h.2.2.1.ne'] using hc _ _ _ fun z => by simp; /-> z : Site  ⊢ r * (logField ∅ z + x₁ z) = (r - 1) * (logField ∅ z + x₀ z) + (logField ∅ z + x₂ z) -/ linarith [hx z]
  | insert z S hz ih =>
    --> z : Site;  hz : z ∉ S
    --> ih : ∀ (x₀ x₁ x₂ : Site → ℝ), (∀ (z : Site), r * x₁ z = (r - 1) * x₀ z + x₂ z) → (r * expMean S q₁ fun A => φ (logField A + x₁)) ≤ ((r - 1) * avgSet S fun A => φ (logField A + x₀)) + expMean S q₂ fun A => φ (logField A + x₂)
    --> ⊢ (r * expMean (insert z S) q₁ fun A => φ (logField A + x₁)) ≤ ((r - 1) * avgSet (insert z S) fun A => φ (logField A + x₀)) + expMean (insert z S) q₂ fun A => φ (logField A + x₂)
    have e (F : ℝ → ℝ) (x : Site → ℝ) : avgSet S (fun A => F (φ (logField (insert z A) + x))) =
        avgSet S fun A => F (φ (logField A + x + Pi.single z (log 3))) := by
      refine congrArg (· / _) (Finset.sum_congr rfl fun A hA => congrArg (F <| φ ·) (funext fun y => ?_))
      --> A : Finset Site;  hA : A ∈ S.powerset;  y : Site
      --> ⊢ (logField (insert z A) + x) y = (logField A + x + Pi.single z (log 3)) y
      have : z ∉ A := fun h => hz (Finset.mem_powerset.1 hA h)
      by_cases hy : y = z <;> simp [logField, siteWeight, hy, this, add_comm]
    have := h.step (S := S) (fun A => h1 (logField A + x₀) z) (fun A => h1 (logField A + x₁) z)
      (fun A => h1 (logField A + x₂) z) (fun _ => rfl) (fun _ => rfl) (fun _ => rfl) fun s₀ s₁ s₂ hs => by
        --> s₀ s₁ s₂ : ℝ;  hs : r * s₁ = (r - 1) * s₀ + s₂
        --> ⊢ (r * expMean S q₁ fun x => φ (logField x + x₁ + Pi.single z s₁)) ≤ ((r - 1) * avgSet S fun x => φ (logField x + x₀ + Pi.single z s₀)) + expMean S q₂ fun x => φ (logField x + x₂ + Pi.single z s₂)
        simp only [add_assoc]
        --> ⊢ (r * expMean S q₁ fun x => φ (logField x + (x₁ + Pi.single z s₁))) ≤ ((r - 1) * avgSet S fun x => φ (logField x + (x₀ + Pi.single z s₀))) + expMean S q₂ fun x => φ (logField x + (x₂ + Pi.single z s₂))
        refine ih _ _ _ fun y => ?_
        --> y : Site  ⊢ r * (x₁ + Pi.single z s₁) y = (r - 1) * (x₀ + Pi.single z s₀) y + (x₂ + Pi.single z s₂) y
        by_cases hy : y = z <;> simp [hy] <;> linarith [hx y, hx z]
    --> this : r * expMid q₁ (expMean S q₁ fun x => φ (logField x + x₁ + Pi.single z 0)) (expMean S q₁ fun x => φ (logField x + x₁ + Pi.single z (log 3))) ≤ (r - 1) * (((avgSet S fun x => φ (logField x + x₀ + Pi.single z 0)) + avgSet S fun x => φ (logField x + x₀ + Pi.single z (log 3))) / 2) + expMid q₂ (expMean S q₂ fun x => φ (logField x + x₂ + Pi.single z 0)) (expMean S q₂ fun x => φ (logField x + x₂ + Pi.single z (log 3)))
    rw [expMean_insert h.1 hz, expMean_insert h.2.2.1 hz, avgSet_insert hz]
    --> ⊢ r * expMid q₁ (expMean S q₁ fun A => φ (logField A + x₁)) (expMean S q₁ fun A => φ (logField (insert z A) + x₁)) ≤ (r - 1) * (((avgSet S fun A => φ (logField A + x₀)) + avgSet S fun A => φ (logField (insert z A) + x₀)) / 2) + expMid q₂ (expMean S q₂ fun A => φ (logField A + x₂)) (expMean S q₂ fun A => φ (logField (insert z A) + x₂))
    simpa only [expMean, e fun t => t, e fun t => exp (q₁ * t), e fun t => exp (q₂ * t), Pi.single_zero, add_zero]
      using this

/-- `log Z` for arbitrary real log-weights. -/
def logZ (x : Site → ℝ) : ℕ → Site → ℝ
  | 0, _ => 0
  | n + 1, y => x y + log (exp (logZ x n (y + (1, 0))) + exp (logZ x n (y + (0, 1))))

theorem exp_logZ_succ (x : Site → ℝ) (n : ℕ) (y : Site) :
    exp (logZ x (n + 1) y) = exp (x y) * (exp (logZ x n (y + (1, 0))) + exp (logZ x n (y + (0, 1)))) := by
  rw [logZ, exp_add, exp_log (by positivity)]

theorem exp_logZ (A : Finset Site) (n : ℕ) (y : Site) : exp (logZ (logField A) n y) = partition A n y := by
  induction n generalizing y with
  --> ⊢ rexp (logZ (logField A) 0 y) = partition A 0 y
  | zero => exact exp_zero
  --> ih : ∀ (y : Site), rexp (logZ (logField A) n y) = partition A n y
  --> ⊢ rexp (logZ (logField A) (n + 1) y) = partition A (n + 1) y
  | succ n ih => rw [exp_logZ_succ, ih, ih, logField, siteWeight, exp_log (by positivity), partition]

theorem logZ_single (x : Site → ℝ) (z : Site) (s : ℝ) (n : ℕ) (y : Site) (h : z.1 + z.2 < y.1 + y.2) :
    logZ (x + Pi.single z s) n y = logZ x n y := by
  induction n generalizing y with
  --> ⊢ logZ (x + Pi.single z s) 0 y = logZ x 0 y
  | zero => rfl
  | succ n ih =>
    --> ih : ∀ (y : Site), z.1 + z.2 < y.1 + y.2 → logZ (x + Pi.single z s) n y = logZ x n y
    --> ⊢ logZ (x + Pi.single z s) (n + 1) y = logZ x (n + 1) y
    rw [logZ, logZ, ih _ (by simp; omega), ih _ (by simp; /-> ⊢ z.1 + z.2 < y.1 + (y.2 + 1) -/ omega)]
    --> ⊢ (x + Pi.single z s) y + log (rexp (logZ x n (y + (1, 0))) + rexp (logZ x n (y + (0, 1)))) = x y + log (rexp (logZ x n (y + (1, 0))) + rexp (logZ x n (y + (0, 1))))
    simp [show y ≠ z by rintro rfl; /-> ih : ∀ (y_1 : Site), y.1 + y.2 < y_1.1 + y_1.2 → logZ (x + Pi.single y s) n y_1 = logZ x n y_1;  h : y.1 + y.2 < y.1 + y.2  ⊢ False -/ omega]

theorem oneSite_logZ (n : ℕ) (y : Site) (x : Site → ℝ) (z : Site) : OneSite fun s => logZ (x + Pi.single z s) n y := by
  induction n generalizing y with
  --> ⊢ OneSite fun s => logZ (x + Pi.single z s) 0 y
  | zero => exact ⟨1, zero_le_one, 0, le_rfl, by simp [logZ]⟩
  | succ n ih =>
    --> ih : ∀ (y : Site), OneSite fun s => logZ (x + Pi.single z s) n y
    --> ⊢ OneSite fun s => logZ (x + Pi.single z s) (n + 1) y
    obtain rfl | hy := eq_or_ne y z
    --> ih : ∀ (y_1 : Site), OneSite fun s => logZ (x + Pi.single y s) n y_1
    --> ⊢ OneSite fun s => logZ (x + Pi.single y s) (n + 1) y
    · refine ⟨0, le_rfl, exp (logZ x (n + 1) y), (exp_pos _).le, fun s => ?_⟩
      --> s : ℝ
      --> ⊢ rexp ((fun s => logZ (x + Pi.single y s) (n + 1) y) s) = 0 + rexp (logZ x (n + 1) y) * rexp s
      rw [exp_logZ_succ, exp_logZ_succ, logZ_single _ _ _ _ _ (by simp), logZ_single _ _ _ _ _ (by simp)]
      --> ⊢ rexp ((x + Pi.single y s) y) * (rexp (logZ x n (y + (1, 0))) + rexp (logZ x n (y + (0, 1)))) = 0 + rexp (x y) * (rexp (logZ x n (y + (1, 0))) + rexp (logZ x n (y + (0, 1)))) * rexp s
      simp only [Pi.add_apply, Pi.single_eq_same, exp_add]; /-> ⊢ rexp (x y) * rexp s * … = … -/ ring
    --> hy : y ≠ z
    · obtain ⟨a, ha, b, hb, h⟩ := ih (y + (1, 0))
      --> a : ℝ;  ha : a ≥ 0;  b : ℝ;  hb : b ≥ 0
      --> h : ∀ (s : ℝ), rexp ((fun s => logZ (x + Pi.single z s) n (y + (1, 0))) s) = a + b * rexp s
      obtain ⟨c, hc, d, hd, h'⟩ := ih (y + (0, 1))
      --> c : ℝ;  hc : c ≥ 0;  d : ℝ;  hd : d ≥ 0
      --> h' : ∀ (s : ℝ), rexp ((fun s => logZ (x + Pi.single z s) n (y + (0, 1))) s) = c + d * rexp s
      refine ⟨exp (x y) * (a + c), by positivity, exp (x y) * (b + d), by positivity, fun s => ?_⟩
      --> s : ℝ
      --> ⊢ rexp ((fun s => logZ (x + Pi.single z s) (n + 1) y) s) = rexp (x y) * (a + c) + rexp (x y) * (b + d) * rexp s
      rw [exp_logZ_succ, h, h', Pi.add_apply, Pi.single_eq_of_ne hy, add_zero]; /-> ⊢ rexp (x y) * (a + b * rexp s + (c + d * rexp s)) = rexp (x y) * (a + c) + rexp (x y) * (b + d) * rexp s -/ ring

theorem convex_logZ {r : ℝ} (hr : 1 < r) (n : ℕ) (y : Site) (x₀ x₁ x₂ : Site → ℝ)
    (h : ∀ z, r * x₁ z = (r - 1) * x₀ z + x₂ z) : r * logZ x₁ n y ≤ (r - 1) * logZ x₀ n y + logZ x₂ n y := by
  have r0 : 0 < r := by linarith
  have r1 : 0 < r - 1 := by linarith
  have young {a₀ a₁ a₂ : ℝ} (u v : ℝ) (h : r * a₁ ≤ (r - 1) * a₀ + a₂) :
      exp a₁ ≤ exp (((r - 1) * u + v) / r) * ((r - 1) / r * exp (a₀ - u) + 1 / r * exp (a₂ - v)) := by
    have := convexOn_exp.2 (Set.mem_univ (a₀ - u)) (Set.mem_univ (a₂ - v)) (div_pos r1 r0).le (one_div_pos.2 r0).le
      (by field_simp; /-> ⊢ r - 1 + 1 = r -/ ring)
    --> this : rexp (((r - 1) / r) • (a₀ - u) + (1 / r) • (a₂ - v)) ≤ ((r - 1) / r) • rexp (a₀ - u) + (1 / r) • rexp (a₂ - v)
    simp only [smul_eq_mul] at this
    --> this : rexp ((r - 1) / r * (a₀ - u) + 1 / r * (a₂ - v)) ≤ (r - 1) / r * rexp (a₀ - u) + 1 / r * rexp (a₂ - v)
    grw [← this, ← exp_add]
    --> ⊢ rexp a₁ ≤ rexp (((r - 1) * u + v) / r + ((r - 1) / r * (a₀ - u) + 1 / r * (a₂ - v)))
    exact exp_le_exp.2 (by field_simp; /-> ⊢ a₁ * r ≤ (r - 1) * u + v + ((r - 1) * (a₀ - u) + (a₂ - v)) -/ linarith)
  have lse {a₀ a₁ a₂ b₀ b₁ b₂ : ℝ} (ha : r * a₁ ≤ (r - 1) * a₀ + a₂) (hb : r * b₁ ≤ (r - 1) * b₀ + b₂) :
      r * log (exp a₁ + exp b₁) ≤ (r - 1) * log (exp a₀ + exp b₀) + log (exp a₂ + exp b₂) := by
    rw [← le_div_iff₀' r0, log_le_iff_le_exp (by positivity)]
    --> ⊢ rexp a₁ + rexp b₁ ≤ rexp (((r - 1) * log (rexp a₀ + rexp b₀) + log (rexp a₂ + rexp b₂)) / r)
    grw [young (log (exp a₀ + exp b₀)) (log (exp a₂ + exp b₂)) ha,
      young (log (exp a₀ + exp b₀)) (log (exp a₂ + exp b₂)) hb]
    --> ⊢ … * ((r - 1) / r * rexp (a₀ - log (rexp a₀ + rexp b₀)) + 1 / r * rexp (a₂ - log (rexp a₂ + rexp b₂))) + rexp (((r - 1) * log (rexp a₀ + rexp b₀) + log (rexp a₂ + rexp b₂)) / r) * ((r - 1) / r * rexp (b₀ - log (rexp a₀ + rexp b₀)) + 1 / r * rexp (b₂ - log (rexp a₂ + rexp b₂))) ≤ rexp (((r - 1) * log (rexp a₀ + rexp b₀) + log (rexp a₂ + rexp b₂)) / r)
    simp (disch := positivity) only [exp_sub, exp_log]
    --> ⊢ … * ((r - 1) / r * (rexp a₀ / (rexp a₀ + rexp b₀)) + 1 / r * (rexp a₂ / (rexp a₂ + rexp b₂))) + … * ((r - 1) / r * (rexp b₀ / (rexp a₀ + rexp b₀)) + 1 / r * (rexp b₂ / (rexp a₂ + rexp b₂))) ≤ …
    apply le_of_eq; field_simp; /-> ⊢ (r - 1) * rexp a₀ * (rexp a₂ + rexp b₂) + (rexp a₀ + rexp b₀) * rexp a₂ + ((r - 1) * rexp b₀ * (rexp a₂ + rexp b₂) + (rexp a₀ + rexp b₀) * rexp b₂) = r * (rexp a₀ + rexp b₀) * (rexp a₂ + rexp b₂) -/ ring
  induction n generalizing y with
  --> ⊢ r * logZ x₁ 0 y ≤ (r - 1) * logZ x₀ 0 y + logZ x₂ 0 y
  | zero => simp [logZ]
  --> ih : ∀ (y : Site), r * logZ x₁ n y ≤ (r - 1) * logZ x₀ n y + logZ x₂ n y
  --> ⊢ r * logZ x₁ (n + 1) y ≤ (r - 1) * logZ x₀ (n + 1) y + logZ x₂ (n + 1) y
  | succ n ih => simp only [logZ]; /-> ⊢ r * (x₁ y + log (rexp (logZ x₁ n (y + (1, 0))) + rexp (logZ x₁ n (y + (0, 1))))) ≤ (r - 1) * (x₀ y + log (rexp (logZ x₀ n (y + (1, 0))) + rexp (logZ x₀ n (y + (0, 1))))) + (x₂ y + log (rexp (logZ x₂ n (y + (1, 0))) + rexp (logZ x₂ n (y + (0, 1))))) -/ linarith [lse (ih (y + (1, 0))) (ih (y + (0, 1))), h y]

/-- The fractional moment `E[Z(n) ^ q]`. -/
def M (q : ℝ) (n : ℕ) : ℝ := Ex n fun l => l.sum ^ q

theorem M_eq (q : ℝ) (n : ℕ) : M q n = avgSet (box n) fun A => exp (q * logZ (logField A) n 0) := by
  simp only [M, ← avgSet_box (· ^ q), ← exp_logZ, ← exp_mul, mul_comm]

theorem M_pos (q : ℝ) (n : ℕ) : 0 < M q n := M_eq q n ▸ avgSet_exp_pos _ _

theorem Admissible.convex {q₁ q₂ r : ℝ} (h : Admissible q₁ q₂ r) (n : ℕ) :
    r * (log (M q₁ n) / q₁) ≤ (r - 1) * meanLog n + log (M q₂ n) / q₂ := by
  simpa [M_eq, expMean, meanLog, avgSet, ← exp_logZ] using
    h.tensor (φ := (logZ · n 0)) (oneSite_logZ n 0) (convex_logZ h.2.2.2.2.1 n 0) (box n) 0 0 0 (by simp)

theorem meanLog_le_log_M {q : ℝ} (hq : 0 < q) (n : ℕ) : meanLog n ≤ log (M q n) / q := by
  have (S : Finset Site) (f : Finset Site → ℝ) : avgSet S f ≤ expMean S q f := by
    induction S using Finset.induction_on generalizing f with
    --> ⊢ avgSet ∅ f ≤ expMean ∅ q f
    | empty => simp [expMean, avgSet, hq.ne']
    | insert z S hz ih =>
      --> z : Site;  hz : z ∉ S;  ih : ∀ (f : Finset Site → ℝ), avgSet S f ≤ expMean S q f
      --> ⊢ avgSet (insert z S) f ≤ expMean (insert z S) q f
      rw [expMean_insert hq hz, avgSet_insert hz, expMid_eq hq]
      --> ⊢ (avgSet S f + avgSet S fun A => f (insert z A)) / 2 ≤ (expMean S q f + expMean S q fun A => f (insert z A)) / 2 + log (cosh (q * ((expMean S q fun A => f (insert z A)) - expMean S q f) / 2)) / q
      exact le_add_of_le_of_nonneg (by gcongr <;> apply ih) (div_nonneg (log_nonneg (one_le_cosh _)) hq.le)
  simpa [M_eq, expMean, meanLog, avgSet, ← exp_logZ] using this (box n) fun A => logZ (logField A) n 0

end

end Chain

end

section -- Base.Moments


/-! From growth rates of the fractional moments `M q n = E[Z(n) ^ q]` to bounds on `value`. -/

namespace Chain
open Real

/-- `M q n` grows at rate at most `Λ`. -/
def RateLe (q Λ : ℝ) : Prop := ∀ ε > 0, ∃ C, ∀ n : ℕ, log (M q n) ≤ n * (Λ + ε) + C

/-- `M q n` grows at rate at least `Λ`. -/
def RateGe (q Λ : ℝ) : Prop := ∀ ε > 0, ∃ C, ∀ n : ℕ, n * (Λ - ε) - C ≤ log (M q n)

theorem RateLe.upper {q Λ : ℝ} (h : RateLe q Λ) (hq : 0 < q) : Upper (Λ / q) :=
  upper_of_forall_pos fun ε hε => (h (q * ε) (by positivity)).elim fun C h => upper_of_meanLog (C := C / q) fun n => by
    --> ⊢ Problem.meanLog n ≤ ↑n * (Λ / q + ε) + C / q
    grw [meanLog_le_log_M hq, h]
    --> ⊢ (↑n * (Λ + q * ε) + C) / q ≤ ↑n * (Λ / q + ε) + C / q
    apply le_of_eq; /-> ⊢ (↑n * (Λ + q * ε) + C) / q = ↑n * (Λ / q + ε) + C / q -/ field_simp

theorem Admissible.lower {q₁ q₂ r Λ₁ Λ₂ : ℝ} (h : Admissible q₁ q₂ r) (h1 : RateGe q₁ Λ₁) (h2 : RateLe q₂ Λ₂) :
    Lower ((r * Λ₁ / q₁ - Λ₂ / q₂) / (r - 1)) := by
  have hc := h.convex
  --> hc : ∀ (n : ℕ), r * (log (M q₁ n) / q₁) ≤ (r - 1) * Problem.meanLog n + log (M q₂ n) / q₂
  obtain ⟨p1, -, p2, -, hr, -⟩ := h
  --> p1 : 0 < q₁;  p2 : 0 < q₂;  hr : 1 < r
  have r0 : 0 < r := by linarith
  have r1 : 0 < r - 1 := by linarith
  refine lower_of_forall_pos fun ε hε => ?_
  --> ε : ℝ;  hε : ε > 0  ⊢ Lower ((r * Λ₁ / q₁ - Λ₂ / q₂) / (r - 1) - ε)
  obtain ⟨C₁, h1⟩ := h1 (q₁ * (r - 1) * ε / (2 * r)) (by positivity)
  --> C₁ : ℝ;  h1 : ∀ (n : ℕ), ↑n * (Λ₁ - q₁ * (r - 1) * ε / (2 * r)) - C₁ ≤ log (M q₁ n)
  obtain ⟨C₂, h2⟩ := h2 (q₂ * (r - 1) * ε / 2) (by positivity)
  --> C₂ : ℝ;  h2 : ∀ (n : ℕ), log (M q₂ n) ≤ ↑n * (Λ₂ + q₂ * (r - 1) * ε / 2) + C₂
  refine lower_of_meanLog (C := (r * C₁ / q₁ + C₂ / q₂) / (r - 1)) fun n => ?_
  --> n : ℕ
  --> ⊢ ↑n * ((r * Λ₁ / q₁ - Λ₂ / q₂) / (r - 1) - ε) - (r * C₁ / q₁ + C₂ / q₂) / (r - 1) ≤ Problem.meanLog n
  have := hc n
  --> this : r * (log (M q₁ n) / q₁) ≤ (r - 1) * Problem.meanLog n + log (M q₂ n) / q₂
  grw [← h1, h2, ← sub_le_iff_le_add, ← div_le_iff₀' r1] at this
  --> this : (r * ((↑n * (Λ₁ - q₁ * (r - 1) * ε / (2 * r)) - C₁) / q₁) - (↑n * (Λ₂ + q₂ * (r - 1) * ε / 2) + C₂) / q₂) / (r - 1) ≤ Problem.meanLog n
  exact le_of_eq_of_le (by field_simp; ring) this

theorem poly_le_exp (C : ℝ) (k : ℕ) {ε : ℝ} (hε : 0 < ε) : ∃ c, ∀ n : ℕ, C * (n + 1) ^ k ≤ exp (n * ε + c) := by
  refine ⟨ε + |C| * k.factorial / ε ^ k, fun n => ?_⟩
  --> n : ℕ  ⊢ C * (↑n + 1) ^ k ≤ rexp (↑n * ε + (ε + |C| * ↑k.factorial / ε ^ k))
  rw [← add_assoc, exp_add]
  --> ⊢ C * (↑n + 1) ^ k ≤ rexp (↑n * ε + ε) * rexp (|C| * ↑k.factorial / ε ^ k)
  grw [← pow_div_factorial_le_exp (n * ε + ε) (by positivity) k, ← add_one_le_exp,
    ← le_add_of_nonneg_right (a := |C| * k.factorial / ε ^ k) zero_le_one]
  --> ⊢ C * (↑n + 1) ^ k ≤ (↑n * ε + ε) ^ k / ↑k.factorial * (|C| * ↑k.factorial / ε ^ k)
  refine (mul_le_mul_of_nonneg_right (le_abs_self C) (by positivity)).trans_eq ?_
  --> ⊢ |C| * (↑n + 1) ^ k = (↑n * ε + ε) ^ k / ↑k.factorial * (|C| * ↑k.factorial / ε ^ k)
  rw [← add_one_mul, mul_pow]; /-> ⊢ |C| * (↑n + 1) ^ k = (↑n + 1) ^ k * ε ^ k / ↑k.factorial * (|C| * ↑k.factorial / ε ^ k) -/ field_simp

theorem rateLe_of_poly {q Λ C : ℝ} {k : ℕ} (h : ∀ n : ℕ, M q n ≤ C * (n + 1) ^ k * exp (n * Λ)) : RateLe q Λ :=
  fun _ hε => (poly_le_exp C k hε).imp fun c hc n => by
    --> ⊢ log (M q n) ≤ ↑n * (Λ + x✝) + c
    grw [log_le_iff_le_exp (M_pos q n), h, hc, ← exp_add]
    --> ⊢ rexp (↑n * x✝ + c + ↑n * Λ) ≤ rexp (↑n * (Λ + x✝) + c)
    exact exp_le_exp.2 (by linarith)

theorem rateGe_of_poly {q Λ C : ℝ} {k : ℕ} (h : ∀ n : ℕ, exp (n * Λ) ≤ C * (n + 1) ^ k * M q n) : RateGe q Λ :=
  fun _ hε => (poly_le_exp C k hε).imp fun c hc n => by
    --> ⊢ ↑n * (Λ - x✝) - c ≤ log (M q n)
    have := (h n).trans (mul_le_mul_of_nonneg_right (hc n) (M_pos q n).le)
    --> this : rexp (↑n * Λ) ≤ rexp (↑n * x✝ + c) * M q n
    rw [← exp_log (M_pos q n), ← exp_add, exp_le_exp] at this
    --> this : ↑n * Λ ≤ ↑n * x✝ + c + log (M q n)
    linarith

end Chain

end

section -- Eng.Star



/-! An approximate star-triangle relation, whose error is paid for by dissipation, gives the growth rate of a moment. -/

namespace Eng
open Finset Real Ext Chain
open scoped RealInnerProductSpace

noncomputable section

structure Model (n : ℕ) where
  V : Vacuum n
  (a h : Fir n)
  (j lam : Vec n →L[ℝ] Vec n)
  (α β δ d q u : ℝ)
  pos : 0 < α ∧ 0 < β ∧ 0 < δ ∧ 0 < 1 - δ ∧ 0 < d ∧ 0 < q ∧ q < 1
  rho : V.ρ = exp (-(q * d / 2))
  eig : V.Eig a α ∧ V.Eig a.T β ∧ V.Eig h δ ∧ V.Eig h.T δ
  jj : ∀ v, j (j v) = v
  adj : Adj j j
  je : j V.e = V.e
  lam_e : lam V.e = V.e
  lam_j : ∀ v, lam (j v) = j (lam v)
  symm : Adj h.op h.op
  coer : ∃ C > 0, ∀ f, ‖f‖ ^ 2 ≤ C * ⟪f, h.op f⟫

namespace Model

variable {n : ℕ} (m : Model n) (X Y R L : Ext m.V) (κ : Gate m.V) (x : ℤ) (s : ℝ) {p ε : ℝ}

abbrev End := Module.End ℝ (Ext m.V)

def ν : ℝ := 1 / (m.α * m.β)
def A : m.End := filt m.α m.a
def J : m.End := filt 1 (.one 0 m.j)
def B : m.End := m.J * filt m.β m.a.T * m.J
def N : m.End := m.ν • (m.A * mult κ * m.B)
def O : m.End := m.ν • (mult κ * m.B * m.A * mult κ)
def gam : Ext m.V →ₗ[ℝ] Ext m.V →ₗ[ℝ] ℝ := pair.compl₂ m.J
def store (f : Sig n) : ℝ := ⟪f, m.h.op f⟫
def en : ℝ := pair X (filt m.δ m.h X)

lemma store_nonneg (f : Sig n) : 0 ≤ m.store f :=
  m.coer.elim fun _ h => nonneg_of_mul_nonneg_right ((sq_nonneg _).trans (h.2 f)) h.1

lemma en_eq : m.en X = m.store X.φ + 2 * m.δ * X.c * X.mass := by
  simp [en, store, pair_eq, mass_filt X m.eig.2.2.2]; /-> ⊢ ⟪X.φ, m.h.op X.φ⟫ + X.c * (m.δ * X.mass) + m.δ * X.c * X.mass = ⟪X.φ, m.h.op X.φ⟫ + 2 * m.δ * X.c * X.mass -/ ring

lemma sq_zpow : (m.V.ρ ^ x) ^ 2 = exp (-(m.q * m.d * x)) := by
  rw [m.rho, ← rpow_intCast, ← exp_mul, ← exp_nat_mul]; /-> ⊢ rexp (↑2 * (-(m.q * m.d / 2) * ↑x)) = rexp (-(m.q * m.d * ↑x)) -/ ring_nf

lemma eig_j : m.V.Eig (.one 0 m.j) 1 := by simp [Vacuum.Eig, m.je]

@[simp] lemma norm_j (v) : ‖m.j v‖ = ‖v‖ := by simp only [norm_eq_sqrt_real_inner, m.adj _ _, m.jj]
@[simp] lemma c_J : (m.J X).c = X.c := by simp [J]
@[simp] lemma φ_J : (m.J X).φ = lift m.j X.φ := by ext1; /-> x✝ : ℤ  ⊢ ↑(m.J X).φ x✝ = ↑((lift m.j) X.φ) x✝ -/ simp [J, Fir.op_val]
@[simp] lemma val_J : m.J X x = m.j (X x) := by simp [Ext.val, m.je]
@[simp] lemma J_J : m.J (m.J X) = X := by ext1 <;> simp [m.jj]
@[simp] lemma c_A : (m.A X).c = m.α * X.c := c_filt ..
@[simp] lemma c_B : (m.B X).c = m.β * X.c := by simp [B]
@[simp] lemma B_Ω : m.B m.V.Ω = m.β • m.V.Ω := ext' (by simp) (by simp [B])
@[simp] lemma c_N : (m.N κ X).c = κ.lim * X.c := by obtain ⟨_, _, -⟩ := m.pos; simp [N, ν]; /-> left✝¹ : 0 < m.α;  left✝ : 0 < m.β  ⊢ m.β⁻¹ * m.α⁻¹ * (m.α * (κ.lim * (m.β * X.c))) = κ.lim * X.c -/ field_simp
@[simp] lemma c_O : (m.O κ X).c = κ.lim ^ 2 * X.c := by obtain ⟨_, _, -⟩ := m.pos; simp [O, ν]; /-> left✝¹ : 0 < m.α;  left✝ : 0 < m.β  ⊢ m.β⁻¹ * m.α⁻¹ * (κ.lim * (m.β * (m.α * (κ.lim * X.c)))) = κ.lim ^ 2 * X.c -/ field_simp

@[simp] lemma mass_J : (m.J X).mass = X.mass :=
  (mass_filt X (by simp [Vacuum.Eig, ← (m.j.eq_adjoint_iff _).2 m.adj, m.je])).trans (one_mul _)

lemma gam_eq : m.gam X Y = ⟪X.φ, lift m.j Y.φ⟫ + X.c * Y.mass + Y.c * X.mass := by simp [gam, pair_eq]

lemma gam_comm : m.gam X Y = m.gam Y X := by rw [gam_eq, gam_eq, real_inner_comm, m.adj.lift, add_right_comm]

@[simp] lemma gam_Ω : m.gam m.V.Ω X = X.mass := by simp [gam_eq]
@[simp] lemma gam_Ω' : m.gam X m.V.Ω = X.mass := by simp [gam_eq]

lemma gam_A : m.gam (m.A X) Y = m.gam X (m.B Y) := by simp [gam, A, B, pair_filt _ _ m.eig.1 m.eig.2.1]

lemma gam_B : m.gam (m.B X) Y = m.gam X (m.A Y) := by rw [gam_comm, ← gam_A, gam_comm]

lemma gam_mult : m.gam (mult κ X) Y = m.gam X (mult κ Y) := (pair_mult ..).trans (congrArg (pair X) (by ext1 <;> simp))

lemma gam_N : m.gam (m.N κ X) Y = m.gam X (m.N κ Y) := by simp [N, gam_A, gam_B, gam_mult]

def K (p : ℝ) : Gate m.V where
  k := bdd (fun x => exp (-(|p| * exp (m.d * x)))) ⟨1, fun x => by simp; /-> ⊢ 0 ≤ |p| * rexp (m.d * ↑x) -/ positivity⟩
  lim := 1
  sum := by
    --> ⊢ Summable fun x => (m.V.ρ ^ x) ^ 2 * ((bdd (fun x => rexp (-(|p| * rexp (m.d * ↑x)))) ⋯) x - 1)
    obtain ⟨-, -, -, -, _, _, _⟩ := m.pos
    --> left✝¹ : 0 < m.d;  left✝ : 0 < m.q;  right✝ : m.q < 1
    have e y : |exp (-(|p| * exp y)) - 1| = 1 - exp (-(|p| * exp y)) := by rw [abs_sub_comm]; simp; /-> ⊢ 0 ≤ |p| * rexp y -/ positivity
    refine .of_nat_of_neg ((summable_exp_nat_mul_iff (a := -(m.q * m.d)).2 (by nlinarith)).of_norm_bounded fun k => ?_)
      (((summable_exp_nat_mul_iff (a := m.q * m.d - m.d).2 (by nlinarith)).mul_left |p|).of_norm_bounded fun k => ?_) <;>
      rw [sq_zpow] <;> simp [e]
    --> k : ℕ
    --> ⊢ rexp (-(m.q * m.d * ↑k)) * (1 - rexp (-(|p| * rexp (m.d * ↑k)))) ≤ rexp (-(↑k * (m.q * m.d)))
    · grw [← exp_nonneg (-(|p| * _))]; ring_nf; /-> ⊢ rexp (-(m.q * m.d * ↑k)) ≤ rexp (-(m.q * m.d * ↑k)) -/ rfl
    --> k : ℕ
    --> ⊢ rexp (m.q * m.d * ↑k) * (1 - rexp (-(|p| * rexp (-(m.d * ↑k))))) ≤ |p| * rexp (↑k * (m.q * m.d - m.d))
    · grw [← add_one_le_exp (-(|p| * _)), mul_sub (k : ℝ), sub_eq_add_neg (k * _ : ℝ), exp_add]; ring_nf; /-> ⊢ rexp (m.q * m.d * ↑k) * |p| * rexp (-(m.d * ↑k)) ≤ rexp (m.q * m.d * ↑k) * |p| * rexp (-(m.d * ↑k)) -/ rfl

@[simp] lemma K_lim : (m.K p).lim = 1 := rfl

lemma K_val (hp : 0 ≤ p) : (m.K p).k x = exp (-(p * exp (m.d * x))) := by simp [K, hp]

lemma K_add {c : ℝ} (hc : 0 ≤ c) (hp : 0 ≤ p) : mult (m.K (c + p)) X = mult (m.K p) (mult (m.K c) X) := by
  ext1 <;> simp [K_val, hc, hp, add_nonneg, add_mul, exp_add, mul_smul]

@[simp] lemma K_zero : mult (m.K 0) X = X := by ext1 <;> simp [K]

lemma mass_K : ∃ C, ∀ p > 0, -(mult (m.K p) m.V.Ω).mass ≤ C * p ^ m.q := by
  obtain ⟨-, -, -, -, hd, hq, -⟩ := m.pos
  --> hd : 0 < m.d;  hq : 0 < m.q
  have h p (hp : 0 < p) : HasSum (fun x : ℤ => exp (-(m.q * m.d * x)) * (1 - exp (-exp (log p + m.d * x))))
      (-(mult (m.K p) m.V.Ω).mass) := by
    refine m.gam_Ω _ ▸ (hasSum_pair ..).neg.congr_fun fun x => ?_
    --> x : ℤ
    --> ⊢ … = -(⟪↑m.V.Ω x, ↑(m.J ((mult (m.K p)) m.V.Ω)) x⟫ - m.V.Ω.c * (m.J ((mult (m.K p)) m.V.Ω)).c * (m.V.ρ ^ x) ^ 2)
    simp [← sq_zpow, K_val, hp.le, inner_smul_left, inner_smul_right, m.je, m.V.unit, exp_add, exp_log hp, norm_smul,
      abs_of_pos m.V.pos]
    --> ⊢ (m.V.ρ ^ x) ^ 2 * (1 - rexp (-(p * rexp (m.d * ↑x)))) = (m.V.ρ ^ x) ^ 2 - rexp (-(p * rexp (m.d * ↑x))) * (m.V.ρ ^ x) ^ 2
    ring
  refine ⟨exp (m.q * m.d) * -(mult (m.K 1) m.V.Ω).mass, fun p hp => ?_⟩
  --> p : ℝ;  hp : p > 0
  --> ⊢ -((mult (m.K p)) m.V.Ω).mass ≤ rexp (m.q * m.d) * -((mult (m.K 1)) m.V.Ω).mass * p ^ m.q
  obtain ⟨r, ⟨h1, h2⟩, -⟩ := existsUnique_zsmul_near_of_pos hd (log p)
  --> r : ℤ;  h1 : r • m.d ≤ log p;  h2 : log p < (r + 1) • m.d
  refine hasSum_le (fun x => ?_) (h p hp) ((((Equiv.addRight (r + 1)).hasSum_iff.2 (h 1 one_pos)).mul_left _).mul_right _)
  --> x : ℤ
  --> ⊢ rexp (-(m.q * m.d * ↑x)) * (1 - rexp (-rexp (log p + m.d * ↑x))) ≤ rexp (m.q * m.d) * ((fun x => rexp (-(m.q * m.d * ↑x)) * (1 - rexp (-rexp (log 1 + m.d * ↑x)))) ∘ ⇑(Equiv.addRight (r + 1))) x * p ^ m.q
  simp at h1 h2 ⊢
  --> h1 : ↑r * m.d ≤ log p;  h2 : log p < (↑r + 1) * m.d
  --> ⊢ … ≤ rexp (m.q * m.d) * (rexp (-(m.q * m.d * (↑x + (↑r + 1)))) * (1 - rexp (-rexp (m.d * (↑x + (↑r + 1)))))) * p ^ m.q
  rw [mul_right_comm (exp _), ← mul_assoc, rpow_def_of_pos hp, ← exp_add, ← exp_add]
  --> ⊢ … ≤ rexp (m.q * m.d + log p * m.q + -(m.q * m.d * (↑x + (↑r + 1)))) * …
  gcongr exp ?_ * (1 - exp (-exp ?_))
  --> ⊢ 0 ≤ 1 - rexp (-rexp (log p + m.d * ↑x))
  exacts [by simp [exp_nonneg], by nlinarith, by linarith]

def E (p : ℝ) : m.End := (2⁻¹ : ℝ) • (m.O (m.K p) + m.O (m.K (3 * p)))

def gain (Y : Ext m.V) : ℝ := m.en R - m.en Y - 2 * m.gam L Y

def Local (ε : ℝ) : Prop :=
  ∀ p > 0, ∀ R L, ε * p ^ m.q * R.c ^ 2 ≤ m.gain R L (m.N (m.K (exp m.u * p)) R) + m.gain L (-R) (m.E p L)

def right : List ℝ → Ext m.V
  | [] => m.V.Ω
  | p :: l => m.N (m.K (exp s * p)) (right l)

def left : List ℝ → m.End
  | [] => 1
  | p :: l => left l * m.E (exp s * p)

/-- The capacity, which is comparable to `(exp s * l.sum) ^ q`. -/
def G (l : List ℝ) : ℝ := -(m.right s l).mass

variable {l : List ℝ}

@[simp] lemma c_right : (m.right s l).c = 1 := by induction l <;> simp [right, *]

@[simp] lemma c_left : (m.left s l X).c = X.c := by induction l generalizing X <;> simp [left, E, inv_mul_eq_div, *]

lemma G_cons : m.G s (p :: l) = m.G s [p] + m.G s l - ⟪(m.right s [p]).φ, lift m.j (m.right s l).φ⟫ := by
  have := (m.gam_N m.V.Ω (m.right s l) _).symm.trans (m.gam_eq (m.right s [p]) _)
  --> this : (m.gam m.V.Ω) ((m.N (m.K (rexp s * p))) (m.right s l)) = ⟪(m.right s [p]).φ, (lift m.j) (m.right s l).φ⟫ + (m.right s [p]).c * (m.right s l).mass + (m.right s l).c * (m.right s [p]).mass
  simp [G, right] at this ⊢
  --> this : ….mass = ⟪((m.N (m.K (rexp s * p))) m.V.Ω).φ, (lift m.j) (m.right s l).φ⟫ + (m.right s l).mass + ((m.N (m.K (rexp s * p))) m.V.Ω).mass
  --> ⊢ -((m.N (m.K (rexp s * p))) (m.right s l)).mass = -((m.N (m.K (rexp s * p))) m.V.Ω).mass + -(m.right s l).mass - ⟪((m.N (m.K (rexp s * p))) m.V.Ω).φ, (lift m.j) (m.right s l).φ⟫
  linarith

variable (hl : ∀ p ∈ l, 0 < p)
include hl

lemma avgW_right {c : ℝ} (hc : 0 ≤ c) : avgW (fun w => m.gam L (m.right s (spread c w))) l =
    m.ν * m.β * (m.left s l (mult (m.K (exp s * c)) (m.B L))).mass := by
  induction l generalizing c L with
  --> hl : ∀ p ∈ [], 0 < p
  --> ⊢ avgW … [] = m.ν * m.β * ((m.left s []) ((mult (m.K (rexp s * c))) (m.B L))).mass
  | nil => simp [avgW, spread, right, left, N, ← gam_B, ← gam_mult, mul_assoc]
  | cons p l ih =>
    --> p : ℝ
    --> ih : ∀ (L : Ext m.V), (∀ p ∈ l, 0 < p) → ∀ {c : ℝ}, 0 ≤ c → avgW (fun w => (m.gam L) (m.right s (spread c w))) l = m.ν * m.β * ((m.left s l) ((mult (m.K (rexp s * c))) (m.B L))).mass
    --> hl : ∀ p_1 ∈ p :: l, 0 < p_1
    --> ⊢ avgW … (p :: l) = m.ν * m.β * ((m.left s (p :: l)) ((mult (m.K (rexp s * c))) (m.B L))).mass
    obtain ⟨hp, hl⟩ := List.forall_mem_cons.1 hl
    --> hp : 0 < p;  hl : ∀ x ∈ l, 0 < x
    simp (disch := positivity) only [avgW, spread, right, ← gam_N, ih _ hl]
    --> ⊢ (m.ν * m.β * ((m.left s l) ((mult (m.K (rexp s * p))) (m.B ((m.N (m.K (rexp s * (c + p)))) L)))).mass + m.ν * m.β * ((m.left s l) ((mult (m.K (rexp s * (3 * p)))) (m.B ((m.N (m.K (rexp s * (c + 3 * p)))) L)))).mass) / 2 = …
    simp (disch := positivity) [left, N, E, O, mul_add, K_add]
    ring

variable (h : m.Local ε) (hε : 0 < ε)
include h hε

lemma zipper : ε * (exp s * l.sum) ^ m.q + m.en (m.left s l L) ≤
    m.gain L L (m.right (m.u + s) l) + 2 * (m.left s l L).mass := by
  obtain ⟨-, -, -, -, -, q0, q1⟩ := m.pos
  --> q0 : 0 < m.q;  q1 : m.q < 1
  induction l generalizing L with
  --> hl : ∀ p ∈ [], 0 < p
  --> ⊢ ε * (rexp s * [].sum) ^ m.q + m.en ((m.left s []) L) ≤ m.gain L L (m.right (m.u + s) []) + 2 * ((m.left s []) L).mass
  | nil => simp [left, right, gain, q0.ne', en_eq, store]
  | cons p l ih =>
    --> p : ℝ
    --> ih : ∀ (L : Ext m.V), (∀ p ∈ l, 0 < p) → ε * (rexp s * l.sum) ^ m.q + m.en ((m.left s l) L) ≤ m.gain L L (m.right (m.u + s) l) + 2 * ((m.left s l) L).mass
    --> hl : ∀ p_1 ∈ p :: l, 0 < p_1
    --> ⊢ ε * (rexp s * (p :: l).sum) ^ m.q + m.en ((m.left s (p :: l)) L) ≤ m.gain L L (m.right (m.u + s) (p :: l)) + 2 * ((m.left s (p :: l)) L).mass
    obtain ⟨hp, hl⟩ := List.forall_mem_cons.1 hl
    --> hp : 0 < p;  hl : ∀ x ∈ l, 0 < x
    have h0 := List.sum_nonneg fun p h => (hl p h).le
    --> h0 : 0 ≤ l.sum
    have h1 := h (exp s * p) (by positivity) (m.right (m.u + s) l) L
    --> h1 : ε * (rexp s * p) ^ m.q * (m.right (m.u + s) l).c ^ 2 ≤ m.gain (m.right (m.u + s) l) L ((m.N (m.K (rexp m.u * (rexp s * p)))) (m.right (m.u + s) l)) + m.gain L (-m.right (m.u + s) l) ((m.E (rexp s * p)) L)
    have h2 := ih (m.E (exp s * p) L) hl
    --> h2 : ε * (rexp s * l.sum) ^ m.q + m.en ((m.left s l) ((m.E (rexp s * p)) L)) ≤ m.gain ((m.E (rexp s * p)) L) ((m.E (rexp s * p)) L) (m.right (m.u + s) l) + 2 * ((m.left s l) ((m.E (rexp s * p)) L)).mass
    grw [List.sum_cons, mul_add, rpow_add_le_add_rpow (by positivity) (by positivity) q0.le q1.le]
    --> ⊢ ε * ((rexp s * p) ^ m.q + (rexp s * l.sum) ^ m.q) + m.en ((m.left s (p :: l)) L) ≤ …
    simp [gain, left, right, exp_add, mul_assoc, m.gam_comm (m.right _ l)] at h1 h2 ⊢
    --> h2 : … ≤ m.en ((m.E (rexp s * p)) L) - m.en (m.right (m.u + s) l) - 2 * (m.gam ((m.E (rexp s * p)) L)) (m.right (m.u + s) l) + …
    --> h1 : ε * (rexp s * p) ^ m.q ≤ m.en (m.right (m.u + s) l) - m.en … - 2 * (m.gam L) ((m.N (m.K (rexp m.u * (rexp s * p)))) (m.right (m.u + s) l)) + (m.en L - m.en ((m.E (rexp s * p)) L) + 2 * (m.gam ((m.E (rexp s * p)) L)) (m.right (m.u + s) l))
    --> ⊢ … + m.en ((m.left s l) ((m.E (rexp s * p)) L)) ≤ m.en L - m.en ((m.N (m.K (rexp m.u * (rexp s * p)))) (m.right (m.u + s) l)) - 2 * (m.gam L) ((m.N (m.K (rexp m.u * (rexp s * p)))) (m.right (m.u + s) l)) + 2 * ((m.left s l) ((m.E (rexp s * p)) L)).mass
    linarith

lemma le_G : ε * (exp (s - m.u) * l.sum) ^ m.q + m.store (m.right s l).φ ≤ 2 * m.δ * m.G s l := by
  have := m.zipper 0 (s - m.u) hl h hε
  --> this : ε * (rexp (s - m.u) * l.sum) ^ m.q + m.en ((m.left (s - m.u) l) 0) ≤ m.gain 0 0 (m.right (m.u + (s - m.u)) l) + 2 * ((m.left (s - m.u) l) 0).mass
  simp [gain, en_eq, G, ← m.gam_Ω 0, -gam_Ω] at this ⊢
  --> this : ε * (rexp (s - m.u) * l.sum) ^ m.q + m.store 0 ≤ m.store 0 - (m.store (m.right s l).φ + 2 * m.δ * (m.right s l).mass)
  --> ⊢ ε * (rexp (s - m.u) * l.sum) ^ m.q + m.store (m.right s l).φ ≤ -(2 * m.δ * (m.right s l).mass)
  linarith

lemma T_G {σ : ℝ} (hσ : σ = 1 ∨ σ = -1) :
    σ * T (m.G s) l ≤ exp (log (m.β / m.α) + σ * log ((1 + m.δ) / (1 - m.δ))) * (σ * m.G (m.u + s) l) := by
  obtain ⟨_, _, _, _, -⟩ := m.pos
  --> left✝³ : 0 < m.α;  left✝² : 0 < m.β;  left✝¹ : 0 < m.δ;  left✝ : 0 < 1 - m.δ
  have h0 := List.sum_nonneg fun p h => (hl p h).le
  --> h0 : 0 ≤ l.sum
  have h1 := le_of_add_le_of_nonneg_right (m.zipper (σ • m.V.Ω) s hl h hε) (by positivity)
  --> h1 : m.en ((m.left s l) (σ • m.V.Ω)) ≤ m.gain (σ • m.V.Ω) (σ • m.V.Ω) (m.right (m.u + s) l) + 2 * ((m.left s l) (σ • m.V.Ω)).mass
  have h2 := m.avgW_right ((-1 : ℝ) • m.V.Ω) s hl le_rfl
  --> h2 : avgW (fun w => (m.gam (-1 • m.V.Ω)) (m.right s (spread 0 w))) l = m.ν * m.β * ((m.left s l) ((mult (m.K (rexp s * 0))) (m.B (-1 • m.V.Ω)))).mass
  grw [gain, en_eq, ← store_nonneg, m.en_eq (m.right ..), ← store_nonneg] at h1
  --> h1 : 0 + 2 * m.δ * ((m.left s l) (σ • m.V.Ω)).c * ((m.left s l) (σ • m.V.Ω)).mass ≤ m.en (σ • m.V.Ω) - (0 + 2 * m.δ * (m.right (m.u + s) l).c * (m.right (m.u + s) l).mass) - 2 * (m.gam (σ • m.V.Ω)) (m.right (m.u + s) l) + 2 * ((m.left s l) (σ • m.V.Ω)).mass
  simp [en_eq, store, -neg_smul] at h1 h2
  --> h1 : 2 * m.δ * σ * (σ * ((m.left s l) m.V.Ω).mass) ≤ -(2 * m.δ * (m.right (m.u + s) l).mass) - 2 * (σ * (m.right (m.u + s) l).mass) + 2 * (σ * ((m.left s l) m.V.Ω).mass)
  --> h2 : avgW (fun w => -(m.right s (spread 0 w)).mass) l = -(m.ν * m.β * (m.β * ((m.left s l) m.V.Ω).mass))
  unfold T G
  --> ⊢ σ * avgW (fun m_1 => -(m.right s (spread 0 m_1)).mass) l ≤ … * (σ * -(m.right (m.u + s) l).mass)
  rcases hσ with rfl | rfl <;> simp (disch := positivity) [h2, ν, exp_add, exp_neg, exp_log] <;> field_simp <;> linarith

omit hl

lemma G_le : ∃ C ≥ 0, ∀ s Z, 0 ≤ Z → ∀ l : List ℝ, (∀ p ∈ l, 0 < p ∧ p ≤ Z) → m.G s l ≤ C * l.length ^ 2 * (exp s * Z) ^ m.q := by
  obtain ⟨_, _, _, -, -, _, -⟩ := m.pos
  --> left✝³ : 0 < m.α;  left✝² : 0 < m.β;  left✝¹ : 0 < m.δ;  left✝ : 0 < m.q
  obtain ⟨C, hC⟩ := m.mass_K
  --> C : ℝ;  hC : ∀ p > 0, -((mult (m.K p)) m.V.Ω).mass ≤ C * p ^ m.q
  obtain ⟨k, k0, hk⟩ : ∃ k ≥ 0, ∀ s l, (∀ p ∈ l, 0 < p) → ‖(m.right s l).φ‖ ^ 2 ≤ k * m.G s l := by
    obtain ⟨k, _, hk⟩ := m.coer
    --> k : ℝ;  left✝ : k > 0;  hk : ∀ (f : Sig n), ‖f‖ ^ 2 ≤ k * ⟪f, m.h.op f⟫
    refine ⟨k * (2 * m.δ), by positivity, fun s l hl => ?_⟩
    --> s : ℝ;  l : List ℝ;  hl : ∀ p ∈ l, 0 < p  ⊢ ‖(m.right s l).φ‖ ^ 2 ≤ k * (2 * m.δ) * m.G s l
    have h0 := List.sum_nonneg fun p h => (hl p h).le
    --> h0 : 0 ≤ l.sum
    grw [hk, mul_assoc, ← m.le_G s hl h hε, ← le_add_of_nonneg_left (by positivity), store]
  have : 0 < m.ν := by unfold ν; /-> ⊢ 0 < 1 / (m.α * m.β) -/ positivity
  refine ⟨(1 + k) ^ 2 * (m.ν * m.β ^ 2 * |C|), by positivity, fun s Z _ l hl => ?_⟩
  --> s Z : ℝ;  x✝ : 0 ≤ Z;  l : List ℝ;  hl : ∀ p ∈ l, 0 < p ∧ p ≤ Z
  --> ⊢ m.G s l ≤ (1 + k) ^ 2 * (m.ν * m.β ^ 2 * |C|) * ↑l.length ^ 2 * (rexp s * Z) ^ m.q
  let z := m.ν * m.β ^ 2 * (|C| * (exp s * Z) ^ m.q)
  refine le_of_le_of_eq (b := ((1 + k) * l.length) ^ 2 * z) ?_ (by ring)
  --> ⊢ m.G s l ≤ ((1 + k) * ↑l.length) ^ 2 * z
  induction l with
  --> hl : ∀ p ∈ [], 0 < p ∧ p ≤ Z  ⊢ m.G s [] ≤ ((1 + k) * ↑[].length) ^ 2 * z
  | nil => simp [G, right]
  | cons p l ih =>
    --> p : ℝ;  ih : (∀ p ∈ l, 0 < p ∧ p ≤ Z) → m.G s l ≤ ((1 + k) * ↑l.length) ^ 2 * z
    --> hl : ∀ p_1 ∈ p :: l, 0 < p_1 ∧ p_1 ≤ Z  ⊢ m.G s (p :: l) ≤ ((1 + k) * ↑(p :: l).length) ^ 2 * z
    obtain ⟨⟨hp, hZ⟩, hl⟩ := List.forall_mem_cons.1 hl
    --> hl : ∀ x ∈ l, 0 < x ∧ x ≤ Z;  hp : 0 < p;  hZ : p ≤ Z
    have h1 : m.G s [p] ≤ z := by
      unfold z
      --> ⊢ m.G s [p] ≤ m.ν * m.β ^ 2 * (|C| * (rexp s * Z) ^ m.q)
      grw [← hZ, ← le_abs_self, ← hC _ (by positivity), G, ← gam_Ω]
      --> ⊢ -(m.gam m.V.Ω) (m.right s [p]) ≤ m.ν * m.β ^ 2 * -((mult (m.K (rexp s * p))) m.V.Ω).mass
      simp [right, N, ← gam_B, -gam_Ω]; rw [gam_Ω]; /-> ⊢ m.ν * m.β ^ 2 * … ≤ m.ν * (m.β * (m.β * ((mult (m.K (rexp s * p))) m.V.Ω).mass)) -/ linarith
    have h2 : ‖(m.right s [p]).φ‖ * ‖lift m.j (m.right s l).φ‖ ≤ k * (1 + k) * l.length * z := by
      grw [Sig.norm_le (f := lift m.j _) (g := (m.right s l).φ) 0 zero_le_one (by simp), one_mul,
        ← sq_le_sq₀ (by positivity) (by positivity), mul_pow, hk s [p] (by simpa), h1, hk s l (hl · · |>.1), ih hl]
      --> ⊢ k * z * (k * (((1 + k) * ↑l.length) ^ 2 * z)) ≤ (k * (1 + k) * ↑l.length * z) ^ 2
      linarith
    grw [G_cons, ← neg_abs_le ⟪_, _⟫, abs_real_inner_le_norm, h1, h2, ih hl, ← sub_nonneg]
    --> ⊢ 0 ≤ … - (z + ((1 + k) * ↑l.length) ^ 2 * z - -(k * (1 + k) * ↑l.length * z))
    simp only [List.length_cons]; push_cast; ring_nf; /-> ⊢ 0 ≤ k * ↑l.length * z * 3 + k * z * 2 + k ^ 2 * ↑l.length * z + k ^ 2 * z + ↑l.length * z * 2 -/ positivity

def growth (σ : ℝ) : ℝ := log (m.β / m.α) + m.q * m.u + σ * log ((1 + m.δ) / (1 - m.δ))

lemma Ex_G {σ : ℝ} (hσ : σ = 1 ∨ σ = -1) (k : ℕ) :
    σ * Ex k (m.G s) ≤ σ * (exp (k * (m.growth σ - m.q * m.u)) * m.G (k * m.u + s) [1]) := by
  induction k generalizing s with
  --> ⊢ σ * Ex 0 (m.G s) ≤ σ * (rexp (↑0 * (m.growth σ - m.q * m.u)) * m.G (↑0 * m.u + s) [1])
  | zero => simp [Ex_zero]
  | succ k ih =>
    --> ih : ∀ (s : ℝ), σ * Ex k (m.G s) ≤ σ * (rexp (↑k * (m.growth σ - m.q * m.u)) * m.G (↑k * m.u + s) [1])
    --> ⊢ σ * Ex (k + 1) (m.G s) ≤ σ * (rexp (↑(k + 1) * (m.growth σ - m.q * m.u)) * m.G (↑(k + 1) * m.u + s) [1])
    grw [Ex_succ, ← Ex_const_mul, Ex_mono fun l hl => m.T_G s hl.pos h hε hσ, Ex_const_mul, Ex_const_mul, ih,
      mul_left_comm, ← mul_assoc (exp _), ← exp_add, growth]
    --> ⊢ σ * (rexp (log (m.β / m.α) + σ * log ((1 + m.δ) / (1 - m.δ)) + ↑k * (log (m.β / m.α) + m.q * m.u + σ * log ((1 + m.δ) / (1 - m.δ)) - m.q * m.u)) * m.G (↑k * m.u + (m.u + s)) [1]) ≤ σ * (rexp (↑(k + 1) * (log (m.β / m.α) + m.q * m.u + σ * log ((1 + m.δ) / (1 - m.δ)) - m.q * m.u)) * m.G (↑(k + 1) * m.u + s) [1])
    push_cast; ring_nf; /-> ⊢ σ * rexp (σ * log (m.δ * (1 - m.δ)⁻¹ + (1 - m.δ)⁻¹) + σ * log (m.δ * (1 - m.δ)⁻¹ + (1 - m.δ)⁻¹) * ↑k + log (m.β * m.α⁻¹) + log (m.β * m.α⁻¹) * ↑k) * m.G (↑k * m.u + m.u + s) [1] ≤ σ * rexp (σ * log (m.δ * (1 - m.δ)⁻¹ + (1 - m.δ)⁻¹) + σ * log (m.δ * (1 - m.δ)⁻¹ + (1 - m.δ)⁻¹) * ↑k + log (m.β * m.α⁻¹) + log (m.β * m.α⁻¹) * ↑k) * m.G (↑k * m.u + m.u + s) [1] -/ rfl

theorem rates : RateLe m.q (m.growth 1) ∧ RateGe m.q (m.growth (-1)) := by
  obtain ⟨C, _, hC⟩ := m.G_le h hε
  --> C : ℝ;  left✝ : C ≥ 0
  --> hC : ∀ (s Z : ℝ), 0 ≤ Z → ∀ (l : List ℝ), (∀ p ∈ l, 0 < p ∧ p ≤ Z) → m.G s l ≤ C * ↑l.length ^ 2 * (rexp s * Z) ^ m.q
  have h0 {k l} (hl : Reach k l) p hp := (hl.pos p hp).le
  --> h0 : ∀ {k : ℕ} {l : List ℝ}, Reach k l → ∀ p ∈ l, 0 ≤ p
  have h1 s {k l} (hl : Reach k l) : m.G s l ≤ C * (k + 1) ^ 2 * (exp s * l.sum) ^ m.q := by
    simpa [hl.length] using hC s _ (List.sum_nonneg (h0 hl)) l fun p hp => ⟨hl.pos p hp, List.single_le_sum (h0 hl) p hp⟩
  obtain ⟨c, _, h2⟩ : ∃ c ≥ 0, ∀ s {k l}, Reach k l → (exp s * l.sum) ^ m.q ≤ c * m.G s l := by
    have := m.pos.2.2.1
    --> this : 0 < m.δ
    refine ⟨exp m.u ^ m.q / ε * (2 * m.δ), by positivity, fun s k l hl => ?_⟩
    --> s : ℝ;  k : ℕ;  l : List ℝ;  hl : Reach k l
    --> ⊢ (rexp s * l.sum) ^ m.q ≤ rexp m.u ^ m.q / ε * (2 * m.δ) * m.G s l
    have := List.sum_nonneg (h0 hl)
    --> this : 0 ≤ l.sum
    grw [mul_assoc, ← m.le_G s hl.pos h hε, ← store_nonneg, exp_sub, div_mul_eq_mul_div (exp s), div_rpow (by positivity) (by positivity), add_zero]
    --> ⊢ (rexp s * l.sum) ^ m.q ≤ rexp m.u ^ m.q / ε * (ε * ((rexp s * l.sum) ^ m.q / rexp m.u ^ m.q))
    field_simp; /-> ⊢ (rexp s * l.sum) ^ m.q ≤ (rexp s * l.sum) ^ m.q -/ rfl
  have h3 k := Ex_mono (n := k) fun _ => h1 0
  --> h3 : ∀ (k : ℕ), Ex k (m.G 0) ≤ Ex k fun x => C * (↑k + 1) ^ 2 * (rexp 0 * x.sum) ^ m.q
  have h4 k := Ex_mono (n := k) fun _ => h2 0
  --> h4 : ∀ (k : ℕ), (Ex k fun x => (rexp 0 * x.sum) ^ m.q) ≤ Ex k fun x => c * m.G 0 x
  have h5 := m.Ex_G 0 h hε (.inl rfl)
  --> h5 : ∀ (k : ℕ), 1 * Ex k (m.G 0) ≤ 1 * (rexp (↑k * (m.growth 1 - m.q * m.u)) * m.G (↑k * m.u + 0) [1])
  have h6 := m.Ex_G 0 h hε (.inr rfl)
  --> h6 : ∀ (k : ℕ), -1 * Ex k (m.G 0) ≤ -1 * (rexp (↑k * (m.growth (-1) - m.q * m.u)) * m.G (↑k * m.u + 0) [1])
  simp [Ex_const_mul] at h3 h4 h5 h6
  --> h3 : ∀ (k : ℕ), Ex k (m.G 0) ≤ C * (↑k + 1) ^ 2 * Ex k fun m_1 => m_1.sum ^ m.q
  --> h4 : ∀ (k : ℕ), (Ex k fun x => x.sum ^ m.q) ≤ c * Ex k (m.G 0)
  --> h5 : ∀ (k : ℕ), Ex k (m.G 0) ≤ rexp (↑k * (m.growth 1 - m.q * m.u)) * m.G (↑k * m.u) [1]
  --> h6 : ∀ (k : ℕ), rexp (↑k * (m.growth (-1) - m.q * m.u)) * m.G (↑k * m.u) [1] ≤ Ex k (m.G 0)
  have e (k Λ : ℝ) : exp (k * Λ) = exp (k * (Λ - m.q * m.u)) * (exp (k * m.u) * [1].sum) ^ m.q := by
    simp [← exp_mul, ← exp_add]; /-> ⊢ k * Λ = k * (Λ - m.q * m.u) + k * m.u * m.q -/ ring
  refine ⟨rateLe_of_poly (C := c * C) (k := 0) fun k => ?_, rateGe_of_poly (C := c * C) (k := 2) fun k => ?_⟩
  --> k : ℕ  ⊢ M m.q k ≤ c * C * (↑k + 1) ^ 0 * rexp (↑k * m.growth 1)
  · grw [e, M, h4, h5, h1 _ .zero]; simp only [Nat.cast_zero]; /-> ⊢ c * (rexp (↑k * (m.growth 1 - m.q * m.u)) * (C * (0 + 1) ^ 2 * (rexp (↑k * m.u) * [1].sum) ^ m.q)) ≤ c * C * (↑k + 1) ^ 0 * (rexp (↑k * (m.growth 1 - m.q * m.u)) * (rexp (↑k * m.u) * [1].sum) ^ m.q) -/ linarith
  --> k : ℕ  ⊢ rexp (↑k * m.growth (-1)) ≤ c * C * (↑k + 1) ^ 2 * M m.q k
  · grw [e, M, h2 _ .zero, mul_left_comm, h6, h3]; /-> ⊢ c * (C * (↑k + 1) ^ 2 * Ex k fun m_1 => m_1.sum ^ m.q) ≤ c * C * (↑k + 1) ^ 2 * Ex k fun l => l.sum ^ m.q -/ linarith

end Model
end
end Eng

end

section -- Eng.Form


/-! The certified quadratic form, and the passage from square-summable signals to `Ext`. -/

namespace Eng
open Finset Ext Filter
open scoped RealInnerProductSpace BoundedContinuousFunction

noncomputable section

variable {n : ℕ}

section
variable {V : Vacuum n}

@[simps] def Gate.bulk (κ : Gate V) : Gate V := ⟨.const _ κ.lim, κ.lim, by simp⟩

/-- `X`, `X₀` agree on the far left, and `f M`, `f₀ M` are truncations of them near `M` that also agree there. -/
def Sq (X X₀ : Ext V) (f f₀ : ℤ → Sig n) : Prop :=
  X.c = X₀.c ∧ ∃ w, ∀ M x, (x < w → X x = X₀ x ∧ f M x = f₀ M x) ∧ (M ≤ x + w → f M x = X x ∧ f₀ M x = X₀ x)

variable {X X₀ Y Y₀ : Ext V} {f f₀ g g₀ : ℤ → Sig n}

lemma Sq.add : Sq X X₀ f f₀ → Sq Y Y₀ g g₀ → Sq (X + Y) (X₀ + Y₀) (fun M => f M + g M) fun M => f₀ M + g₀ M :=
  fun ⟨e, w, h⟩ ⟨e', w', h'⟩ => ⟨by simp [e, e'], min w w', fun M x =>
    ⟨fun _ => by simp [(h M x).1 (by omega), (h' M x).1 (by omega)], fun _ => by simp [(h M x).2 (by omega), (h' M x).2 (by omega)]⟩⟩

lemma Sq.smul (c : ℝ) : Sq X X₀ f f₀ → Sq (c • X) (c • X₀) (c • f ·) (c • f₀ ·) :=
  fun ⟨e, w, h⟩ => ⟨by simp [e], w, fun M x => by have := h M x; simp; /-> this : (x < w → ↑X x = ↑X₀ x ∧ ↑(f M) x = ↑(f₀ M) x) ∧ (M ≤ x + w → ↑(f M) x = ↑X x ∧ ↑(f₀ M) x = ↑X₀ x)  ⊢ (x < w → c • ↑X x = c • ↑X₀ x ∧ c • ↑(f M) x = c • ↑(f₀ M) x) ∧ (M ≤ x + w → c • ↑(f M) x = c • ↑X x ∧ c • ↑(f₀ M) x = c • ↑X₀ x) -/ grind only⟩

lemma Sq.neg (h : Sq X X₀ f f₀) : Sq (-X) (-X₀) (-f ·) (-f₀ ·) := by simpa using h.smul (-1)

lemma Sq.sub (h : Sq X X₀ f f₀) (h' : Sq Y Y₀ g g₀) : Sq (X - Y) (X₀ - Y₀) (fun M => f M - g M) fun M => f₀ M - g₀ M := by
  simpa [sub_eq_add_neg] using h.add h'.neg

lemma Sq.filt {F a} (hF : V.Eig F a) : Sq X X₀ f f₀ → Sq (filt a F X) (filt a F X₀) (F.op <| f ·) (F.op <| f₀ ·) := by
  obtain ⟨k, hk⟩ := F.exists_width
  --> k : ℤ;  hk : ∀ i ∈ F.s, |F.lag i| ≤ k
  refine fun ⟨e, w, h⟩ => ⟨by simp [e], w - k, fun M x => ?_⟩
  --> x✝ : Sq X X₀ f f₀;  e : X.c = X₀.c;  w : ℤ
  --> h : ∀ (M x : ℤ), (x < w → ↑X x = ↑X₀ x ∧ ↑(f M) x = ↑(f₀ M) x) ∧ (M ≤ x + w → ↑(f M) x = ↑X x ∧ ↑(f₀ M) x = ↑X₀ x)
  --> M x : ℤ
  --> ⊢ (x < w - k → ↑((Ext.filt a F) X) x = ↑((Ext.filt a F) X₀) x ∧ ↑((fun x => F.op (f x)) M) x = ↑((fun x => F.op (f₀ x)) M) x) ∧ (M ≤ x + (w - k) → ↑((fun x => F.op (f x)) M) x = ↑((Ext.filt a F) X) x ∧ ↑((fun x => F.op (f₀ x)) M) x = ↑((Ext.filt a F) X₀) x)
  simp only [val_filt _ _ hF, F.op_val]
  --> ⊢ (x < w - k → ∑ i ∈ F.s, (F.M i) (↑X (x + F.lag i)) = ∑ i ∈ F.s, (F.M i) (↑X₀ (x + F.lag i)) ∧ ∑ i ∈ F.s, (F.M i) (↑(f M) (x + F.lag i)) = ∑ i ∈ F.s, (F.M i) (↑(f₀ M) (x + F.lag i))) ∧ (M ≤ x + (w - k) → ∑ i ∈ F.s, (F.M i) (↑(f M) (x + F.lag i)) = ∑ i ∈ F.s, (F.M i) (↑X (x + F.lag i)) ∧ ∑ i ∈ F.s, (F.M i) (↑(f₀ M) (x + F.lag i)) = ∑ i ∈ F.s, (F.M i) (↑X₀ (x + F.lag i)))
  refine ⟨fun _ => ⟨?_, ?_⟩, fun _ => ⟨?_, ?_⟩⟩ <;>
    exact sum_congr rfl fun i hi => by have := h M (x + F.lag i); have := abs_le.1 (hk i hi); clear h hk; grind only

lemma Sq.mult {κ : Gate V} (hκ : ∃ a, ∀ x < a, κ.k x = κ.lim) :
    Sq X X₀ f f₀ → Sq (mult κ X) (mult κ.bulk X₀) (mul κ.k <| f ·) (mul κ.bulk.k <| f₀ ·) :=
  fun ⟨e, w, h⟩ => hκ.elim fun a ha => ⟨by simp [e], min w a, fun M x =>
    ⟨fun _ => by simp [(h M x).1 (by omega), ha x (by omega)], fun _ => by simp [(h M x).2 (by omega)]⟩⟩

lemma Sq.pair : Sq X X₀ f f₀ → Sq Y Y₀ g g₀ → ∀ᶠ M in atBot, pair X Y - pair X₀ Y₀ = ⟪f M, g M⟫ - ⟪f₀ M, g₀ M⟫ :=
  fun ⟨e, w, h⟩ ⟨e', w', h'⟩ => (eventually_le_atBot (2 * min w w')).mono fun M hM =>
    ((hasSum_pair ..).sub (hasSum_pair ..)).unique <| ((Sig.hasSum_inner ..).sub (Sig.hasSum_inner ..)).congr_fun fun x => by
      --> ⊢ ⟪↑X x, ↑Y x⟫ - X.c * Y.c * (V.ρ ^ x) ^ 2 - (⟪↑X₀ x, ↑Y₀ x⟫ - X₀.c * Y₀.c * (V.ρ ^ x) ^ 2) = ⟪↑(f M) x, ↑(g M) x⟫ - ⟪↑(f₀ M) x, ↑(g₀ M) x⟫
      by_cases hx : x < min w w'
      --> hx : x < min w w'
      · simp [e, e', (h M x).1 (by omega), (h' M x).1 (by omega)]
      --> hx : ¬x < min w w'
      · simp [e, e', (h M x).2 (by omega), (h' M x).2 (by omega)]

end

namespace Model

variable (m : Model n) (η μ : ℝ) (κ : ℕ → Gate m.V) (k : ℕ → ℤ →ᵇ ℝ) (R L Y : Ext m.V) (f g y : Sig n)

def O4 : m.End := m.O (κ 1) + m.O (κ 2) - m.O (κ 3) - m.O (κ 4)
def F : Ext m.V := R - m.V.ρ⁻¹ • sh 1 R
def Λ : m.End := filt 1 (.one 0 m.lam)
def W : Ext m.V := m.Λ (R - m.V.ρ⁻¹ • mult (κ 5) (sh 1 R))
def net : ℝ := m.gain R L Y - η * m.en (m.F Y) - μ * pair (m.W κ R) (m.W κ R)
def form : ℝ := m.net η μ κ R L (m.N (κ 0) R) + m.net η μ κ L (-R) (m.O4 κ L)

def J' : Op n := (Fir.one 0 m.j).op
def B' : Sig n := m.J' (m.a.T.op (m.J' f))
def O' (i : ℕ) : Sig n := m.ν • mul (k i) (m.B' (m.a.op (mul (k i) f)))
def F' : Sig n := f - m.V.ρ⁻¹ • shift 1 f
def W' : Sig n := (Fir.one 0 m.lam).op (f - m.V.ρ⁻¹ • mul (k 5) (shift 1 f))
def net' : ℝ := m.store f - m.store y - 2 * ⟪g, m.J' y⟫ - η * m.store (m.F' y) - μ * ⟪m.W' k f, m.W' k f⟫
def form' : ℝ := m.net' η μ k f g (m.ν • m.a.op (mul (k 0) (m.B' f))) +
  m.net' η μ k g (-f) (m.O' k g 1 + m.O' k g 2 - m.O' k g 3 - m.O' k g 4)

@[fun_prop] lemma continuous_form' : Continuous fun p : Sig n × Sig n => m.form' η μ k p.1 p.2 := by
  unfold form' net' W' F' O' B' store; fun_prop

@[simp] lemma J'_eq : m.J' f = lift m.j f := by ext1; /-> x✝ : ℤ  ⊢ ↑(m.J' f) x✝ = ↑((lift m.j) f) x✝ -/ simp [J', Fir.op_val]

@[simp] lemma c_Λ : (m.Λ R).c = R.c := by simp [Λ]

@[simp] lemma val_Λ (x : ℤ) : m.Λ R x = m.lam (R x) := by simp [Ext.val, Λ, Fir.op_val, m.lam_e]

def Limits : Prop := ∀ g, (κ g).lim = if g < 2 ∨ g = 5 then 1 else 0

lemma form_move (r : ℤ) : m.form η μ (κ · |>.move r) R L = m.form η μ κ (sh (-r) R) (sh (-r) L) := by
  simp [form, net, gain, en, gam, N, O4, O, W, Λ, F, A, B, J, mult_sh, filt_sh,
    show ∀ X : Ext m.V, sh 1 (sh (-r) X) = sh (-r) (sh 1 X) by simp [sh_eq 1, filt_sh]]

variable {κ η μ}

lemma form_bulk (h : m.Limits κ) : m.form η μ (κ · |>.bulk) R L = m.form' η μ (κ · |>.bulk.k) R.φ L.φ := by
  obtain ⟨_, _, -⟩ := m.pos
  --> left✝¹ : 0 < m.α;  left✝ : 0 < m.β
  have r0 := m.V.pos.ne'
  --> r0 : m.V.ρ ≠ 0
  have h1 g X : mult (κ g).bulk X = (κ g).lim • X := by ext1 <;> simp
  have h2 (c : ℝ) (f : Sig n) : mul (.const _ c) f = c • f := by ext1; /-> x✝ : ℤ  ⊢ ↑((mul (BoundedContinuousFunction.const ℤ c)) f) x✝ = ↑(c • f) x✝ -/ simp
  --> h2 : ∀ (c : ℝ) (f : Sig n), (mul (BoundedContinuousFunction.const ℤ c)) f = c • f
  have h3 R L Y (e : Y.c = R.c ∧ Y.mass = R.mass) :
      m.net η μ (κ · |>.bulk) R L Y = m.net' η μ (κ · |>.bulk.k) R.φ L.φ Y.φ - 2 * (L.c * R.mass + R.c * L.mass) := by
    simp only [net, gain, en_eq, gam_eq, pair_eq]
    simp [net', W, Λ, F, W', F', h1, h2, h _, e, r0]; ring
  rw [form, h3, h3, ← neg_one_smul ℝ R]
  --> ⊢ m.net' η μ (fun x => (κ x).bulk.k) R.φ L.φ ((m.N (κ 0).bulk) R).φ - 2 * (L.c * R.mass + R.c * L.mass) + (m.net' η μ (fun x => (κ x).bulk.k) L.φ (-1 • R).φ ((m.O4 fun x => (κ x).bulk) L).φ - 2 * ((-1 • R).c * L.mass + L.c * (-1 • R).mass)) = …
  · simp [-neg_smul, form', N, O4, O, O', B', A, B, h1, h2]; simp; ring
  --> ⊢ ((m.O4 fun x => (κ x).bulk) L).c = L.c ∧ ((m.O4 fun x => (κ x).bulk) L).mass = L.mass
  all_goals
    simp [N, O4, O, A, B, ν, h1, h _, mass_filt _ m.eig.2.1, mass_filt _ (show m.V.Eig m.a.T.T m.α by simpa [Vacuum.Eig] using m.eig.1)]
    constructor <;> field

theorem form_nonneg (hl : m.Limits κ) (hκ : ∀ g, ∃ a, ∀ x < a, (κ g).k x = (κ g).lim)
    (h : ∀ M, ∃ ω : Sig n, (∀ x ≥ M, ω x = m.V.Ω x) ∧ ∀ (c c' : ℝ) f g, m.form' η μ (κ · |>.bulk.k) (f + c • ω) (g + c' • ω) ≤
      m.form' η μ (κ · |>.k) (f + c • ω) (g + c' • ω) + m.form' η μ (κ · |>.bulk.k) f g) : 0 ≤ m.form η μ κ R L := by
  choose ω hω h using h
  --> ω : ℤ → Sig n;  hω : ∀ (M x : ℤ), x ≥ M → ↑(ω M) x = ↑m.V.Ω x
  --> h : ∀ (M : ℤ) (c c' : ℝ) (f g : Sig n), m.form' η μ (fun x => (κ x).bulk.k) (f + c • ω M) (g + c' • ω M) ≤ m.form' η μ (fun x => (κ x).k) (f + c • ω M) (g + c' • ω M) + …
  have s (X : Ext m.V) : Sq X X (X.φ + X.c • ω ·) (X.φ + X.c • ω ·) := ⟨rfl, 0, by simp +contextual [hω, Ext.val]⟩
  have S {X X₀ : Ext m.V} {f f₀} (h : Sq X X₀ f f₀) : Sq (sh 1 X) (sh 1 X₀) (shift 1 <| f ·) (shift 1 <| f₀ ·) := by
    rw [sh_eq, show shift 1 = (Fir.one 1 1).op by ext : 2; /-> x✝¹ : Sig n;  x✝ : ℤ  ⊢ ↑((shift 1) x✝¹) x✝ = ↑((Fir.one 1 1).op x✝¹) x✝ -/ simp [Fir.op_val]]
    --> ⊢ Sq ((filt (m.V.ρ ^ 1) (Fir.one 1 1)) X) ((filt (m.V.ρ ^ 1) (Fir.one 1 1)) X₀) (fun x => (Fir.one 1 1).op (f x)) fun x => (Fir.one 1 1).op (f₀ x)
    exact h.filt (by simp [Vacuum.Eig])
  have B {X X₀ f f₀} (h : Sq X X₀ f f₀) := ((h.filt m.eig_j).filt m.eig.2.1).filt m.eig_j
  --> B : ∀ {X X₀ : Ext m.V} {f f₀ : ℤ → Sig n}, Sq X X₀ f f₀ → Sq ((filt 1 (Fir.one 0 m.j)) ((filt m.β m.a.T) ((filt 1 (Fir.one 0 m.j)) X))) ((filt 1 (Fir.one 0 m.j)) ((filt m.β m.a.T) ((filt 1 (Fir.one 0 m.j)) X₀))) (fun x => (Fir.one 0 m.j).op (m.a.T.op ((Fir.one 0 m.j).op (f x)))) fun x => (Fir.one 0 m.j).op (m.a.T.op ((Fir.one 0 m.j).op (f₀ x)))
  have O g := ((B (((s L).mult (hκ g)).filt m.eig.1)).mult (hκ g)).smul m.ν
  have y := (((B (s R)).mult (hκ 0)).filt m.eig.1).smul m.ν
  have y' := (((O 1).add (O 2)).sub (O 3)).sub (O 4)
  have H {X X₀ f f₀} (h : Sq X X₀ f f₀) := h.pair (h.filt m.eig.2.2.1)
  --> H : ∀ {X X₀ : Ext m.V} {f f₀ : ℤ → Sig n}, Sq X X₀ f f₀ → ∀ᶠ (M : ℤ) in atBot, (pair X) ((filt m.δ m.h) X) - (pair X₀) ((filt m.δ m.h) X₀) = ⟪f M, m.h.op (f M)⟫ - ⟪f₀ M, m.h.op (f₀ M)⟫
  have F {X X₀ f f₀} (h : Sq X X₀ f f₀) := H (h.sub ((S h).smul m.V.ρ⁻¹))
  --> F : ∀ {X X₀ : Ext m.V} {f f₀ : ℤ → Sig n}, Sq X X₀ f f₀ → ∀ᶠ (M : ℤ) in atBot, (pair (X - m.V.ρ⁻¹ • (sh 1) X)) ((filt m.δ m.h) (X - m.V.ρ⁻¹ • (sh 1) X)) - (pair (X₀ - m.V.ρ⁻¹ • (sh 1) X₀)) ((filt m.δ m.h) (X₀ - m.V.ρ⁻¹ • (sh 1) X₀)) = ⟪f M - m.V.ρ⁻¹ • (shift 1) (f M), m.h.op (f M - m.V.ρ⁻¹ • (shift 1) (f M))⟫ - ⟪f₀ M - m.V.ρ⁻¹ • (shift 1) (f₀ M), m.h.op (f₀ M - m.V.ρ⁻¹ • (shift 1) (f₀ M))⟫
  have W X := ((s X).sub (((S (s X)).mult (hκ 5)).smul m.V.ρ⁻¹)).filt (F := .one 0 m.lam) (a := 1) (by simp [Vacuum.Eig, m.lam_e])
  --> W : ∀ (X : Ext m.V), Sq ((filt 1 (Fir.one 0 m.lam)) (X - m.V.ρ⁻¹ • (mult (κ 5)) ((sh 1) X))) ((filt 1 (Fir.one 0 m.lam)) (X - m.V.ρ⁻¹ • (mult (κ 5).bulk) ((sh 1) X))) (fun x => (Fir.one 0 m.lam).op (X.φ + X.c • ω x - m.V.ρ⁻¹ • (mul (κ 5).k) ((shift 1) (X.φ + X.c • ω x)))) fun x => (Fir.one 0 m.lam).op (X.φ + X.c • ω x - m.V.ρ⁻¹ • (mul (κ 5).bulk.k) ((shift 1) (X.φ + X.c • ω x)))
  rw [← eventually_const (f := (atBot : Filter ℤ)) (p := 0 ≤ _)]
  --> ⊢ ∀ᶠ (x : ℤ) in atBot, 0 ≤ m.form η μ κ R L
  filter_upwards [H (s R), H (s L), H y, H y', (s L).pair (y.filt m.eig_j), (s R).neg.pair (y'.filt m.eig_j), F y, F y',
    (W R).pair (W R), (W L).pair (W L)] with M a a' b b' c c' d d' e e'
  --> M : ℤ
  --> a : (pair R) ((filt m.δ m.h) R) - (pair R) ((filt m.δ m.h) R) = ⟪R.φ + R.c • ω M, m.h.op (R.φ + R.c • ω M)⟫ - ⟪R.φ + R.c • ω M, m.h.op (R.φ + R.c • ω M)⟫
  --> a' : (pair L) ((filt m.δ m.h) L) - (pair L) ((filt m.δ m.h) L) = ⟪L.φ + L.c • ω M, m.h.op (L.φ + L.c • ω M)⟫ - ⟪L.φ + L.c • ω M, m.h.op (L.φ + L.c • ω M)⟫
  have := h M R.c L.c R.φ L.φ
  --> this : m.form' η μ (fun x => (κ x).bulk.k) (R.φ + R.c • ω M) (L.φ + L.c • ω M) ≤ m.form' η μ (fun x => (κ x).k) (R.φ + R.c • ω M) (L.φ + L.c • ω M) + m.form' η μ (fun x => (κ x).bulk.k) R.φ L.φ
  rw [← m.form_bulk R L hl] at this
  --> this : … ≤ … + m.form η μ (fun x => (κ x).bulk) R L
  simp only [form, net, gain, en, gam, N, O4, Model.O, Model.W, Λ, Model.F, A, Model.B, J, form', net', W', F', O', B', J', store,
    LinearMap.compl₂_apply, LinearMap.smul_apply, LinearMap.add_apply, LinearMap.sub_apply, Module.End.mul_apply] at this ⊢
  linear_combination this - a - a' + b + b' + 2 * (c + c') + η * (d + d') + μ * (e + e')

end Model
end
end Eng

end

section -- Eng.Robust


/-! The local inequality holds for any profile that is close to a mixture of certified ones. -/

namespace Eng
open Finset Ext Filter Topology Real
open scoped RealInnerProductSpace

noncomputable section

variable {n : ℕ}

def Fir.total (F : Fir n) : ℝ := ∑ i ∈ F.s, ‖F.M i‖

def hardy (ρ : ℝ) (k : ℤ) : ℝ := ∑ i ∈ range (k.toNat + 1), (ρ⁻¹ ^ i) ^ 2

@[gcongr] lemma hardy_mono (ρ : ℝ) {k l : ℤ} (h : k ≤ l) : hardy ρ k ≤ hardy ρ l :=
  sum_le_sum_of_subset_of_nonneg (range_mono (by omega)) fun _ _ _ => sq_nonneg _

lemma hardy_nonneg (ρ : ℝ) (k : ℤ) : 0 ≤ hardy ρ k := by unfold hardy; /-> ⊢ 0 ≤ ∑ i ∈ range (k.toNat + 1), (ρ⁻¹ ^ i) ^ 2 -/ positivity

lemma le_hardy (ρ : ℝ) {k : ℤ} (i : ℕ) (h : i ≤ k.toNat) : (ρ⁻¹ ^ i) ^ 2 ≤ hardy ρ k :=
  single_le_sum (fun i _ => sq_nonneg (ρ⁻¹ ^ i)) (mem_range_succ_iff.2 h)

lemma Vacuum.gap (V : Vacuum n) : 0 < 1 - V.ρ ^ 2 := by nlinarith [V.pos, V.lt]

lemma hardy_le (V : Vacuum n) (k : ℕ) : hardy V.ρ k ≤ (V.ρ⁻¹ ^ k) ^ 2 / (1 - V.ρ ^ 2) := by
  have := V.gap
  --> this : 0 < 1 - V.ρ ^ 2
  have := V.pos
  --> this : 0 < V.ρ
  induction k with
  --> ⊢ hardy V.ρ ↑0 ≤ (V.ρ⁻¹ ^ 0) ^ 2 / (1 - V.ρ ^ 2)
  | zero => simp [hardy, one_le_inv₀ V.gap, sq_nonneg]
  --> ih : hardy V.ρ ↑k ≤ (V.ρ⁻¹ ^ k) ^ 2 / (1 - V.ρ ^ 2)
  --> ⊢ hardy V.ρ ↑(k + 1) ≤ (V.ρ⁻¹ ^ (k + 1)) ^ 2 / (1 - V.ρ ^ 2)
  | succ k ih => exact (sum_range_succ _ (k + 1)).trans_le ((add_le_add_left ih _).trans_eq (by rw [pow_succ _ k]; /-> ⊢ (V.ρ⁻¹ ^ k) ^ 2 / (1 - V.ρ ^ 2) + (V.ρ⁻¹ ^ k * V.ρ⁻¹) ^ 2 = (V.ρ⁻¹ ^ k * V.ρ⁻¹) ^ 2 / (1 - V.ρ ^ 2) -/ field))

def Fine (ρ θ : ℝ) (a : ℤ) (e : ℤ → ℝ) : Prop := ∀ S, ∑ x ∈ S, hardy ρ (a - x) * |e x| ≤ θ

lemma Fine.move {ρ θ a b e} (h : Fine ρ θ a e) (r : ℤ) (hr : b + r ≤ a) : Fine ρ θ b (e <| · + r) := fun S => by
  --> ⊢ ∑ x ∈ S, hardy ρ (b - x) * |(fun x => e (x + r)) x| ≤ θ
  grw [← h (S.map (addRightEmbedding r)), sum_map, ← hr]; /-> ⊢ … ≤ ∑ x ∈ S, hardy ρ (b + r - (addRightEmbedding r) x) * |e ((addRightEmbedding r) x)| -/ simp

namespace Model

variable (m : Model n) {a b : ℤ} {X R L Y : Ext m.V} {s t η μ θ θ' Θ T l : ℝ}

def Small (a : ℤ) (X : Ext m.V) (s : ℝ) : Prop := ∀ x, ‖m.Λ X x‖ ^ 2 ≤ hardy m.V.ρ (a - x) * s

lemma Small.nonneg (h : m.Small a X s) : 0 ≤ s := by simpa [hardy] using (sq_nonneg _).trans (h a)

lemma Small.c_le (h : m.Small a X s) : (X.c * m.V.ρ ^ a) ^ 2 ≤ s / (1 - m.V.ρ ^ 2) := by
  have r0 := m.V.pos
  --> r0 : 0 < m.V.ρ
  have := h.nonneg
  --> this : 0 ≤ s
  rw [← c_Λ]
  --> ⊢ ((m.Λ X).c * m.V.ρ ^ a) ^ 2 ≤ s / (1 - m.V.ρ ^ 2)
  unfold Small at h
  --> h : ∀ (x : ℤ), ‖↑(m.Λ X) x‖ ^ 2 ≤ hardy m.V.ρ (a - x) * s
  generalize m.Λ X = X at h ⊢
  --> h : ∀ (x : ℤ), ‖↑X x‖ ^ 2 ≤ hardy m.V.ρ (a - x) * s  ⊢ (X.c * m.V.ρ ^ a) ^ 2 ≤ s / (1 - m.V.ρ ^ 2)
  have h1 := (((tendsto_pow_atTop_nhds_zero_of_lt_one r0.le m.V.lt).zero_smul_isBoundedUnder_le
    (isBoundedUnder_of ⟨_, fun k : ℕ => X.φ.norm_val_le (a - k)⟩)).add_const ((X.c * m.V.ρ ^ a) • m.V.e)).norm.pow 2
  --> h1 : Tendsto (fun x => ‖m.V.ρ ^ x • ↑X.φ (a - ↑x) + (X.c * m.V.ρ ^ a) • m.V.e‖ ^ 2) atTop (𝓝 (‖0 + (X.c * m.V.ρ ^ a) • m.V.e‖ ^ 2))
  rw [zero_add, norm_smul, m.V.unit, mul_one, norm_eq_abs, sq_abs] at h1
  --> h1 : Tendsto … atTop (𝓝 ((X.c * m.V.ρ ^ a) ^ 2))
  refine le_of_tendsto' h1 fun k => le_of_eq_of_le (b := ‖m.V.ρ ^ k • X (a - k)‖ ^ 2) ?_ ?_
  --> k : ℕ  ⊢ ‖m.V.ρ ^ k • ↑X.φ (a - ↑k) + (X.c * m.V.ρ ^ a) • m.V.e‖ ^ 2 = ‖m.V.ρ ^ k • ↑X (a - ↑k)‖ ^ 2
  · rw [Ext.val, zpow_sub₀ r0.ne', zpow_natCast]; congr 2; /-> ⊢ … = m.V.ρ ^ k • (↑X.φ (a - ↑k) + X.c • (m.V.ρ ^ a / m.V.ρ ^ k) • m.V.e) -/ match_scalars <;> field
  --> k : ℕ  ⊢ ‖m.V.ρ ^ k • ↑X (a - ↑k)‖ ^ 2 ≤ s / (1 - m.V.ρ ^ 2)
  · grw [norm_smul_of_nonneg (by positivity), mul_pow, h _, sub_sub_cancel, hardy_le, inv_pow]
    --> ⊢ (m.V.ρ ^ k) ^ 2 * ((m.V.ρ ^ k)⁻¹ ^ 2 / (1 - m.V.ρ ^ 2) * s) ≤ s / (1 - m.V.ρ ^ 2)
    exact le_of_eq (by field)

lemma small_W {κ} (hκ : m.Limits κ) (h : ∃ b ≤ a, ∀ x, (κ 5).k x = if x < b then 1 else 0) :
    m.Small a X (pair (m.W κ X) (m.W κ X)) := fun x => by
  --> ⊢ ‖↑(m.Λ X) x‖ ^ 2 ≤ hardy m.V.ρ (a - x) * (pair (m.W κ X)) (m.W κ X)
  obtain ⟨b, hb, h⟩ := h
  --> b : ℤ;  hb : b ≤ a;  h : ∀ (x : ℤ), (κ 5).k x = if x < b then 1 else 0
  have c0 : (m.W κ X).c = 0 := by simp [W, hκ _, m.V.pos.ne']
  have e x : (m.W κ X).φ x = m.W κ X x := by simp [Ext.val, c0]
  have h1 k (hk : (b - x).toNat = k) : m.Λ X x = ∑ i ∈ range (k + 1), m.V.ρ⁻¹ ^ i • (m.W κ X).φ (x + i) := by
    induction k generalizing x with
    --> hk : (b - x).toNat = 0  ⊢ ↑(m.Λ X) x = ∑ i ∈ range (0 + 1), m.V.ρ⁻¹ ^ i • ↑(m.W κ X).φ (x + ↑i)
    | zero => rw [sum_range_one, e]; /-> ⊢ ↑(m.Λ X) x = m.V.ρ⁻¹ ^ 0 • ↑(m.W κ X) (x + ↑0) -/ simp [W, h, show ¬x < b by omega]
    | succ k ih =>
      --> ih : ∀ (x : ℤ), (b - x).toNat = k → ↑(m.Λ X) x = ∑ i ∈ range (k + 1), m.V.ρ⁻¹ ^ i • ↑(m.W κ X).φ (x + ↑i)
      --> hk : (b - x).toNat = k + 1
      --> ⊢ ↑(m.Λ X) x = ∑ i ∈ range (k + 1 + 1), m.V.ρ⁻¹ ^ i • ↑(m.W κ X).φ (x + ↑i)
      rw [sum_range_succ', e]
      --> ⊢ ↑(m.Λ X) x = ∑ k ∈ range (k + 1), m.V.ρ⁻¹ ^ (k + 1) • ↑(m.W κ X).φ (x + ↑(k + 1)) + m.V.ρ⁻¹ ^ 0 • ↑(m.W κ X) (x + ↑0)
      simp [W, h, show x < b by omega, m.val_Λ .. ▸ ih (x + 1) (by omega), smul_sum, pow_succ', mul_smul, add_assoc, add_comm (1 : ℤ), -inv_pow]
  simp only [pair_eq, c0, zero_mul, add_zero, real_inner_self_eq_norm_sq]
  --> ⊢ ‖↑(m.Λ X) x‖ ^ 2 ≤ hardy m.V.ρ (a - x) * ‖(m.W κ X).φ‖ ^ 2
  grw [← hb, h1 _ rfl, norm_sum_le]
  --> ⊢ (∑ i ∈ range ((b - x).toNat + 1), ‖m.V.ρ⁻¹ ^ i • ↑(m.W κ X).φ (x + ↑i)‖) ^ 2 ≤ hardy m.V.ρ (b - x) * ‖(m.W κ X).φ‖ ^ 2
  simp only [norm_smul, norm_eq_abs, hardy]
  --> ⊢ (∑ x_1 ∈ range ((b - x).toNat + 1), |m.V.ρ⁻¹ ^ x_1| * ‖↑(m.W κ X).φ (x + ↑x_1)‖) ^ 2 ≤ (∑ i ∈ range ((b - x).toNat + 1), (m.V.ρ⁻¹ ^ i) ^ 2) * ‖(m.W κ X).φ‖ ^ 2
  grw [sum_mul_sq_le_sq_mul_sq, ← sum_le_hasSum ((range ((b - x).toNat + 1)).image (x + · : ℕ → ℤ)) (by simp) (Sig.hasSum_norm _)]
  --> ⊢ (∑ i ∈ range ((b - x).toNat + 1), |m.V.ρ⁻¹ ^ i| ^ 2) * ∑ i ∈ range ((b - x).toNat + 1), ‖↑(m.W κ X).φ (x + ↑i)‖ ^ 2 ≤ … * ∑ i ∈ image (fun x_1 => x + ↑x_1) (range ((b - x).toNat + 1)), ‖↑(m.W κ X).φ i‖ ^ 2
  simp only [sq_abs]
  --> ⊢ (∑ x ∈ range ((b - x).toNat + 1), (m.V.ρ⁻¹ ^ x) ^ 2) * … ≤ …
  rw [sum_image (by simp)]

lemma store_add (f g : Sig n) (s t : ℝ) : m.store (s • f + t • g) = s ^ 2 * m.store f + 2 * s * t * ⟪m.h.op f, g⟫ + t ^ 2 * m.store g := by
  simp [store, inner_add_left, inner_add_right, inner_smul_left, inner_smul_right, real_inner_comm (m.h.op f) g, m.symm f g]; /-> ⊢ s * (s * ⟪f, m.h.op f⟫ + t * ⟪f, m.h.op g⟫) + t * (s * ⟪f, m.h.op g⟫ + t * ⟪g, m.h.op g⟫) = s ^ 2 * ⟪f, m.h.op f⟫ + 2 * s * t * ⟪f, m.h.op g⟫ + t ^ 2 * ⟪g, m.h.op g⟫ -/ ring

lemma convex_store : ConvexOn ℝ .univ m.store := ⟨convex_univ, fun f _ g _ s t hs ht e => by
  --> ⊢ m.store (s • f + t • g) ≤ s • m.store f + t • m.store g
  simp only [store_add, smul_eq_mul]
  --> ⊢ s ^ 2 * m.store f + 2 * s * t * ⟪m.h.op f, g⟫ + t ^ 2 * m.store g ≤ s * m.store f + t * m.store g
  linear_combination s * t * (m.store_nonneg _).trans_eq (m.store_add f g 1 (-1)) + (s * m.store f + t * m.store g) * e⟩

lemma en_F : m.en (m.F X) = m.store (m.F' X.φ) := by simp [en_eq, F, F', m.V.pos.ne']

lemma val_le_F (f : Sig n) (x : ℤ) : (1 - m.V.ρ ^ 2) * ‖f x‖ ^ 2 ≤ ‖m.F' f‖ ^ 2 := by
  have r0 := m.V.pos
  --> r0 : 0 < m.V.ρ
  have r1 := m.V.gap.le
  --> r1 : 0 ≤ 1 - m.V.ρ ^ 2
  obtain ⟨s, h⟩ := (f.hasSum_norm.summable.mul_left (1 - m.V.ρ ^ 2)).indicator (.Iic x)
  --> s : ℝ;  h : HasSum ((Set.Iic x).indicator fun i => (1 - m.V.ρ ^ 2) * ‖↑f i‖ ^ 2) s
  refine le_of_add_le_add_left
    (hasSum_le (fun y => ?_) (((Equiv.addRight 1).hasSum_iff.2 h).add (hasSum_ite_eq x _)) (h.add (Sig.hasSum_norm _)))
  --> y : ℤ
  --> ⊢ ((((Set.Iic x).indicator fun i => (1 - m.V.ρ ^ 2) * ‖↑f i‖ ^ 2) ∘ ⇑(Equiv.addRight 1)) y + if y = x then (1 - m.V.ρ ^ 2) * ‖↑f x‖ ^ 2 else 0) ≤ (Set.Iic x).indicator (fun i => (1 - m.V.ρ ^ 2) * ‖↑f i‖ ^ 2) y + ‖↑(m.F' f) y‖ ^ 2
  obtain hy | rfl | hy := lt_trichotomy y x
  --> hy : y < x
  · simp [hy, hy.le, hy.ne]
    --> ⊢ (1 - m.V.ρ ^ 2) * ‖↑f (y + 1)‖ ^ 2 ≤ (1 - m.V.ρ ^ 2) * ‖↑f y‖ ^ 2 + ‖↑(m.F' f) y‖ ^ 2
    grw [show f (y + 1) = m.V.ρ • (f y - m.F' f y) by simp [F', r0.ne'], norm_smul_of_nonneg r0.le, norm_sub_le]
    --> ⊢ (1 - m.V.ρ ^ 2) * (m.V.ρ * (‖↑f y‖ + ‖↑(m.F' f) y‖)) ^ 2 ≤ (1 - m.V.ρ ^ 2) * ‖↑f y‖ ^ 2 + ‖↑(m.F' f) y‖ ^ 2
    linear_combination sq_nonneg ((1 - m.V.ρ ^ 2) * ‖f y‖ - m.V.ρ ^ 2 * ‖m.F' f y‖) + ‖m.F' f y‖ ^ 2 * r1
  --> h : HasSum ((Set.Iic y).indicator fun i => (1 - m.V.ρ ^ 2) * ‖↑f i‖ ^ 2) s
  --> ⊢ ((((Set.Iic y).indicator …) ∘ ⇑(Equiv.addRight 1)) y + if y = y then (1 - m.V.ρ ^ 2) * ‖↑f y‖ ^ 2 else 0) ≤ (Set.Iic y).indicator … y + ‖↑(m.F' f) y‖ ^ 2
  · simp
  --> hy : x < y
  · simp [hy, hy.le, hy.ne']

lemma store_le (f : Sig n) : m.store f ≤ m.h.total * ‖f‖ ^ 2 := by
  grw [store, real_inner_le_norm, mul_comm, sq, ← mul_assoc, Fir.total, sum_mul, Fir.op, _root_.sum_apply, norm_sum_le]
  --> ⊢ (∑ i ∈ m.h.s, ‖(lift (m.h.M i) ∘SL shift (m.h.lag i)) f‖) * ‖f‖ ≤ (∑ i ∈ m.h.s, ‖m.h.M i‖ * ‖f‖) * ‖f‖
  gcongr with i
  --> i : m.h.ι;  a✝ : i ∈ m.h.s  ⊢ ‖(lift (m.h.M i) ∘SL shift (m.h.lag i)) f‖ ≤ ‖m.h.M i‖ * ‖f‖
  exact Sig.norm_le (m.h.lag i) (norm_nonneg _) (by simp [ContinuousLinearMap.le_opNorm])

def Weak (F : Fir n) (θ Θ : ℝ) : Prop :=
  ∃ g : F.ι → ℝ, (∀ i ∈ F.s, 0 ≤ g i ∧ ∀ v, ‖F.M i v‖ ≤ g i * ‖m.lam v‖) ∧ m.ν * (∑ i ∈ F.s, g i) ^ 2 * θ ≤ Θ

structure Bounds (θ θ' Θ T l : ℝ) : Prop where
  pos : 0 < Θ ∧ 0 < T ∧ 0 < l
  h : m.h.total ≤ T
  lam : ∀ v, ‖m.lam v‖ ^ 2 ≤ l * ‖v‖ ^ 2
  a : m.Weak m.a θ' Θ ∧ m.Weak m.a.T θ Θ

def loss (η Θ T l : ℝ) : ℝ := T * (1 + 1 / (η * (1 - m.V.ρ ^ 2))) * l * Θ ^ 2 + (1 + m.δ + m.δ / (1 - m.V.ρ ^ 2)) * Θ

lemma gain_add (hη : 0 < η) (B : m.Bounds θ θ' Θ T l) (hR : m.Small a R s) (hL : m.Small a L t) (hY : Y.c = R.c) (hX : X.c = 0)
    (h : ∀ L t, m.Small a L t → 2 * m.gam L X ≤ Θ * (t + s)) :
    m.gain R L Y - η * m.store (m.F' Y.φ) ≤ m.gain R L (Y + X) + m.loss η Θ T l * s + Θ * t := by
  have r0 := m.V.pos
  --> r0 : 0 < m.V.ρ
  have r1 := m.V.gap
  --> r1 : 0 < 1 - m.V.ρ ^ 2
  obtain ⟨_, T0, _⟩ := B.pos
  --> left✝ : 0 < Θ;  T0 : 0 < T;  right✝ : 0 < l
  obtain ⟨-, -, _, -⟩ := m.pos
  --> left✝ : 0 < m.δ
  have key (Z : Ext m.V) t k (hk : 0 < k) (hZ : ∀ x, ‖Z.φ x‖ ^ 2 ≤ k * t) : 2 * ⟪Z.φ, X.φ⟫ ≤ t + k * (l * Θ ^ 2 * s) := by
    have := h ((k * l * Θ)⁻¹ • m.J (Z - Z.c • m.V.Ω)) (l * ((k * l * Θ)⁻¹ ^ 2 * (k * t))) fun x => by
      --> x : ℤ
      --> ⊢ ‖↑(m.Λ ((k * l * Θ)⁻¹ • m.J (Z - Z.c • m.V.Ω))) x‖ ^ 2 ≤ hardy m.V.ρ (a - x) * (l * ((k * l * Θ)⁻¹ ^ 2 * (k * t)))
      have := hardy_nonneg m.V.ρ (a - x)
      --> this : 0 ≤ hardy m.V.ρ (a - x)
      grw [← hZ x, ← le_hardy _ 0 (Nat.zero_le _), val_Λ, B.lam]; /-> ⊢ l * ‖↑… x‖ ^ 2 ≤ (m.V.ρ⁻¹ ^ 0) ^ 2 * (l * ((k * l * Θ)⁻¹ ^ 2 * ‖↑Z.φ x‖ ^ 2)) -/ simp [Ext.val, norm_smul, mul_pow]
    --> this : 2 * (m.gam ((k * l * Θ)⁻¹ • m.J (Z - Z.c • m.V.Ω))) X ≤ Θ * (l * ((k * l * Θ)⁻¹ ^ 2 * (k * t)) + s)
    rw [gam_comm] at this
    --> this : 2 * (m.gam X) ((k * l * Θ)⁻¹ • m.J (Z - Z.c • m.V.Ω)) ≤ Θ * (l * ((k * l * Θ)⁻¹ ^ 2 * (k * t)) + s)
    simp [gam, pair_eq, hX, real_inner_comm Z.φ] at this
    --> this : 2 * (Θ⁻¹ * (l⁻¹ * k⁻¹) * ⟪Z.φ, X.φ⟫) ≤ Θ * (l * ((Θ⁻¹ * (l⁻¹ * k⁻¹)) ^ 2 * (k * t)) + s)
    field_simp at this
    --> this : 2 * ⟪Z.φ, X.φ⟫ ≤ t + Θ ^ 2 * l * k * s
    linarith
  have hT f : m.store f ≤ T * ‖f‖ ^ 2 := by grw [store_le, B.h]
  have h1 := key X (‖X.φ‖ ^ 2) 1 one_pos fun x => by grw [X.φ.norm_val_le, one_mul]
  --> h1 : 2 * ⟪X.φ, X.φ⟫ ≤ ‖X.φ‖ ^ 2 + 1 * (l * Θ ^ 2 * s)
  have h2 := h (R.c • m.V.Ω) ((R.c * m.V.ρ ^ a) ^ 2) fun x => by
    --> x : ℤ  ⊢ ‖↑(m.Λ (R.c • m.V.Ω)) x‖ ^ 2 ≤ hardy m.V.ρ (a - x) * (R.c * m.V.ρ ^ a) ^ 2
    grw [← le_hardy _ _ le_rfl, ← zpow_natCast m.V.ρ⁻¹, ← zpow_le_zpow_right₀ ((one_le_inv₀ r0).2 m.V.lt.le) (Int.self_le_toNat _)]
    --> ⊢ ‖↑(m.Λ (R.c • m.V.Ω)) x‖ ^ 2 ≤ (m.V.ρ⁻¹ ^ (a - x)) ^ 2 * (R.c * m.V.ρ ^ a) ^ 2
    simp [norm_smul, m.lam_e, m.V.unit, mul_pow, abs_of_pos r0, zpow_sub₀ r0.ne']
    --> ⊢ R.c ^ 2 * (m.V.ρ ^ x) ^ 2 ≤ (m.V.ρ ^ x / m.V.ρ ^ a) ^ 2 * (R.c ^ 2 * (m.V.ρ ^ a) ^ 2)
    exact le_of_eq (by field)
  --> h2 : 2 * (m.gam (R.c • m.V.Ω)) X ≤ Θ * ((R.c * m.V.ρ ^ a) ^ 2 + s)
  grw [hR.c_le] at h2
  --> h2 : 2 * (m.gam (R.c • m.V.Ω)) X ≤ Θ * (s / (1 - m.V.ρ ^ 2) + s)
  have h3 f : ‖m.h.op f‖ ^ 2 ≤ T * m.store f := by
    have := (m.store_nonneg _).trans_eq (m.store_add f (m.h.op f) T (-1))
    --> this : 0 ≤ T ^ 2 * m.store f + 2 * T * -1 * ⟪m.h.op f, m.h.op f⟫ + (-1) ^ 2 * m.store (m.h.op f)
    rw [real_inner_self_eq_norm_sq] at this
    --> this : 0 ≤ T ^ 2 * m.store f + 2 * T * -1 * ‖m.h.op f‖ ^ 2 + (-1) ^ 2 * m.store (m.h.op f)
    exact le_of_mul_le_mul_left (by linear_combination this + hT (m.h.op f)) T0
  have h4 := key (filt 0 m.h Y) (η * m.store (m.F' Y.φ)) (T * (1 / (η * (1 - m.V.ρ ^ 2)))) (by positivity) fun x => by
    --> x : ℤ  ⊢ ‖↑((filt 0 m.h) Y).φ x‖ ^ 2 ≤ T * (1 / (η * (1 - m.V.ρ ^ 2))) * (η * m.store (m.F' Y.φ))
    grw [(le_div_iff₀' r1).2 (m.val_le_F _ x), show m.F' (filt 0 m.h Y).φ = m.h.op (m.F' Y.φ) by simp [F', Fir.op_shift], h3]
    --> ⊢ T * m.store (m.F' Y.φ) / (1 - m.V.ρ ^ 2) ≤ T * (1 / (η * (1 - m.V.ρ ^ 2))) * (η * m.store (m.F' Y.φ))
    exact le_of_eq (by field)
  --> h4 : 2 * ⟪((filt 0 m.h) Y).φ, X.φ⟫ ≤ η * m.store (m.F' Y.φ) + T * (1 / (η * (1 - m.V.ρ ^ 2))) * (l * Θ ^ 2 * s)
  have h5 := m.store_add Y.φ X.φ 1 1
  --> h5 : m.store (1 • Y.φ + 1 • X.φ) = 1 ^ 2 * m.store Y.φ + 2 * 1 * 1 * ⟪m.h.op Y.φ, X.φ⟫ + 1 ^ 2 * m.store X.φ
  simp [gain, en_eq, loss, hX, hY] at h1 h2 h4 h5 ⊢
  --> h1 : 2 * ‖X.φ‖ ^ 2 ≤ ‖X.φ‖ ^ 2 + l * Θ ^ 2 * s
  --> h2 : 2 * (R.c * X.mass) ≤ Θ * (s / (1 - m.V.ρ ^ 2) + s)
  --> h4 : 2 * ⟪m.h.op Y.φ, X.φ⟫ ≤ η * m.store (m.F' Y.φ) + T * ((1 - m.V.ρ ^ 2)⁻¹ * η⁻¹) * (l * Θ ^ 2 * s)
  --> h5 : m.store (Y.φ + X.φ) = m.store Y.φ + 2 * ⟪m.h.op Y.φ, X.φ⟫ + m.store X.φ
  --> ⊢ m.store R.φ + 2 * m.δ * R.c * R.mass ≤ m.store R.φ + 2 * m.δ * R.c * R.mass - (m.store (Y.φ + X.φ) + 2 * m.δ * R.c * (Y.mass + X.mass)) - 2 * ((m.gam L) Y + (m.gam L) X) + (T * (1 + (1 - m.V.ρ ^ 2)⁻¹ * η⁻¹) * l * Θ ^ 2 + (1 + m.δ + m.δ / (1 - m.V.ρ ^ 2)) * Θ) * s + Θ * t + η * m.store (m.F' Y.φ) + 2 * (m.gam L) Y + (m.store Y.φ + 2 * m.δ * R.c * Y.mass)
  linear_combination h L t hL + m.δ * h2 + T * h1 + hT X.φ + h4 + h5

def half (p σ : ℝ) : Gate m.V := ⟨(2⁻¹ : ℝ) • ((m.K p).k + σ • (m.K (3 * p)).k), 2⁻¹ * (1 + σ),
  (((m.K p).sum.add ((m.K (3 * p)).sum.mul_left σ)).div_const 2).congr fun x => by simp; /-> ⊢ ((m.V.ρ ^ x) ^ 2 * ((m.K p).k x - 1) + σ * ((m.V.ρ ^ x) ^ 2 * ((m.K (3 * p)).k x - 1))) / 2 = (m.V.ρ ^ x) ^ 2 * (2⁻¹ * (m.K p).k x + 2⁻¹ * (σ * (m.K (3 * p)).k x) - 2⁻¹ * (1 + σ)) -/ ring⟩

def real (p : ℝ) : ℕ → Gate m.V
  | 0 | 5 => m.K (exp m.u * p)
  | 1 => m.half p 1
  | 2 => m.half p (-1)
  | _ => ⟨0, 0, by simp⟩

lemma O4_real (p : ℝ) : m.O4 (m.real p) L = m.E p L := by
  have e h (X : Ext m.V) : mult ⟨0, 0, h⟩ X = X - X := by ext1 <;> simp [-sub_self] <;> simp
  have h σ X : mult (m.half p σ) X = (2⁻¹ : ℝ) • (mult (m.K p) X + σ • mult (m.K (3 * p)) X) := by
    ext1 <;> simp [half]; ring; /-> x✝ : ℤ  ⊢ (2⁻¹ * (m.K p).k x✝ + 2⁻¹ * (σ * (m.K (3 * p)).k x✝)) • ↑X x✝ = 2⁻¹ • (m.K p).k x✝ • ↑X x✝ + 2⁻¹ • σ • (m.K (3 * p)).k x✝ • ↑X x✝ -/ module
  simp [O4, E, O, real, e, h]; module

lemma limits_real (p : ℝ) : m.Limits (m.real p) := by rintro (_ | _ | _ | _ | _ | _ | g) <;> simp +arith [real, half, inv_mul_eq_div]

def two (κ : ℕ → Gate m.V) (x y : ℤ) : ℝ :=
  (κ 1).k x * (κ 1).k y + (κ 2).k x * (κ 2).k y - (κ 3).k x * (κ 3).k y - (κ 4).k x * (κ 4).k y

structure Blend (η μ : ℝ) (a : ℤ) where
  I : Finset ℕ
  w : ℕ → ℝ
  κ : ℕ → ℕ → Gate m.V
  pos : ∀ i, 0 ≤ w i
  sum : ∑ i ∈ I, w i = 1
  lim : ∀ i, m.Limits (κ i)
  pin : ∀ i, ∃ b ≤ a, ∀ x, (κ i 5).k x = if x < b then 1 else 0
  ok : ∀ i R L, 0 ≤ m.form η μ (κ i) R L

namespace Blend

variable {m} (w : m.Blend η μ a) (p : ℝ)

def err (v : (ℕ → Gate m.V) → ℝ) : ℝ := v (m.real p) - ∑ i ∈ w.I, w.w i * v (w.κ i)

def size (R : Ext m.V) : ℝ := ∑ i ∈ w.I, w.w i * pair (m.W (w.κ i) R) (m.W (w.κ i) R)

lemma small (R : Ext m.V) : m.Small a R (w.size R) := fun x => by
  --> ⊢ ‖↑(m.Λ R) x‖ ^ 2 ≤ hardy m.V.ρ (a - x) * w.size R
  have := sum_le_sum (s := w.I) fun i _ => mul_le_mul_of_nonneg_left (m.small_W (X := R) (w.lim i) (w.pin i) x) (w.pos i)
  --> this : ∑ i ∈ w.I, w.w i * ‖↑(m.Λ R) x‖ ^ 2 ≤ ∑ i ∈ w.I, w.w i * (hardy m.V.ρ (a - x) * (pair (m.W (w.κ i) R)) (m.W (w.κ i) R))
  simpa [← sum_mul, w.sum, size, mul_left_comm (w.w _), ← mul_sum] using this

lemma net_le (hη : 0 < η) (B : m.Bounds θ θ' Θ T l) (hL : m.Small a L t)
    (y : (ℕ → Gate m.V) → Ext m.V) (hy : ∀ κ, m.Limits κ → (y κ).c = R.c)
    (h : ∀ L t, m.Small a L t → 2 * w.err p (m.gam L <| y ·) ≤ Θ * (t + w.size R)) :
    ∑ i ∈ w.I, w.w i * m.net η μ (w.κ i) R L (y (w.κ i)) ≤
      m.gain R L (y (m.real p)) + m.loss η Θ T l * w.size R + Θ * t - μ * w.size R := by
  let Y := ∑ i ∈ w.I, w.w i • y (w.κ i)
  have e : Y.c = R.c := by simp [Y, hy, w.lim, ← sum_mul, w.sum]
  have J (f : ℕ → Sig n) := m.convex_store.map_sum_le (fun i _ => w.pos i) w.sum fun i _ => Set.mem_univ (f i)
  --> J : ∀ (f : ℕ → Sig n), m.store (∑ i ∈ w.I, w.w i • f i) ≤ ∑ i ∈ w.I, w.w i • m.store (f i)
  have h0 : m.store (m.F' Y.φ) ≤ ∑ i ∈ w.I, w.w i * m.store (m.F' (y (w.κ i)).φ) :=
    (J _).trans_eq' (congrArg _ (by simp [Y, F', smul_sub, smul_sum, smul_comm (w.w _)]))
  have h1 : m.store Y.φ ≤ ∑ i ∈ w.I, w.w i * m.store (y (w.κ i)).φ := by simpa [Y] using J _
  have h2 := m.gain_add (X := y (m.real p) - Y) hη B (w.small R) hL e (by simp [e, hy, limits_real])
    (by simpa [Y, err] using h)
  --> h2 : m.gain R L Y - η * m.store (m.F' Y.φ) ≤ m.gain R L (Y + (y (m.real p) - Y)) + m.loss η Θ T l * w.size R + Θ * t
  rw [add_sub_cancel] at h2
  --> h2 : m.gain R L Y - η * m.store (m.F' Y.φ) ≤ m.gain R L (y (m.real p)) + m.loss η Θ T l * w.size R + Θ * t
  refine le_trans ?_ (sub_le_sub_right h2 _)
  --> ⊢ ∑ i ∈ w.I, w.w i * m.net η μ (w.κ i) R L (y (w.κ i)) ≤ m.gain R L Y - η * m.store (m.F' Y.φ) - μ * w.size R
  grw [gain, m.en_eq Y, h1, h0, e, ← one_mul (m.en R), ← congrArg (· * m.en R) w.sum, ← gam_Ω]
  --> ⊢ … ≤ (∑ i ∈ w.I, w.w i) * m.en R - (∑ i ∈ w.I, w.w i * m.store (y (w.κ i)).φ + 2 * m.δ * R.c * (m.gam m.V.Ω) Y) - 2 * (m.gam L) Y - η * ∑ i ∈ w.I, w.w i * m.store (m.F' (y (w.κ i)).φ) - μ * w.size R
  simp only [Y, size, map_sum, mul_sum, sum_mul, ← sum_add_distrib, ← sum_sub_distrib]
  --> ⊢ … ≤ ∑ x ∈ w.I, (w.w x * m.en R - (w.w x * m.store (y (w.κ x)).φ + 2 * m.δ * R.c * (m.gam m.V.Ω) (w.w x • y (w.κ x))) - 2 * (m.gam L) (w.w x • y (w.κ x)) - η * (w.w x * m.store (m.F' (y (w.κ x)).φ)) - μ * (w.w x * (pair (m.W (w.κ x) R)) (m.W (w.κ x) R)))
  refine sum_le_sum fun i _ => ?_
  --> i : ℕ;  x✝ : i ∈ w.I
  --> ⊢ … ≤ w.w i * m.en R - (w.w i * m.store (y (w.κ i)).φ + 2 * m.δ * R.c * (m.gam m.V.Ω) (w.w i • y (w.κ i))) - 2 * (m.gam L) (w.w i • y (w.κ i)) - η * (w.w i * m.store (m.F' (y (w.κ i)).φ)) - μ * (w.w i * (pair (m.W (w.κ i) R)) (m.W (w.κ i) R))
  rw [net, en_F]
  --> ⊢ w.w i * (m.gain R L (y (w.κ i)) - η * m.store (m.F' (y (w.κ i)).φ) - μ * …) ≤ w.w i * m.en R - (w.w i * m.store (y (w.κ i)).φ + 2 * m.δ * R.c * (m.gam m.V.Ω) (w.w i • y (w.κ i))) - 2 * (m.gam L) (w.w i • y (w.κ i)) - η * (w.w i * m.store (m.F' (y (w.κ i)).φ)) - μ * (w.w i * (pair (m.W (w.κ i) R)) (m.W (w.κ i) R))
  simp [gain, en_eq, hy, w.lim]
  --> ⊢ w.w i * (m.store R.φ + 2 * m.δ * R.c * R.mass - (m.store (y (w.κ i)).φ + 2 * m.δ * R.c * (y (w.κ i)).mass) - 2 * (m.gam L) (y (w.κ i)) - η * m.store (m.F' (y (w.κ i)).φ) - …) ≤ w.w i * (m.store R.φ + 2 * m.δ * R.c * R.mass) - (w.w i * m.store (y (w.κ i)).φ + 2 * m.δ * R.c * (w.w i * (y (w.κ i)).mass)) - 2 * (w.w i * (m.gam L) (y (w.κ i))) - … - …
  linarith

lemma err_le (F : Fir n) (hF : m.Weak F θ Θ) (hL : m.Small a L t) (hR : m.Small a R s)
    {k : (ℕ → Gate m.V) → F.ι → F.ι → ℤ → ℝ} {v : (ℕ → Gate m.V) → ℝ} (c : ℝ)
    (hk : ∀ i ∈ F.s, ∀ j ∈ F.s, Fine m.V.ρ θ (a - min (F.lag i) (F.lag j)) fun x => w.err p (k · i j x))
    (hv : ∀ κ, m.Limits κ → HasSum (fun x => m.ν * (∑ j ∈ F.s, ∑ i ∈ F.s, k κ i j x *
      ⟪F.M i (L (x + F.lag i)), m.j (F.M j (R (x + F.lag j)))⟫ - c ^ 2 * L.c * R.c * (m.V.ρ ^ x) ^ 2)) (v κ)) :
    2 * w.err p v ≤ Θ * (t + s) := by
  obtain ⟨_, _, -⟩ := m.pos
  --> left✝¹ : 0 < m.α;  left✝ : 0 < m.β
  have : 0 < m.ν := by unfold ν; positivity
  obtain ⟨g, hg, hΘ⟩ := hF
  --> g : F.ι → ℝ;  hg : ∀ i ∈ F.s, 0 ≤ g i ∧ ∀ (v : Vec n), ‖(F.M i) v‖ ≤ g i * ‖m.lam v‖
  --> hΘ : m.ν * (∑ i ∈ F.s, g i) ^ 2 * θ ≤ Θ
  have := hL.nonneg
  --> this : 0 ≤ t
  have := hR.nonneg
  --> this : 0 ≤ s
  have h : HasSum (fun x => m.ν * ∑ j ∈ F.s, ∑ i ∈ F.s, w.err p (k · i j x) *
      ⟪F.M i (L (x + F.lag i)), m.j (F.M j (R (x + F.lag j)))⟫) (w.err p v) :=
    ((hv _ (m.limits_real p)).sub (hasSum_sum fun i _ => (hv _ (w.lim i)).mul_left _)).congr_fun fun x => by
      --> x : ℤ  ⊢ (long)
      simp only [mul_left_comm (w.w _) m.ν, ← mul_sum, ← mul_sub]
      simp only [mul_sub (w.w _), sum_sub_distrib, ← sum_mul, w.sum]
      simp [err, sub_mul, sum_mul, mul_sum _ _ (w.w _), sum_comm (s := w.I), mul_assoc]
  refine hasSum_le_of_sum_le (h.mul_left 2) fun S => ?_
  --> S : Finset ℤ
  --> ⊢ ∑ i ∈ S, 2 * (m.ν * ∑ j ∈ F.s, ∑ i_1 ∈ F.s, (w.err p fun x => k x i_1 j i) * ⟪(F.M i_1) (↑L (i + F.lag i_1)), m.j ((F.M j) (↑R (i + F.lag j)))⟫) ≤ Θ * (t + s)
  grw [← hΘ]
  --> ⊢ … ≤ m.ν * (∑ i ∈ F.s, g i) ^ 2 * θ * (t + s)
  simp only [sq, mul_sum, sum_mul, sum_comm (s := S)]
  --> ⊢ ∑ x ∈ F.s, ∑ y ∈ F.s, ∑ x_1 ∈ S, 2 * (m.ν * ((w.err p fun x_2 => k x_2 y x x_1) * ⟪(F.M y) (↑L (x_1 + F.lag y)), m.j ((F.M x) (↑R (x_1 + F.lag x)))⟫)) ≤ ∑ x ∈ F.s, ∑ i ∈ F.s, m.ν * (g i * g x) * θ * (t + s)
  refine sum_le_sum fun j hj => sum_le_sum fun i hi => ?_
  --> j : F.ι;  hj : j ∈ F.s;  i : F.ι;  hi : i ∈ F.s
  --> ⊢ ∑ x ∈ S, 2 * (m.ν * ((w.err p fun x_1 => k x_1 i j x) * ⟪(F.M i) (↑L (x + F.lag i)), m.j ((F.M j) (↑R (x + F.lag j)))⟫)) ≤ m.ν * (g i * g j) * θ * (t + s)
  obtain ⟨_, gi⟩ := hg i hi
  --> left✝ : 0 ≤ g i;  gi : ∀ (v : Vec n), ‖(F.M i) v‖ ≤ g i * ‖m.lam v‖
  obtain ⟨_, gj⟩ := hg j hj
  --> left✝ : 0 ≤ g j;  gj : ∀ (v : Vec n), ‖(F.M j) v‖ ≤ g j * ‖m.lam v‖
  grw [← hk i hi j hj S, mul_sum, sum_mul]
  --> ⊢ … ≤ ∑ i_1 ∈ S, m.ν * (g i * g j) * (hardy m.V.ρ (a - min (F.lag i) (F.lag j) - i_1) * |(fun x => w.err p fun x_1 => k x_1 i j x) i_1|) * (t + s)
  refine sum_le_sum fun x _ => ?_
  --> x : ℤ;  x✝ : x ∈ S
  --> ⊢ … ≤ m.ν * (g i * g j) * (hardy m.V.ρ (a - min (F.lag i) (F.lag j) - x) * |… x|) * (t + s)
  have h1 := two_mul_le_add_sq ‖m.Λ L (x + F.lag i)‖ ‖m.Λ R (x + F.lag j)‖
  --> h1 : 2 * ‖↑(m.Λ L) (x + F.lag i)‖ * ‖↑(m.Λ R) (x + F.lag j)‖ ≤ ‖↑(m.Λ L) (x + F.lag i)‖ ^ 2 + ‖↑(m.Λ R) (x + F.lag j)‖ ^ 2
  have e y (h : min (F.lag i) (F.lag j) ≤ y) : a - (x + y) ≤ a - min (F.lag i) (F.lag j) - x := by omega
  grw [hL _, hR _, e _ (min_le_left ..), e _ (min_le_right ..), val_Λ, val_Λ] at h1
  --> h1 : 2 * ‖m.lam (↑L (x + F.lag i))‖ * ‖m.lam (↑R (x + F.lag j))‖ ≤ hardy m.V.ρ (a - min (F.lag i) (F.lag j) - x) * t + hardy m.V.ρ (a - min (F.lag i) (F.lag j) - x) * s
  grw [le_abs_self (w.err .. * _), abs_mul, abs_real_inner_le_norm, norm_j, gi, gj]
  --> ⊢ 2 * (m.ν * (|w.err p fun x_1 => k x_1 i j x| * (g i * ‖m.lam (↑L (x + F.lag i))‖ * (g j * ‖m.lam (↑R (x + F.lag j))‖)))) ≤ …
  linear_combination m.ν * g i * g j * |w.err p (k · i j x)| * h1

def Close (θ θ' : ℝ) : Prop := ∀ i ∈ m.a.s, ∀ j ∈ m.a.s, (Fine m.V.ρ θ (a - min (-m.a.lag i) (-m.a.lag j)) fun x => w.err p (· 0 |>.k x)) ∧
  Fine m.V.ρ θ' (a - min (m.a.lag i) (m.a.lag j)) fun x => w.err p (m.two · (x + m.a.lag i) (x + m.a.lag j))

lemma le_gain (hη : 0 < η) (hB : m.Bounds θ θ' Θ T l) (hw : w.Close p θ θ') :
    (μ - (m.loss η Θ T l + Θ)) * (w.size R + w.size L) ≤ m.gain R L (m.N (m.K (exp m.u * p)) R) + m.gain L (-R) (m.E p L) := by
  have cv {f g : ℤ → ℝ} {a b} (h : HasSum f a) (e' : ∀ x, g x = f x) (e : b = a) : HasSum g b := e ▸ h.congr_fun e'
  have J {X s} (h : m.Small a X s) : m.Small a (m.J X) s := by simpa [Small, m.lam_j] using h
  have h3 := w.net_le p hη hB (w.small L) (fun κ => m.N (κ 0) R) (fun κ h => by simp [h _]) fun L t hL =>
    w.err_le p m.a.T hB.a.2 (J hL) (J (w.small R)) m.β (hw · · · · |>.1) fun κ h => by
      --> t : ℝ;  hL : m.Small a L t;  κ : ℕ → Gate m.V;  h : m.Limits κ
      --> ⊢ HasSum (fun x => m.ν * (∑ j ∈ m.a.T.s, ∑ i ∈ m.a.T.s, (κ 0).k x * ⟪(m.a.T.M i) (↑(m.J L) (x + m.a.T.lag i)), m.j ((m.a.T.M j) (↑(m.J R) (x + m.a.T.lag j)))⟫ - m.β ^ 2 * (m.J L).c * (m.J R).c * (m.V.ρ ^ x) ^ 2)) ((m.gam L) ((m.N (κ 0)) R))
      refine cv ((hasSum_pair (m.B L) (m.J (mult (κ 0) (m.B R)))).mul_left m.ν) (fun x => ?_) ?_
      --> x : ℤ
      --> ⊢ … = m.ν * (⟪↑(m.B L) x, ↑(m.J ((mult (κ 0)) (m.B R))) x⟫ - (m.B L).c * (m.J ((mult (κ 0)) (m.B R))).c * (m.V.ρ ^ x) ^ 2)
      · simp [B, val_filt _ _ m.eig.2.1, h _, inner_sum, sum_inner, inner_smul_right, m.adj _ _, m.jj, ← mul_sum]; ring_nf; /-> ⊢ (True ∨ m.V.ρ ^ x = 0) ∨ m.ν = 0 -/ simp
      --> ⊢ (m.gam L) ((m.N (κ 0)) R) = m.ν * (pair (m.B L)) (m.J ((mult (κ 0)) (m.B R)))
      · simp [N, ← gam_B]; /-> ⊢ (m.gam (m.B L)) ((mult (κ 0)) (m.B R)) = (pair (m.B L)) (m.J ((mult (κ 0)) (m.B R))) ∨ m.ν = 0 -/ simp [gam]
  --> h3 : ∑ i ∈ w.I, w.w i * m.net η μ (w.κ i) R L ((m.N (w.κ i 0)) R) ≤ m.gain R L ((m.N (m.real p 0)) R) + m.loss η Θ T l * w.size R + Θ * w.size L - μ * w.size R
  have h4 := w.net_le p hη hB (L := -R) (t := w.size R) (by rw [← neg_one_smul ℝ]; /-> ⊢ m.Small a (-1 • R) (w.size R) -/ simpa [Small, -neg_smul, norm_smul] using w.small R)
    (m.O4 · L) (fun κ h => by simp [O4, h _]) fun R t hR =>
    w.err_le p m.a hB.a.1 hR (w.small L) m.α (hw · · · · |>.2) fun κ h => by
      --> h3 : ∑ i ∈ w.I, w.w i * m.net η μ (w.κ i) R✝ L ((m.N (w.κ i 0)) R✝) ≤ m.gain R✝ L ((m.N (m.real p 0)) R✝) + m.loss η Θ T l * w.size R✝ + Θ * w.size L - μ * w.size R✝
      --> t : ℝ;  hR : m.Small a R t;  κ : ℕ → Gate m.V;  h : m.Limits κ
      --> ⊢ HasSum (fun x => m.ν * (∑ j ∈ m.a.s, ∑ i ∈ m.a.s, m.two κ (x + m.a.lag i) (x + m.a.lag j) * ⟪(m.a.M i) (↑R (x + m.a.lag i)), m.j ((m.a.M j) (↑L (x + m.a.lag j)))⟫ - m.α ^ 2 * R.c * L.c * (m.V.ρ ^ x) ^ 2)) ((m.gam R) ((m.O4 κ) L))
      have e g := hasSum_pair (m.A (mult (κ g) R)) (m.J (m.A (mult (κ g) L)))
      --> e : ∀ (g : ℕ), HasSum (fun x => ⟪↑(m.A ((mult (κ g)) R)) x, ↑(m.J (m.A ((mult (κ g)) L))) x⟫ - (m.A ((mult (κ g)) R)).c * (m.J (m.A ((mult (κ g)) L))).c * (m.V.ρ ^ x) ^ 2) ((pair (m.A ((mult (κ g)) R))) (m.J (m.A ((mult (κ g)) L))))
      refine cv (((((e 1).add (e 2)).sub (e 3)).sub (e 4)).mul_left m.ν) (fun x => ?_) ?_
      --> x : ℤ  ⊢ (long)
      · have e g : ⟪m.A (mult (κ g) R) x, m.J (m.A (mult (κ g) L)) x⟫ = ∑ j ∈ m.a.s, ∑ i ∈ m.a.s,
            (κ g).k (x + m.a.lag i) * (κ g).k (x + m.a.lag j) * ⟪m.a.M i (R (x + m.a.lag i)), m.j (m.a.M j (L (x + m.a.lag j)))⟫ := by
          simp only [A, val_J, val_filt _ _ m.eig.1, val_mult, map_sum, map_smul, inner_sum]
          --> ⊢ ∑ i ∈ m.a.s, ⟪∑ x_1 ∈ m.a.s, (κ g).k (x + m.a.lag x_1) • (m.a.M x_1) (↑R (x + m.a.lag x_1)), (κ g).k (x + m.a.lag i) • m.j ((m.a.M i) (↑L (x + m.a.lag i)))⟫ = …
          simp only [sum_inner, real_inner_smul_left]
          --> ⊢ ∑ x_1 ∈ m.a.s, ∑ x_2 ∈ m.a.s, (κ g).k (x + m.a.lag x_2) * ⟪(m.a.M x_2) (↑R (x + m.a.lag x_2)), (κ g).k (x + m.a.lag x_1) • m.j ((m.a.M x_1) (↑L (x + m.a.lag x_1)))⟫ = …
          simp only [inner_smul_right, mul_assoc]
        simp only [e, two, add_mul, sub_mul, sum_add_distrib, sum_sub_distrib, c_J, c_A, c_mult, h _]
        simp [-mul_eq_mul_left_iff]; ring
      --> ⊢ (m.gam R) ((m.O4 κ) L) = m.ν * ((pair (m.A ((mult (κ 1)) R))) (m.J (m.A ((mult (κ 1)) L))) + (pair (m.A ((mult (κ 2)) R))) (m.J (m.A ((mult (κ 2)) L))) - (pair (m.A ((mult (κ 3)) R))) (m.J (m.A ((mult (κ 3)) L))) - (pair (m.A ((mult (κ 4)) R))) (m.J (m.A ((mult (κ 4)) L))))
      · simp [O4, O, ← gam_A, ← gam_mult]; simp [gam]; /-> ⊢ m.ν * … + m.ν * … - m.ν * … - m.ν * … = m.ν * ((pair (m.A ((mult (κ 1)) R))) (m.J (m.A ((mult (κ 1)) L))) + (pair (m.A ((mult (κ 2)) R))) (m.J (m.A ((mult (κ 2)) L))) - (pair (m.A ((mult (κ 3)) R))) (m.J (m.A ((mult (κ 3)) L))) - (pair (m.A ((mult (κ 4)) R))) (m.J (m.A ((mult (κ 4)) L)))) -/ ring
  --> h4 : ∑ i ∈ w.I, w.w i * m.net η μ (w.κ i) L (-R) ((m.O4 (w.κ i)) L) ≤ m.gain L (-R) ((m.O4 (m.real p)) L) + m.loss η Θ T l * w.size L + Θ * w.size R - μ * w.size L
  have h5 := sum_nonneg (s := w.I) fun i _ => mul_nonneg (w.pos i) (w.ok i R L)
  --> h5 : 0 ≤ ∑ i ∈ w.I, w.w i * m.form η μ (w.κ i) R L
  simp only [form, mul_add, sum_add_distrib] at h5
  --> h5 : 0 ≤ ∑ x ∈ w.I, w.w x * m.net η μ (w.κ x) R L ((m.N (w.κ x 0)) R) + ∑ x ∈ w.I, w.w x * m.net η μ (w.κ x) L (-R) ((m.O4 (w.κ x)) L)
  rw [O4_real] at h4
  --> h4 : … ≤ m.gain L (-R) ((m.E p) L) + m.loss η Θ T l * w.size L + Θ * w.size R - μ * w.size L
  rw [real] at h3
  --> h3 : … ≤ m.gain R L ((m.N (m.K (rexp m.u * p))) R) + m.loss η Θ T l * w.size R + Θ * w.size L - μ * w.size R
  linarith

end Blend

theorem exists_local (C : ℝ) (hη : 0 < η) (B : m.Bounds θ θ' Θ T l) (hμ : m.loss η Θ T l + Θ < μ)
    (h : ∀ p > 0, ∃ a, ∃ w : m.Blend η μ a, log p ≤ C - m.d * a ∧ w.Close p θ θ') : ∃ ε > 0, m.Local ε := by
  have := m.V.gap
  --> this : 0 < 1 - m.V.ρ ^ 2
  have := sub_pos.2 hμ
  --> this : 0 < μ - (m.loss η Θ T l + Θ)
  obtain ⟨-, -, -, -, -, _, -⟩ := m.pos
  --> left✝ : 0 < m.q
  refine ⟨(μ - (m.loss η Θ T l + Θ)) * (1 - m.V.ρ ^ 2) / exp (C * m.q), by positivity, fun p hp R L => ?_⟩
  --> p : ℝ;  hp : p > 0;  R L : Ext m.V
  --> ⊢ (μ - (m.loss η Θ T l + Θ)) * (1 - m.V.ρ ^ 2) / rexp (C * m.q) * p ^ m.q * R.c ^ 2 ≤ m.gain R L ((m.N (m.K (rexp m.u * p))) R) + m.gain L (-R) ((m.E p) L)
  obtain ⟨a, w, h1, h2⟩ := h p hp
  --> a : ℤ;  w : m.Blend η μ a;  h1 : log p ≤ C - m.d * ↑a;  h2 : w.Close p θ θ'
  grw [← w.le_gain p hη B h2, ← (w.small L).nonneg, ← (le_div_iff₀ m.V.gap).1 (w.small R).c_le, rpow_def_of_pos hp, h1,
    mul_pow, sq_zpow, sub_mul C, exp_sub, exp_neg, mul_rotate m.q]
  --> ⊢ … * (rexp (C * m.q) / rexp (m.d * ↑a * m.q)) * R.c ^ 2 ≤ (μ - (m.loss η Θ T l + Θ)) * (R.c ^ 2 * (rexp (m.d * ↑a * m.q))⁻¹ * (1 - m.V.ρ ^ 2) + 0)
  exact le_of_eq (by field)

end Model
end
end Eng

end

section -- Eng.Profile



/-! Every true profile is close to a mixture of shifts of the certified ones. -/

namespace Eng
open Finset Real Numerics

noncomputable section

variable {n z : ℕ} {t : ℝ}

lemma Fine.congr {ρ θ a e f} (h : Fine ρ θ a e) (he : ∀ x, f x = e x) : Fine ρ θ a f := funext he ▸ h

lemma fine_of (V : Vacuum n) (a W : ℕ) {e : ℤ → ℝ} {r A θ : ℝ} (r0 : 0 ≤ r) (r1 : r < V.ρ ^ 2)
    (he : ∀ k : ℕ, |e (-k)| ≤ A * r ^ k ∧ |e (k + W : ℕ)| ≤ A * r ^ k)
    (h : ∑ y ∈ range W, hardy V.ρ (a - y) * |e y| + 2 * ((V.ρ⁻¹ ^ a) ^ 2 / (1 - V.ρ ^ 2) / (1 - r / V.ρ ^ 2) * A) ≤ θ) :
    Fine V.ρ θ a e := fun S => by
  --> ⊢ ∑ x ∈ S, hardy V.ρ (↑a - x) * |e x| ≤ θ
  have := V.pos
  --> this : 0 < V.ρ
  have := V.gap
  --> this : 0 < 1 - V.ρ ^ 2
  let f x := hardy V.ρ (a - x) * |e x|
  have f0 x : 0 ≤ f x := mul_nonneg (hardy_nonneg ..) (abs_nonneg _)
  have key (x : ℕ → ℤ) (hx : ∀ k : ℕ, a - x k ≤ (a + k : ℕ)) (h : ∀ k, |e (x k)| ≤ A * r ^ k) :
      ∃ s ≤ (V.ρ⁻¹ ^ a) ^ 2 / (1 - V.ρ ^ 2) * A * (1 - r / V.ρ ^ 2)⁻¹, HasSum (f <| x ·) s := by
    have g := (hasSum_geometric_of_lt_one (by positivity) ((div_lt_one (by positivity)).2 r1)).mul_left ((V.ρ⁻¹ ^ a) ^ 2 / (1 - V.ρ ^ 2) * A)
    --> g : HasSum (fun i => (V.ρ⁻¹ ^ a) ^ 2 / (1 - V.ρ ^ 2) * A * (r / V.ρ ^ 2) ^ i) ((V.ρ⁻¹ ^ a) ^ 2 / (1 - V.ρ ^ 2) * A * (1 - r / V.ρ ^ 2)⁻¹)
    refine (fun h => have s := (g.summable.of_nonneg_of_le (f0 <| x ·) h).hasSum; ⟨_, hasSum_le h s g, s⟩) fun k => ?_
    --> k : ℕ  ⊢ f (x k) ≤ (V.ρ⁻¹ ^ a) ^ 2 / (1 - V.ρ ^ 2) * A * (r / V.ρ ^ 2) ^ k
    unfold f
    --> ⊢ hardy V.ρ (↑a - x k) * |e (x k)| ≤ (V.ρ⁻¹ ^ a) ^ 2 / (1 - V.ρ ^ 2) * A * (r / V.ρ ^ 2) ^ k
    grw [hx, hardy_le, h]
    --> ⊢ (V.ρ⁻¹ ^ (a + k)) ^ 2 / (1 - V.ρ ^ 2) * (A * r ^ k) ≤ (V.ρ⁻¹ ^ a) ^ 2 / (1 - V.ρ ^ 2) * A * (r / V.ρ ^ 2) ^ k
    exact le_of_eq (by ring)
  obtain ⟨s, h1, s1⟩ := key _ (by omega) (he · |>.1)
  --> s : ℝ;  h1 : s ≤ (V.ρ⁻¹ ^ a) ^ 2 / (1 - V.ρ ^ 2) * A * (1 - r / V.ρ ^ 2)⁻¹
  --> s1 : HasSum (fun x => f (-↑x)) s
  obtain ⟨s', h2, s2⟩ := key _ (by omega) (he · |>.2)
  --> s' : ℝ;  h2 : s' ≤ (V.ρ⁻¹ ^ a) ^ 2 / (1 - V.ρ ^ 2) * A * (1 - r / V.ρ ^ 2)⁻¹
  --> s2 : HasSum (fun x => f ↑(x + W)) s'
  have := sum_le_hasSum S (fun x _ => f0 x) (((hasSum_nat_add_iff (f := fun k : ℕ => f k) W).1 s2).of_nat_of_neg s1)
  --> this : ∑ i ∈ S, f i ≤ s' + ∑ i ∈ range W, f ↑i + s - f 0
  linear_combination this + h + h1 + h2 + f0 0

lemma exp_tail {x y : ℝ} (hn : n ≠ 0) (hx : 0 < x) (hy : 1 ≤ y) : exp (-(x * y)) ≤ n.factorial / x ^ n / y := by
  grw [exp_neg, ← pow_div_factorial_le_exp _ (by positivity) n, mul_pow, ← le_self_pow₀ hy hn, inv_div, div_div]

lemma height_eq (c w y : ℕ) : height z c w y = scale z c w * exp (Mesh z * y) := by simp [height]

lemma height_pos (z c w y : ℕ) : 0 < height z c w y := by rw [height_eq, scale]; /-> ⊢ 0 < (if c = 0 then rexp (Off z) else ↑(2 * w + 1) * (1 + rexp (Mesh z * ↑(c - 1)))) * rexp (Low z) * rexp (Mesh z * ↑y) -/ positivity

def bern (t : ℝ) (b : ℕ) : ℝ := t ^ b * (1 - t) ^ (Deg - b) * Deg.choose b

open Polynomial in
lemma sum_vertex {k : ℕ} (hk : k ∈ range (Deg + 1)) : ∑ b ∈ range (Deg + 1), bern t b * vertex b k = t ^ k := by
  have h : ∑ b ∈ range (Deg + 1), C (bern t b) * (X + 1) ^ b = ((X + 1) ^ Deg).comp (C t * X) :=
    .trans (sum_congr rfl fun b _ => by simp [bern, mul_pow]; ring) ((add_pow (C t * (X + 1)) (C (1 - t)) Deg).symm.trans (by simp; /-> ⊢ (C t * (X + 1) + (1 - C t)) ^ Deg = (C t * X + 1) ^ Deg -/ ring))
  have := congrArg (coeff · k) h
  --> this : (∑ b ∈ range (Deg + 1), C (bern t b) * (X + 1) ^ b).coeff k = (((X + 1) ^ Deg).comp (C t * X)).coeff k
  simp only [finsetSum_coeff, coeff_C_mul, comp_C_mul_X_coeff, coeff_X_add_one_pow] at this
  --> this : ∑ x ∈ range (Deg + 1), bern t x * ↑(x.choose k) = ↑(Deg.choose k) * t ^ k
  simp [vertex, mul_div, ← sum_div, this, (Nat.choose_pos (mem_range_succ_iff.1 hk)).ne']

lemma sum_bern : ∑ b ∈ range (Deg + 1), bern t b = 1 := by simp [bern, ← add_pow]

def truth (z c : ℕ) (t y : ℝ) : ℝ := (∑ w ∈ range 2, exp (-(scale z c w * exp (Mesh z * y) * (1 - tau z * t)))) / 2

def portion (z : ℕ) (t : ℝ) (i : ℕ) : ℝ := ∑ b ∈ range (Deg + 1), bern t b * share z b i

def residue (z c : ℕ) (t : ℝ) (y : ℤ) : ℝ :=
  truth z c t y - ∑ i ∈ range NI, portion z t i * overlap z (i % Offsets z) c (From z + (y + (i / Offsets z : ℕ))).toNat

lemma residue_le (t0 : 0 ≤ t) (t1 : 0 ≤ 1 - t) (c y : ℕ) :
    |residue z c t y| ≤ ∑ b ∈ range (Deg + 1), bern t b * |misfit z c b y| +
      |truth z c t y - ∑ k ∈ range (Deg + 1), t ^ k * series z c y k| := by
  have : residue z c t y = ∑ b ∈ range (Deg + 1), bern t b * misfit z c b y +
      (truth z c t y - ∑ k ∈ range (Deg + 1), t ^ k * series z c y k) := by
    simp only [misfit, mul_sub, sum_sub_distrib, mul_sum, ← mul_assoc]
    --> ⊢ residue z c t ↑y = ∑ x ∈ range (Deg + 1), ∑ x_1 ∈ range (Deg + 1), bern t x * vertex x x_1 * series z c y x_1 - ∑ x ∈ range (Deg + 1), ∑ x_1 ∈ range NI, bern t x * share z x x_1 * Numerics.control z (x_1 % Offsets z) c (y + x_1 / Offsets z) + …
    rw [sum_comm, sum_comm (t := range NI)]
    --> ⊢ residue z c t ↑y = ∑ y_1 ∈ range (Deg + 1), ∑ x ∈ range (Deg + 1), bern t x * vertex x y_1 * series z c y y_1 - ∑ y_1 ∈ range NI, ∑ x ∈ range (Deg + 1), bern t x * share z x y_1 * Numerics.control z (y_1 % Offsets z) c (y + y_1 / Offsets z) + …
    simp +contextual only [← sum_mul, sum_vertex, residue, portion, Numerics.control, trim_eq, ← Nat.cast_add, Int.toNat_natCast, Int.cast_natCast]
    --> ⊢ truth z c t ↑y - ∑ i ∈ range NI, (∑ b ∈ range (Deg + 1), bern t b * share z b i) * overlap z (i % Offsets z) c (From z + (y + i / Offsets z)) = ∑ x ∈ range (Deg + 1), t ^ x * series z c y x - ∑ x ∈ range NI, (∑ i ∈ range (Deg + 1), bern t i * share z i x) * overlap z (x % Offsets z) c (From z + (y + x / Offsets z)) + …
    ring
  grw [this, abs_add_le, abs_sum_le_sum_abs]
  --> ⊢ ∑ i ∈ range (Deg + 1), |bern t i * misfit z c i y| + … ≤ ∑ b ∈ range (Deg + 1), bern t b * |misfit z c b y| + |truth z c t ↑y - ∑ k ∈ range (Deg + 1), t ^ k * series z c y k|
  simp [bern, abs_of_nonneg, t0, t1]

variable (H : Facts) (hz : z < NZ)
include H hz

lemma tau_pos : 0 < tau z := by simp [tau, fact11 H z hz]

lemma series_err (t0 : 0 ≤ t) (t1 : t ≤ 1) (c y : ℕ) :
    |truth z c t y - ∑ k ∈ range (Deg + 1), t ^ k * series z c y k| ≤ excess z c y := by
  have := tau_pos H hz
  --> this : 0 < tau z
  have h t : HasSum (fun k => t ^ k * series z c y k) (truth z c t y) := by
    simp only [truth, mul_one_sub, neg_sub', exp_sub, div_eq_mul_inv (exp _), ← exp_neg, neg_neg]
    --> ⊢ HasSum (fun k => t ^ k * series z c y k) ((∑ x ∈ range 2, rexp (-(scale z c x * rexp (Mesh z * ↑y))) * rexp (scale z c x * rexp (Mesh z * ↑y) * (tau z * t))) / 2)
    have h (x : ℝ) : HasSum (fun k => x ^ k / k.factorial) (exp x) := by
      rw [exp_eq_exp_ℝ]; /-> ⊢ HasSum (fun k => x ^ k / ↑k.factorial) (NormedSpace.exp x) -/ exact NormedSpace.expSeries_div_hasSum_exp x
    refine (HasSum.div_const (hasSum_sum fun w _ => (h _).mul_left _) 2).congr_fun fun k => ?_
    --> k : ℕ
    --> ⊢ t ^ k * series z c y k = (∑ i ∈ range 2, rexp (-(scale z c i * rexp (Mesh z * ↑y))) * ((scale z c i * rexp (Mesh z * ↑y) * (tau z * t)) ^ k / ↑k.factorial)) / 2
    simp only [series, Numerics.taylor, trim_eq, level, sub_eq_add_neg, exp_add, exp_nat_mul, exp_log (height_pos ..)]
    --> ⊢ t ^ k * ((∑ x ∈ range 2, height z c x y ^ k * rexp (-height z c x y)) * (tau z ^ k / ↑k.factorial / 2)) = …
    simp only [height_eq, sum_range_succ, sum_range_zero]; ring
  have h0 k : 0 ≤ series z c y k := by simp only [series, Numerics.taylor, trim_eq]; /-> ⊢ 0 ≤ (∑ w ∈ range 2, rexp (↑k * level z c w y - height z c w y)) * (tau z ^ k / ↑k.factorial / 2) -/ positivity
  have h1 := sum_le_hasSum (range (Deg + 1)) (fun k _ => by have := h0 k; grw [t1, sub_self]) ((h 1).sub (h t))
  --> h1 : ∑ i ∈ range (Deg + 1), (1 ^ i * series z c y i - t ^ i * series z c y i) ≤ truth z c 1 ↑y - truth z c t ↑y
  rw [abs_of_nonneg (sub_nonneg.2 (sum_le_hasSum _ (fun k _ => mul_nonneg (by positivity) (h0 k)) (h t)))]
  --> ⊢ truth z c t ↑y - ∑ i ∈ range (Deg + 1), t ^ i * series z c y i ≤ excess z c y
  simp only [excess, truth, height_eq, sum_sub_distrib, one_pow, one_mul, mul_one] at h1 ⊢
  --> h1 : ∑ x ∈ range (Deg + 1), series z c y x - ∑ x ∈ range (Deg + 1), t ^ x * series z c y x ≤ (∑ x ∈ range 2, rexp (-(scale z c x * rexp (Mesh z * ↑y) * (1 - tau z)))) / 2 - (∑ w ∈ range 2, rexp (-(scale z c w * rexp (Mesh z * ↑y) * (1 - tau z * t)))) / 2
  --> ⊢ (∑ w ∈ range 2, rexp (-(scale z c w * rexp (Mesh z * ↑y) * (1 - tau z * t)))) / 2 - … ≤ (∑ x ∈ range 2, rexp (-(scale z c x * rexp (Mesh z * ↑y) * (1 - tau z)))) / 2 - ∑ k ∈ range (Deg + 1), series z c y k
  linarith

lemma sum_portion : ∑ i ∈ range NI, portion z t i = 1 := by
  refine sum_comm.trans ((sum_congr rfl fun b hb => ?_).trans (sum_bern (t := t)))
  --> b : ℕ;  hb : b ∈ range (Deg + 1)  ⊢ ∑ x ∈ range NI, bern t b * share z b x = bern t b
  simp [← mul_sum, share, ← sum_div, (fact12 H b (mem_range.1 hb) z hz _ (fact13 H z hz 0 (by omega) 0 two_pos).2.2).2.ne']

lemma kernel_left {j c x : ℕ} (hc : c < NC) (hx : x ≤ From z + NI) : overlap z j c x = 1 := by
  have h g x (hg : g < 5) (hx : x ≤ From z + NI + NC) : profile z j g x = gate z 0 g x := by
    rw [profile, if_neg (by have := fact13 H z hz g hg 1; omega), if_pos (by have := fact13 H z hz g hg 0; /-> this : 0 < 2 → From z + NI + NC < KillZone z g 0 ∧ KillZone z g 0 ≤ From z + NY ∧ Long z 0 < NC  ⊢ x < KillZone z g 0 -/ omega)]
  simp (disch := omega) [overlap, both, h, gate]

lemma kernel_right {j c x : ℕ} (hx : From z + NY ≤ x) : overlap z j c x = 0 := by
  have h g x (hg : g < 5) (hx : From z + NY ≤ x) : profile z j g x = gate z 1 g x := by
    rw [profile, if_pos (by have := fact13 H z hz g hg 1; /-> this : 1 < 2 → From z + NI + NC < KillZone z g 1 ∧ KillZone z g 1 ≤ From z + NY ∧ Long z 0 < NC  ⊢ KillZone z g 1 ≤ x -/ omega)]
  simp (disch := omega) [overlap, both, h, gate]

variable {m : Model n} (hρ : m.V.ρ = Rho z) (hd : m.d = Mesh z)
include hρ hd

lemma fine_residue (t0 : 0 ≤ t) (t1 : t ≤ 1) {c : ℕ} (hc : c < NC) : Fine m.V.ρ (leak z c) (anchor z c) (residue z c t) := by
  obtain ⟨-, -, -, -, _, -, _⟩ := m.pos
  --> left✝ : 0 < m.d;  right✝ : m.q < 1
  have t2 := sub_nonneg.2 t1
  --> t2 : 0 ≤ 1 - t
  have := tau_pos H hz
  --> this : 0 < tau z
  refine fine_of _ _ NY (exp_nonneg (-Mesh z)) (A := (∑ w ∈ range 2, (scale z c w + Nat.factorial 40 / (height z c w NY * exp (-Mesh z)) ^ 40)) / 2)
    (by rw [m.rho, ← exp_nat_mul, exp_lt_exp, ← hd]; push_cast; nlinarith) (fun k => ?_) ?_
  --> k : ℕ
  --> ⊢ |residue z c t (-↑k)| ≤ (∑ w ∈ range 2, (scale z c w + ↑(Nat.factorial 40) / (height z c w NY * rexp (-Mesh z)) ^ 40)) / 2 * rexp (-Mesh z) ^ k ∧ |residue z c t ↑(k + NY)| ≤ (∑ w ∈ range 2, (scale z c w + ↑(Nat.factorial 40) / (height z c w NY * rexp (-Mesh z)) ^ 40)) / 2 * rexp (-Mesh z) ^ k
  · have s w : 0 < scale z c w := by unfold scale; /-> ⊢ 0 < (if c = 0 then rexp (Off z) else ↑(2 * w + 1) * (1 + rexp (Mesh z * ↑(c - 1)))) * rexp (Low z) -/ positivity
    have t3 : exp (-Mesh z) ≤ 1 - tau z * t := by grw [t1]; /-> ⊢ rexp (-Mesh z) ≤ 1 - tau z * 1 -/ simp [tau]
    have := (exp_pos _).trans_le t3
    --> this : 0 < 1 - tau z * t
    constructor
    --> ⊢ |residue z c t (-↑k)| ≤ (∑ w ∈ range 2, (scale z c w + ↑(Nat.factorial 40) / (height z c w NY * rexp (-Mesh z)) ^ 40)) / 2 * rexp (-Mesh z) ^ k
    · rw [residue, sum_congr rfl fun i hi => by rw [kernel_left H hz hc (by have := i.div_le_self (Offsets z); grind), mul_one],
        sum_portion H hz, truth, div_sub_one two_ne_zero, sum_div, sum_mul]
      --> ⊢ |(∑ w ∈ range 2, rexp (-(scale z c w * rexp (Mesh z * ↑(-↑k)) * (1 - tau z * t))) - 2) / 2| ≤ ∑ i ∈ range 2, (scale z c i + ↑(Nat.factorial 40) / (height z c i NY * rexp (-Mesh z)) ^ 40) / 2 * rexp (-Mesh z) ^ k
      grw [show ∀ f : ℕ → ℝ, ∑ w ∈ range 2, f w - 2 = ∑ w ∈ range 2, (f w - 1) by simp, sum_div, abs_sum_le_sum_abs]
      --> ⊢ ∑ i ∈ range 2, |(rexp (-(scale z c i * rexp (Mesh z * ↑(-↑k)) * (1 - tau z * t))) - 1) / 2| ≤ …
      refine sum_le_sum fun w _ => ?_
      --> w : ℕ;  x✝ : w ∈ range 2
      --> ⊢ |(rexp (-(scale z c w * rexp (Mesh z * ↑(-↑k)) * (1 - tau z * t))) - 1) / 2| ≤ (scale z c w + ↑(Nat.factorial 40) / (height z c w NY * rexp (-Mesh z)) ^ 40) / 2 * rexp (-Mesh z) ^ k
      have := s w
      --> this : 0 < scale z c w
      grw [abs_div, abs_of_nonpos (by simp; positivity), ← add_one_le_exp (-(_ * _)), ← t0,
        ← le_add_of_nonneg_right (a := scale z c w) (by positivity), ← exp_nat_mul]
      --> ⊢ -(-(… * (1 - tau z * 0)) + 1 - 1) / |2| ≤ scale z c w / 2 * rexp (↑k * -Mesh z)
      simp; ring_nf; /-> ⊢ scale z c w * rexp (-(Mesh z * ↑k)) * (1 / 2) ≤ scale z c w * rexp (-(Mesh z * ↑k)) * (1 / 2) -/ rfl
    --> ⊢ |residue z c t ↑(k + NY)| ≤ (∑ w ∈ range 2, (scale z c w + ↑(Nat.factorial 40) / (height z c w NY * rexp (-Mesh z)) ^ 40)) / 2 * rexp (-Mesh z) ^ k
    · rw [residue, sum_eq_zero fun i hi => by rw [kernel_right H hz (by generalize i / _ = v; omega), mul_zero], sub_zero, truth]
      --> ⊢ |(∑ w ∈ range 2, rexp (-(scale z c w * rexp (Mesh z * ↑↑(k + NY)) * (1 - tau z * t)))) / 2| ≤ …
      grw [sum_div, sum_div, sum_mul, abs_sum_le_sum_abs]
      --> ⊢ ∑ i ∈ range 2, |rexp (-(scale z c i * rexp (Mesh z * ↑↑(k + NY)) * (1 - tau z * t))) / 2| ≤ ∑ i ∈ range 2, (scale z c i + ↑(Nat.factorial 40) / (height z c i NY * rexp (-Mesh z)) ^ 40) / 2 * rexp (-Mesh z) ^ k
      refine sum_le_sum fun w _ => ?_
      --> w : ℕ;  x✝ : w ∈ range 2
      --> ⊢ |rexp (-(scale z c w * rexp (Mesh z * ↑↑(k + NY)) * (1 - tau z * t))) / 2| ≤ (scale z c w + ↑(Nat.factorial 40) / (height z c w NY * rexp (-Mesh z)) ^ 40) / 2 * rexp (-Mesh z) ^ k
      have := s w
      --> this : 0 < scale z c w
      grw [abs_of_pos (by positivity), ← t3, ← le_add_of_nonneg_left this.le]
      --> ⊢ rexp (-(… * rexp (-Mesh z))) / 2 ≤ … / 2 * rexp (-Mesh z) ^ k
      linear_combination (norm := skip) exp_tail (n := 40) (by omega) (mul_pos (height_pos z c w NY) (exp_pos (-Mesh z)))
        (one_le_exp (x := Mesh z * k) (by rw [← hd]; positivity)) / 2
      --> ⊢ … + … / rexp (Mesh z * ↑k) / 2 - (↑(Nat.factorial 40) / (height z c w NY * rexp (-Mesh z)) ^ 40 / 2 * rexp (-Mesh z) ^ k + rexp (-(height z c w NY * rexp (-Mesh z) * rexp (Mesh z * ↑k))) / 2) ≤ 0
      generalize Nat.factorial 40 / (height z c w NY * exp (-Mesh z)) ^ 40 = a
      --> a : ℝ  ⊢ … + a / rexp (Mesh z * ↑k) / 2 - (a / 2 * rexp (-Mesh z) ^ k + …) ≤ 0
      simp [height_eq, mul_add, exp_add, ← exp_nat_mul, div_eq_mul_inv a, ← exp_neg]; ring_nf; /-> ⊢ rexp (-(scale z c w * rexp (Mesh z * ↑k) * rexp (Mesh z * ↑NY) * rexp (-Mesh z))) * (1 / 2) + a * rexp (-(Mesh z * ↑k)) * (1 / 2) ≤ rexp (-(scale z c w * rexp (Mesh z * ↑k) * rexp (Mesh z * ↑NY) * rexp (-Mesh z))) * (1 / 2) + a * rexp (-(Mesh z * ↑k)) * (1 / 2) -/ rfl
  --> ⊢ ∑ y ∈ range NY, hardy m.V.ρ (↑(anchor z c) - ↑y) * |residue z c t ↑y| + 2 * ((m.V.ρ⁻¹ ^ anchor z c) ^ 2 / (1 - m.V.ρ ^ 2) / (1 - rexp (-Mesh z) / m.V.ρ ^ 2) * ((∑ w ∈ range 2, (scale z c w + ↑(Nat.factorial 40) / (height z c w NY * rexp (-Mesh z)) ^ 40)) / 2)) ≤ leak z c
  have h := sum_le_sum fun b hb => mul_le_mul_of_nonneg_left (fact12 H b (mem_range.1 hb) z hz c hc).1
    (show 0 ≤ bern t b by unfold bern; /-> ⊢ 0 ≤ t ^ b * (1 - t) ^ (Deg - b) * ↑(Deg.choose b) -/ positivity)
  --> h : ∑ i ∈ range (Deg + 1), bern t i * (∑ y ∈ range NY, weigh z (anchor z c - y) * (|misfit z c i y| + excess z c y) + 2 * outside z c) ≤ ∑ i ∈ range (Deg + 1), bern t i * leak z c
  simp only [mul_add (bern ..), sum_add_distrib, ← sum_mul, sum_bern, one_mul, mul_sum _ _ (bern ..)] at h
  --> h : ∑ x ∈ range (Deg + 1), ∑ i ∈ range NY, bern t x * (weigh z (anchor z c - i) * (|misfit z c x i| + excess z c i)) + 2 * outside z c ≤ leak z c
  rw [sum_comm] at h
  --> h : ∑ y ∈ range NY, ∑ x ∈ range (Deg + 1), bern t x * (weigh z (anchor z c - y) * (|misfit z c x y| + excess z c y)) + 2 * outside z c ≤ leak z c
  refine h.trans' (add_le_add (sum_le_sum fun y _ => ?_) (by simp [outside, hρ]))
  --> y : ℕ;  x✝ : y ∈ range NY
  --> ⊢ … ≤ ∑ x ∈ range (Deg + 1), bern t x * (weigh z (anchor z c - y) * (|misfit z c x y| + excess z c y))
  have := hardy_nonneg m.V.ρ (anchor z c - y)
  --> this : 0 ≤ hardy m.V.ρ (↑(anchor z c) - ↑y)
  grw [residue_le t0 t2, series_err H hz t0 t1, show hardy _ _ = weigh z (anchor z c - y) by
    simp [hardy, weigh, ← hρ, ← geom_sum_eq (inv_ne_one.2 (sub_pos.1 m.V.gap).ne), -inv_pow, pow_right_comm _ _ 2, inv_pow _ 2]]
  --> ⊢ weigh z (anchor z c - y) * (∑ b ∈ range (Deg + 1), bern t b * |misfit z c b y| + excess z c y) ≤ …
  simp [mul_left_comm (bern ..), ← mul_sum, mul_add (bern ..), sum_add_distrib, ← sum_mul, sum_bern]

def Gates (z j : ℕ) (κ : ℕ → Gate m.V) : Prop :=
  m.Limits κ ∧ (∀ g < 5, ∀ x, (κ g).k x = profile z j g x.toNat) ∧ ∀ x, (κ 5).k x = if x < Anchor z then 1 else 0

theorem exists_blend {η μ p : ℝ} (hu : m.u = Off z) (ha : ∀ i ∈ m.a.s, 0 ≤ m.a.lag i ∧ m.a.lag i < Long z 0)
    (h : ∀ j < Offsets z, ∃ κ, Gates z j κ ∧ ∀ R L, 0 ≤ m.form η μ κ R L) (hp : 0 < p) :
    ∃ a, ∃ w : m.Blend η μ a, log p ≤ Low z + m.d * (Anchor z - From z) - m.d * a ∧ w.Close p (leak z 0) (leak z 1) := by
  obtain ⟨-, -, -, -, -, -, -, d0, -, -, hM⟩ := fact11 H z hz
  --> d0 : 0 < Mesh z;  hM : 0 < Offsets z
  obtain ⟨-, -, hL⟩ := fact13 H z hz 0 (by omega) 0 two_pos
  --> hL : Long z 0 < NC
  choose κ hκ h using fun i => h (i % _) (Nat.mod_lt _ hM)
  --> κ : ℕ → ℕ → Gate m.V;  hκ : ∀ (i : ℕ), Gates z (i % Offsets z) (κ i)
  --> h : ∀ (i : ℕ) (R L : Ext m.V), 0 ≤ m.form η μ (κ i) R L
  obtain ⟨r, ⟨r1, r2⟩, -⟩ := existsUnique_zsmul_near_of_pos d0 (Low z - log p)
  --> r : ℤ;  r1 : r • Mesh z ≤ Low z - log p;  r2 : Low z - log p < (r + 1) • Mesh z
  simp at r1 r2
  --> r1 : ↑r * Mesh z ≤ Low z - log p;  r2 : Low z - log p < (↑r + 1) * Mesh z
  obtain ⟨t, ⟨t0, t1⟩, e⟩ : exp (log p + Mesh z * r - Low z) ∈ (1 - tau z * ·) '' .Icc 0 1 :=
    intermediate_value_Icc' zero_le_one (by fun_prop) (by simp [tau]; /-> ⊢ Low z ≤ log p + Mesh z * ↑r + Mesh z ∧ log p + Mesh z * ↑r ≤ Low z -/ constructor <;> linarith)
  let w : m.Blend η μ (Anchor z - From z + r) :=
    { I := range NI, w := portion z t, κ i g := (κ i g).move (From z + (i / Offsets z : ℕ) - r), sum := sum_portion H hz
      pos i := by have := sub_nonneg.2 t1; simp only [portion, bern, share, trim_eq]; /-> i : ℕ;  this : 0 ≤ 1 - t  ⊢ 0 ≤ ∑ b ∈ range (Deg + 1), t ^ b * (1 - t) ^ (Deg - b) * ↑(Deg.choose b) * (|Mix z b i| / ∑ j ∈ range NI, |Mix z b j|) -/ positivity
      lim i := (hκ i).1
      pin i := ⟨Anchor z - (From z + (i / Offsets z : ℕ) - r), by generalize i / _ = v; omega, by simp [(hκ i).2.2, lt_sub_iff_add_lt]⟩
      ok i R L := m.form_move .. ▸ h .. }
  have key (c : ℕ) x : w.err p (m.two · x (x + c)) = residue z (c + 1) t (x + -r) ∨ NC ≤ c + 1 := by
    refine or_iff_not_imp_right.2 fun hc => congrArg₂ _ ?_ (sum_congr rfl fun i _ => congrArg _ ?_)
    --> hc : ¬NC ≤ c + 1  ⊢ (fun x_1 => m.two x_1 x (x + ↑c)) (m.real p) = truth z (c + 1) t ↑(x + -r)
    · have h x y : m.two (m.real p) x y = ((m.K p).k x * (m.K p).k y + (m.K (3 * p)).k x * (m.K (3 * p)).k y) / 2 := by
        simp [Model.two, Model.real, Model.half]; /-> ⊢ (2⁻¹ * (m.K p).k x + 2⁻¹ * (m.K (3 * p)).k x) * (2⁻¹ * (m.K p).k y + 2⁻¹ * (m.K (3 * p)).k y) + (2⁻¹ * (m.K p).k x + -(2⁻¹ * (m.K (3 * p)).k x)) * (2⁻¹ * (m.K p).k y + -(2⁻¹ * (m.K (3 * p)).k y)) = … -/ ring
      simp [h, Model.K_val, hp.le, truth, e, scale, sum_range_succ, hd]
      --> ⊢ rexp (-(p * rexp (Mesh z * ↑x))) * rexp (-(p * rexp (Mesh z * (↑x + ↑c)))) + rexp (-(3 * p * rexp (Mesh z * ↑x))) * rexp (-(3 * p * rexp (Mesh z * (↑x + ↑c)))) = rexp (-((1 + rexp (Mesh z * ↑c)) * rexp (Low z) * rexp (Mesh z * (↑x + -↑r)) * rexp (log p + Mesh z * ↑r - Low z))) + rexp (-((2 + 1) * (1 + rexp (Mesh z * ↑c)) * rexp (Low z) * rexp (Mesh z * (↑x + -↑r)) * rexp (log p + Mesh z * ↑r - Low z)))
      simp only [← exp_add]
      --> ⊢ rexp (-(p * rexp (Mesh z * ↑x)) + -(p * rexp (Mesh z * (↑x + ↑c)))) + rexp (-(3 * p * rexp (Mesh z * ↑x)) + -(3 * p * rexp (Mesh z * (↑x + ↑c)))) = …
      congr 2 <;> simp [mul_add, exp_add, exp_sub, exp_neg, exp_log hp] <;> field
    --> hc : ¬NC ≤ c + 1;  i : ℕ;  x✝ : i ∈ w.I
    --> ⊢ (fun x_1 => m.two x_1 x (x + ↑c)) (w.κ i) = overlap z (i % Offsets z) (c + 1) (↑(From z) + (x + -r + ↑(i / Offsets z))).toNat
    simp [w, Model.two, (hκ i).2.1, -Int.natCast_ediv]
    rw [show From z + (x + -r + (i / Offsets z : ℕ)) = x + (From z + (i / Offsets z : ℕ) - r) by ring, add_right_comm x]
    generalize x + _ = y
    --> y : ℤ
    --> ⊢ profile z (i % Offsets z) 1 y.toNat * profile z (i % Offsets z) 1 (y + ↑c).toNat + profile z (i % Offsets z) 2 y.toNat * profile z (i % Offsets z) 2 (y + ↑c).toNat - profile z (i % Offsets z) 3 y.toNat * profile z (i % Offsets z) 3 (y + ↑c).toNat - profile z (i % Offsets z) 4 y.toNat * profile z (i % Offsets z) 4 (y + ↑c).toNat = overlap z (i % Offsets z) (c + 1) y.toNat
    have h g (hg : g < 5) : profile z (i % Offsets z) g (y + c).toNat = profile z (i % Offsets z) g (y.toNat + c) := by
      by_cases hy : 0 ≤ y
      --> hy : 0 ≤ y
      · congr 1; /-> ⊢ (y + ↑c).toNat = y.toNat + c -/ omega
      --> hy : ¬0 ≤ y
      have := fact13 H z hz g hg 0
      --> this : 0 < 2 → From z + NI + NC < KillZone z g 0 ∧ KillZone z g 0 ≤ From z + NY ∧ Long z 0 < NC
      have := fact13 H z hz g hg 1
      --> this : 1 < 2 → From z + NI + NC < KillZone z g 1 ∧ KillZone z g 1 ≤ From z + NY ∧ Long z 0 < NC
      simp (disch := omega) only [profile, if_pos, if_neg, gate, if_true]
    simp [overlap, both, h]
  refine ⟨_, w, by simp [hd]; linarith, fun i hi j hj => ⟨?_, ?_⟩⟩
  --> i : m.a.ι;  hi : i ∈ m.a.s;  j : m.a.ι;  hj : j ∈ m.a.s
  --> ⊢ Fine m.V.ρ (leak z 0) (↑(Anchor z) - ↑(From z) + r - min (-m.a.lag i) (-m.a.lag j)) fun x => w.err p fun x_1 => (x_1 0).k x
  · have := ha i hi
    --> this : 0 ≤ m.a.lag i ∧ m.a.lag i < ↑(Long z 0)
    have := ha j hj
    --> this : 0 ≤ m.a.lag j ∧ m.a.lag j < ↑(Long z 0)
    refine ((fine_residue H hz hρ hd t0 t1 (c := 0) (by omega)).move (-r) (by rw [anchor, if_pos rfl]; omega)).congr fun x => ?_
    --> x : ℤ  ⊢ (w.err p fun x_1 => (x_1 0).k x) = residue z 0 t (x + -r)
    refine congrArg₂ _ ?_ (sum_congr rfl fun i _ => congrArg _ ?_)
    --> ⊢ (fun x_1 => (x_1 0).k x) (m.real p) = truth z 0 t ↑(x + -r)
    · simp (disch := positivity) [Model.real, Model.K_val, truth, e, scale]
      --> ⊢ rexp m.u * p * rexp (m.d * ↑x) = rexp (Off z) * rexp (Low z) * rexp (Mesh z * (↑x + -↑r)) * rexp (log p + Mesh z * ↑r - Low z)
      simp [mul_add, exp_add, exp_sub, exp_neg, exp_log hp, hu, hd]; /-> ⊢ rexp (Off z) * p * rexp (Mesh z * ↑x) = rexp (Off z) * rexp (Low z) * (rexp (Mesh z * ↑x) * (rexp (Mesh z * ↑r))⁻¹) * (p * rexp (Mesh z * ↑r) / rexp (Low z)) -/ field
    --> hi : i✝ ∈ m.a.s;  this✝ : 0 ≤ m.a.lag i✝ ∧ m.a.lag i✝ < ↑(Long z 0);  i : ℕ;  x✝ : i ∈ w.I
    --> ⊢ (fun x_1 => (x_1 0).k x) (w.κ i) = overlap z (i % Offsets z) 0 (↑(From z) + (x + -r + ↑(i / Offsets z))).toNat
    · simp [w, overlap, (hκ i).2.1]; /-> ⊢ profile z (i % Offsets z) 0 (x + (↑(From z) + ↑i / ↑(Offsets z) - r)).toNat = profile z (i % Offsets z) 0 (↑(From z) + (x + -r + ↑i / ↑(Offsets z))).toNat -/ ring_nf
  --> i : m.a.ι;  hi : i ∈ m.a.s;  j : m.a.ι;  hj : j ∈ m.a.s
  --> ⊢ Fine m.V.ρ (leak z 1) (↑(Anchor z) - ↑(From z) + r - min (m.a.lag i) (m.a.lag j)) fun x => w.err p fun x_1 => m.two x_1 (x + m.a.lag i) (x + m.a.lag j)
  wlog hij : m.a.lag i ≤ m.a.lag j generalizing i j
  --> this : ∀ i ∈ m.a.s, ∀ j ∈ m.a.s, m.a.lag i ≤ m.a.lag j → Fine m.V.ρ (leak z 1) (↑(Anchor z) - ↑(From z) + r - min (m.a.lag i) (m.a.lag j)) fun x => w.err p fun x_1 => m.two x_1 (x + m.a.lag i) (x + m.a.lag j)
  --> hij : ¬m.a.lag i ≤ m.a.lag j
  · simpa only [Model.two, mul_comm, min_comm] using this j hj i hi (by omega)
  --> hij : m.a.lag i ≤ m.a.lag j
  obtain ⟨c, hc⟩ := Int.le.dest hij
  --> c : ℕ;  hc : m.a.lag i + ↑c = m.a.lag j
  have := ha i hi
  --> this : 0 ≤ m.a.lag i ∧ m.a.lag i < ↑(Long z 0)
  have := ha j hj
  --> this : 0 ≤ m.a.lag j ∧ m.a.lag j < ↑(Long z 0)
  rw [show leak z 1 = leak z (c + 1) by simp [leak]]
  --> ⊢ Fine m.V.ρ (leak z (c + 1)) … …
  refine ((fine_residue H hz hρ hd t0 t1 (c := c + 1) (by omega)).move (m.a.lag i + -r) (by unfold anchor; omega)).congr fun x => ?_
  --> x : ℤ
  --> ⊢ (w.err p fun x_1 => m.two x_1 (x + m.a.lag i) (x + m.a.lag j)) = residue z (c + 1) t (x + (m.a.lag i + -r))
  rw [← hc, ← add_assoc, ← add_assoc, (key ..).resolve_right (by omega)]

end
end Eng

end

section -- Eng.Final



/-! The model that the data define, and the two bounds. -/

namespace Eng
open Finset Numerics Chain
open scoped RealInnerProductSpace BoundedContinuousFunction

noncomputable section

variable {n z a o p : ℕ}

abbrev Fir.add (F G : Fir n) : Fir n := ⟨F.s.disjSum G.s, Sum.elim F.lag G.lag, Sum.elim F.M G.M⟩

lemma Fir.op_add (F G : Fir n) (f : Sig n) : (F.add G).op f = F.op f + G.op f := by simp [op]

lemma Fir.inner_add_T (F : Fir n) (f g : Sig n) : ⟪f, (F.add F.T).op g⟫ = ⟪f, F.op g⟫ + ⟪g, F.op f⟫ := by
  rw [op_add, inner_add_right, ← F.adj, real_inner_comm g]

def scaling (d : ℕ → ℝ) : Vec n →L[ℝ] Vec n := mat n n fun i j => if i = j then d i else 0

@[simp] lemma nth_scaling (d) (v : Vec n) : nth (scaling d v) a = d a * nth v a := by simp +contextual [scaling, nth_mat, nth_of_le]

lemma exists_gate (V : Vacuum n) (k : ℤ → ℝ) (l : ℝ) (a b : ℤ) (ha : ∀ x < a, k x = l) (hb : ∀ x ≥ b, k x = k b) :
    ∃ κ : Gate V, κ.lim = l ∧ ∀ x, κ.k x = k x := by
  let c := bdd k ⟨∑ y ∈ Icc (min (a - 1) b) b, |k y|, fun x => le_of_eq_of_le (b := |k (min (max (a - 1) x) b)|)
    (congrArg _ (by have := ha (a - 1); have := ha b; have := ha x; have := hb x; clear ha hb; /-> x : ℤ;  this✝² : a - 1 < a → k (a - 1) = l;  this✝¹ : b < a → k b = l;  this✝ : x < a → k x = l;  this : x ≥ b → k x = k b  ⊢ k x = k (min (max (a - 1) x) b) -/ grind))
    (single_le_sum (fun y _ => abs_nonneg (k y)) (by grind))⟩
  refine ⟨⟨c, l, .of_nat_of_neg ?_ (summable_of_ne_finset_zero (s := range (1 - a).toNat) fun x hx => ?_)⟩, rfl, fun _ => rfl⟩
  --> ⊢ Summable fun n_1 => (V.ρ ^ ↑n_1) ^ 2 * (c ↑n_1 - l)
  · refine ((summable_geometric_of_lt_one (sq_nonneg _) (sub_pos.1 V.gap)).mul_right (‖c‖ + ‖l‖)).of_norm_bounded fun x => ?_
    --> x : ℕ  ⊢ ‖(V.ρ ^ ↑x) ^ 2 * (c ↑x - l)‖ ≤ (V.ρ ^ 2) ^ x * (‖c‖ + ‖l‖)
    grw [norm_mul, norm_sub_le, c.norm_coe_le_norm, zpow_natCast, pow_right_comm, Real.norm_of_nonneg (by positivity)]
  --> x : ℕ;  hx : x ∉ range (1 - a).toNat  ⊢ (V.ρ ^ (-↑x)) ^ 2 * (c (-↑x) - l) = 0
  · simp [c, ha (-x) (by grind)]

lemma exists_trunc (V : Vacuum n) (M : ℤ) : ∃ ω : Sig n, ∀ x ≥ M, ω x = V.ρ ^ x • V.e := by
  obtain ⟨κ, h0, h⟩ := exists_gate V (if · < M then 0 else 1) 0 M M (by simp) (by simp)
  --> κ : Gate V;  h0 : κ.lim = 0;  h : ∀ (x : ℤ), κ.k x = if x < M then 0 else 1
  exact ⟨(Ext.mult κ V.Ω).φ, fun x hx => by simpa [Ext.val, -Ext.val_mult, h0, h, hx.not_gt] using V.Ω.val_mult x κ⟩

lemma fir_T : (fir z a 0).T = fir z a 1 := by
  simp [Fir.T, fir, ← (ContinuousLinearMap.eq_adjoint_iff _ _).2 (adj_mat _).symm, entry_one]

lemma fir_vacuum (ho : o < 2) :
    ∑ r ∈ range (taps z a), Rho z ^ (fir z a o).lag r • (fir z a o).M r (axis _ 0) = vec _ (vacuum z a o) := by
  ext i hi
  --> i : ℕ;  hi : i < SD z  ⊢ nth (∑ r ∈ range (taps z a), …) i = nth (vec (SD z) (vacuum z a o)) i
  have h k (hk : k ≤ taps z a) : horner z a o i k =
      ∑ r ∈ range k, (Ratio z o / Ratio z (1 - o) : ℝ) ^ r * entry (Filt z a + (taps z a - k + r)) o i 0 := by
    induction k with
    --> hk : 0 ≤ taps z a
    --> ⊢ horner z a o i 0 = ∑ r ∈ range 0, … * entry (Filt z a + (taps z a - 0 + r)) o i 0
    | zero => rw [horner]; /-> ⊢ (if 0 = 0 then 0 else horner z a o i (0 - 1) * ↑(Ratio z o) / ↑(Ratio z (1 - o)) + ent (Filt z a + (taps z a - 0)) (if o = 0 then i else 0) (if o = 0 then 0 else i)) = … -/ rfl
    | succ k ih =>
      --> ih : k ≤ taps z a → horner z a o i k = ∑ r ∈ range k, (↑(Ratio z o) / ↑(Ratio z (1 - o))) ^ r * entry (Filt z a + (taps z a - k + r)) o i 0
      --> hk : k + 1 ≤ taps z a
      --> ⊢ horner z a o i (k + 1) = ∑ r ∈ range (k + 1), … * entry (Filt z a + (taps z a - (k + 1) + r)) o i 0
      rw [horner, if_neg k.succ_ne_zero, k.add_sub_cancel, ih (by omega), sum_range_succ', mul_div_assoc, sum_mul]
      refine congrArg₂ _ (sum_congr rfl fun r _ => ?_) (by interval_cases o <;> simp [entry])
      --> r : ℕ;  x✝ : r ∈ range k
      --> ⊢ … * entry (Filt z a + (taps z a - k + r)) o i 0 * (↑(Ratio z o) / ↑(Ratio z (1 - o))) = (↑(Ratio z o) / ↑(Ratio z (1 - o))) ^ (r + 1) * entry (Filt z a + (taps z a - (k + 1) + (r + 1))) o i 0
      rw [pow_succ, mul_right_comm]; congr 2; /-> ⊢ Filt z a + (taps z a - k + r) = Filt z a + (taps z a - (k + 1) + (r + 1)) -/ omega
  rw [nth_vec, if_pos hi, vacuum, h _ le_rfl]
  --> ⊢ … = ∑ r ∈ range (taps z a), (↑(Ratio z o) / ↑(Ratio z (1 - o))) ^ r * entry (Filt z a + (taps z a - taps z a + r)) o i 0
  interval_cases o <;> simp [nth_mat, hi, hi.pos, ite_and, Rho, ← inv_pow]

abbrev spring (z : ℕ) : Vec (SD z) →L[ℝ] Vec (SD z) := scaling fun i => √(stiff z i)

variable (H : Facts) (hz : z < NZ)
include H hz

lemma total_le : 2 * (fir z 1 0).total ≤ heft z := (mul_le_mul_iff_right₀ two_pos).2 <| sum_le_sum fun r hr =>
  ContinuousLinearMap.opNorm_le_bound _ gain_nonneg fun v => by
    --> ⊢ ‖((fir z 1 0).M r) v‖ ≤ gain (Filt z 1 + r) * ‖v‖
    simpa [-Nat.add_eq_zero_iff, dim_Filt H hz (by omega) (mem_range.1 hr)] using norm_entry_le (m := Filt z 1 + r) (v := v)

lemma Ratio_pos : (0 : ℝ) < Ratio z 0 ^ 2 := sq_pos_of_ne_zero (div_ne_zero_iff.1 (fact0 H z hz).2.2.1.ne').1

lemma Mu_pos : 0 < Mu z * Ratio z 0 ^ 2 := mul_pos (fact14 H z hz).2.2.1 (Ratio_pos H hz)

lemma stiff_bounds (h : a ∈ range (SD z)) : 0 < stiff z a ∧ 1 ≤ stiff z a ∧ stiff z a ≤ 1 + Stiff z ∧ stiff z 0 = 1 :=
  have := (fact9 H z hz a (mem_range.1 h) a (mem_range.1 h)).2.2.1.neg_resolve_left rfl
  ⟨one_pos.trans_le this.1, this⟩

lemma norm_stiff (v : Vec (SD z)) : ‖spring z v‖ ^ 2 = ∑ i ∈ range (SD z), stiff z i * nth v i ^ 2 :=
  (norm_sq_nth _).trans (sum_congr rfl fun i hi => by simp [mul_pow, (stiff_bounds H hz hi).1.le])

lemma fir_diag (ha : a = 3 ∨ a = 4) : (fir z a 0).op = lift (scaling fun i => ent (Filt z a) i i) := by
  ext f x i hi
  --> f : Sig (SD z);  x : ℤ;  i : ℕ;  hi : i < SD z
  --> ⊢ nth (↑((fir z a 0).op f) x) i = nth (↑((lift (scaling fun i => ent (Filt z a) i i)) f) x) i
  simp [Fir.op_val, show taps z a = 1 by rcases ha with rfl | rfl <;> simp [taps], nth_mat, hi, entry]
  --> ⊢ ∑ x_1 ∈ range (SD z), ent (Filt z a) i x_1 * nth (↑f x) x_1 = ent (Filt z a) i i * nth (↑f x) i
  refine sum_eq_single_of_mem i (mem_range.2 hi) fun j hj h => mul_eq_zero_of_left ?_ _
  --> j : ℕ;  hj : j ∈ range (SD z);  h : j ≠ i  ⊢ ent (Filt z a) i j = 0
  obtain ⟨h1, h2, -⟩ := fact9 H z hz i hi j (mem_range.1 hj)
  --> h1 : ent (Filt z 3) i j ^ 2 = ↑(if i = j then 1 else 0);  h2 : i = j ∨ ent (Filt z 4) i j = 0
  simp [h.symm] at h1 h2
  --> h1 : ent (Filt z 3) i j = 0;  h2 : ent (Filt z 4) i j = 0
  rcases ha with rfl | rfl
  --> ⊢ ent (Filt z 3) i j = 0
  exacts [h1, h2]

lemma norm_spring (f) : ‖(Fir.one 0 (spring z)).op f‖ ^ 2 = (1 + Stiff z) * ‖f‖ ^ 2 - Stiff z * ⟪f, (fir z 4 0).op f⟫ := by
  refine (Sig.hasSum_norm _).unique (((f.hasSum_norm.mul_left _).sub ((f.hasSum_inner _).mul_left _)).congr_fun fun x => ?_)
  --> x : ℤ
  --> ⊢ ‖↑((Fir.one 0 (spring z)).op f) x‖ ^ 2 = (1 + Stiff z) * ‖↑f x‖ ^ 2 - Stiff z * ⟪↑f x, ↑((fir z 4 0).op f) x⟫
  simp only [fir_diag H hz (.inr rfl), Fir.op_val, sum_singleton, norm_stiff H hz]
  --> ⊢ ∑ i ∈ range (SD z), stiff z i * nth (↑f (x + 0)) i ^ 2 = (1 + Stiff z) * ‖↑f x‖ ^ 2 - Stiff z * ⟪↑f x, ↑((lift (scaling fun i => ent (Filt z 4) i i)) f) x⟫
  simp only [norm_sq_nth, inner_nth, mul_sum, ← sum_sub_distrib]
  --> ⊢ … = ∑ x_1 ∈ range (SD z), ((1 + Stiff z) * nth (↑f x) x_1 ^ 2 - Stiff z * (nth (↑f x) x_1 * nth (… x) x_1))
  exact sum_congr rfl fun i _ => by simp [stiff]; /-> i : ℕ;  x✝ : i ∈ range (SD z)  ⊢ (1 + Stiff z * (1 - ent (Filt z 4) i i)) * nth (↑f x) i ^ 2 = (1 + Stiff z) * nth (↑f x) i ^ 2 - Stiff z * (nth (↑f x) i * (ent (Filt z 4) i i * nth (↑f x) i)) -/ ring

lemma le_spring (f) : ‖f‖ ^ 2 ≤ ‖(Fir.one 0 (spring z)).op f‖ ^ 2 := by
  refine hasSum_le (fun x => ?_) f.hasSum_norm (Sig.hasSum_norm _)
  --> x : ℤ  ⊢ ‖↑f x‖ ^ 2 ≤ ‖↑((Fir.one 0 (spring z)).op f) x‖ ^ 2
  rw [Fir.op_val, sum_singleton, norm_stiff H hz, norm_sq_nth, add_zero]
  --> ⊢ ∑ i ∈ range (SD z), nth (↑f x) i ^ 2 ≤ ∑ i ∈ range (SD z), stiff z i * nth (↑f x) i ^ 2
  exact sum_le_sum fun i hi => le_mul_of_one_le_left (sq_nonneg _) (stiff_bounds H hz hi).2.1

lemma coercive : DenseRange (fir z 2 (FlipU z)).op ∧ ∀ f, Mu z * Ratio z 0 ^ 2 * ‖f‖ ^ 2 ≤ 2 * ⟪f, (fir z 1 0).op f⟫ := by
  set U := (fir z 2 (FlipU z)).op with hU
  --> ⊢ DenseRange ⇑U ∧ ∀ (f : Sig (SD z)), Mu z * ↑(Ratio z 0) ^ 2 * ‖f‖ ^ 2 ≤ 2 * ⟪f, (fir z 1 0).op f⟫
  have h f : Eps z * ‖put z 0 f‖ ^ 2 + Mu z * Ratio z 0 ^ 2 * ‖U f‖ ^ 2 ≤ 2 * ⟪U f, (fir z 1 0).op (U f)⟫ := by
    obtain ⟨w, hw, h⟩ := exists_wires (p := 1) (k := 0) f 0 H hz (by simp [Feeds, gate])
    --> w : ℕ → Sig (SD z)
    --> hw : ∀ (v : ℕ), 0 < v → v ≤ 30 → w v = ∑ e ∈ range 45, if code e / 10000 % 100 = v then if e = 25 then f else if e = 26 then 0 else sem z 0 (code e) (w (code e / 1000000)) else 0
    --> h : ⟪(Q z 1) ((put z 0) f + (put z 1) 0), (put z 0) f + (put z 1) 0⟫ = ∑ e ∈ range 45, if 61 - code e / 10000 % 100 ≤ 30 then 2 * ⟪w (61 - code e / 10000 % 100), sem z 0 (code e) (w (code e / 1000000))⟫ else 0
    replace h := (dead_pos _ H hz).trans_eq h
    --> h : Eps z * ‖(put z 0) f + (put z 1) 0‖ ^ 2 ≤ …
    simp only [sum_range_succ, sum_range_zero] at hw h
    simp [code] at hw h
    simp [show mul 0 = (0 : Op (SD z)) by ext : 2; simp, hw, sem, factor, ← hU, inner_smul_left, inner_smul_right, norm_smul] at h
    --> h : Eps z * ‖(put z 0) f‖ ^ 2 ≤ 2 * ⟪U f, (fir z 1 0).op (U f)⟫ + 2 * (-(Mu z * (1 + Stiff z)) / 2 * (↑(Ratio z 0) * ‖U f‖) ^ 2) + 2 * (Mu z * Stiff z / 2 * (↑(Ratio z 0) * (↑(Ratio z 0) * ⟪U f, (fir z 4 0).op (U f)⟫)))
    have := Mu_pos H hz
    --> this : 0 < Mu z * ↑(Ratio z 0) ^ 2
    linear_combination h + Mu z * Ratio z 0 ^ 2 * (le_spring H hz (U f) + norm_spring H hz (U f))
  have := Eps_pos H hz
  --> this : 0 < Eps z
  have d : DenseRange U := denseRange_fir (σ := 1 - 2 * FlipU z) (by omega) rfl fun f e => by
    --> f : Sig (SD z);  e : (fir z 2 (FlipU z)).op f = 0  ⊢ f = 0
    have h : put z 0 f = 0 := by simpa [U, e, ← le_div_iff₀' this] using h f
    ext x i hi
    --> x : ℤ;  i : ℕ;  hi : i < SD z  ⊢ nth (↑f x) i = nth (↑0 x) i
    simpa [nth_put, show i < 2 * SD z by omega] using congrArg (fun f : Sig _ => nth (f x) i) h
  exact ⟨d, isClosed_property d (isClosed_le (by fun_prop) (by fun_prop)) fun f => le_of_add_le_of_nonneg_right (h f) (by positivity)⟩

def vac : Vacuum (SD z) :=
  ⟨Rho z, axis _ 0, (fact0 H z hz).2.2.1, (fact0 H z hz).2.2.2.1, by rw [norm_eq_sqrt_real_inner, inner_axis]; /-> ⊢ √(nth (axis (SD z) 0) 0) = 1 -/ simp [SD_bounds H hz]⟩

lemma eig_fir (ho : o < 2) (h : a = 0 ∨ a = 2 ∧ o = FlipU z) : (vac H hz).Eig (fir z a o) (vacuum z a o 0) := by
  refine (fir_vacuum ho).trans (Vec.ext fun i hi => ?_)
  --> i : ℕ;  hi : i < SD z  ⊢ nth (vec (SD z) (vacuum z a o)) i = nth (vacuum z a o 0 • (vac H hz).e) i
  have := fact10 H z hz i hi
  --> this : i = 0 ∨ vacuum z 0 0 i = 0 ∧ vacuum z 0 1 i = 0 ∧ vacuum z 1 0 i + vacuum z 1 1 i = 0 ∧ vacuum z 2 (FlipU z) i = 0
  simp [vac, hi]; /-> ⊢ vacuum z a o i = if i = 0 then vacuum z a o 0 else 0 -/ interval_cases o <;> grind only

def model : Model (SD z) where
  V := vac H hz
  a := fir z 0 0
  h := (fir z 1 0).add (fir z 1 0).T
  j := scaling fun i => ent (Filt z 3) i i
  lam := spring z
  α := vacuum z 0 0 0
  β := vacuum z 0 1 0
  δ := delta z
  d := Mesh z
  q := expo z
  u := Off z
  pos := by
    --> ⊢ 0 < vacuum z 0 0 0 ∧ 0 < vacuum z 0 1 0 ∧ 0 < delta z ∧ 0 < 1 - delta z ∧ 0 < Mesh z ∧ 0 < expo z ∧ expo z < 1
    obtain ⟨-, a, b, -, -, c, d, e, -, f, -⟩ := fact11 H z hz
    --> a : 0 < vacuum z 0 0 0;  b : 0 < vacuum z 0 1 0;  c : 0 < delta z;  d : delta z < 1;  e : 0 < Mesh z
    --> f : expo z < 1
    exact ⟨a, b, c, sub_pos.2 d, e, div_pos (mul_pos_of_neg_of_neg (by simp) (Real.log_neg (vac H hz).pos (vac H hz).lt)) e, f⟩
  rho := by
    --> ⊢ (vac H hz).ρ = Real.exp (-(expo z * Mesh z / 2))
    obtain ⟨-, -, -, -, -, -, -, _, -⟩ := fact11 H z hz
    --> left✝ : 0 < Mesh z
    exact (Real.exp_log (vac H hz).pos).symm.trans (congrArg _ (by simp [expo, vac]; /-> ⊢ Real.log (Rho z) = -(-(2 * Real.log (Rho z)) / Mesh z * Mesh z / 2) -/ field))
  eig := by
    --> ⊢ (vac H hz).Eig (fir z 0 0) (vacuum z 0 0 0) ∧ (vac H hz).Eig (fir z 0 0).T (vacuum z 0 1 0) ∧ (vac H hz).Eig ((fir z 1 0).add (fir z 1 0).T) (delta z) ∧ (vac H hz).Eig ((fir z 1 0).add (fir z 1 0).T).T (delta z)
    have e : vec (SD z) (vacuum z 1 0) + vec _ (vacuum z 1 1) = delta z • axis _ 0 := Vec.ext fun i hi => by
      --> i : ℕ;  hi : i < SD z
      --> ⊢ nth (vec (SD z) (vacuum z 1 0) + vec (SD z) (vacuum z 1 1)) i = nth (delta z • axis (SD z) 0) i
      have := fact10 H z hz i hi
      --> this : i = 0 ∨ vacuum z 0 0 i = 0 ∧ vacuum z 0 1 i = 0 ∧ vacuum z 1 0 i + vacuum z 1 1 i = 0 ∧ vacuum z 2 (FlipU z) i = 0
      simp [hi, delta]; /-> ⊢ vacuum z 1 0 i + vacuum z 1 1 i = if i = 0 then vacuum z 1 0 0 + vacuum z 1 1 0 else 0 -/ grind only
    --> e : vec (SD z) (vacuum z 1 0) + vec (SD z) (vacuum z 1 1) = delta z • axis (SD z) 0
    have := congrArg (fun F : Fir _ => ∑ i ∈ F.s, Rho z ^ F.lag i • F.M i (axis _ 0)) (fir_T (z := z) (a := 1))
    --> this : ∑ i ∈ (fir z 1 0).T.s, Rho z ^ (fir z 1 0).T.lag i • ((fir z 1 0).T.M i) (axis (SD z) 0) = ∑ i ∈ (fir z 1 1).s, Rho z ^ (fir z 1 1).lag i • ((fir z 1 1).M i) (axis (SD z) 0)
    rw [← fir_vacuum two_pos, ← this.trans (fir_vacuum one_lt_two)] at e
    --> e : ∑ r ∈ range (taps z 1), Rho z ^ (fir z 1 0).lag r • ((fir z 1 0).M r) (axis (SD z) 0) + ∑ i ∈ (fir z 1 0).T.s, Rho z ^ (fir z 1 0).T.lag i • ((fir z 1 0).T.M i) (axis (SD z) 0) = delta z • axis (SD z) 0
    exact ⟨eig_fir H hz two_pos (.inl rfl), fir_T ▸ eig_fir H hz one_lt_two (.inl rfl), (sum_disjSum ..).trans e,
      .trans (by simp [vac, add_comm]) e⟩
  jj v := by ext i hi; /-> i : ℕ;  hi : i < SD z  ⊢ nth ((scaling fun i => ent (Filt z 3) i i) ((scaling fun i => ent (Filt z 3) i i) v)) i = nth v i -/ simp [← mul_assoc, ← sq, (fact9 H z hz i hi i hi).1]
  adj u v := by simp only [inner_nth, nth_scaling, mul_assoc, mul_left_comm]
  je := by ext i hi; /-> i : ℕ;  hi : i < SD z  ⊢ nth ((scaling fun i => ent (Filt z 3) i i) (vac H hz).e) i = nth (vac H hz).e i -/ by_cases h : i = 0 <;> simp [vac, h, (fact11 H z hz).1]
  lam_e := by ext i hi; /-> i : ℕ;  hi : i < SD z  ⊢ nth ((spring z) (vac H hz).e) i = nth (vac H hz).e i -/ by_cases h : i = 0 <;> simp [vac, h, (stiff_bounds H hz (mem_range.2 hi)).2.2.2]
  lam_j v := by ext; /-> a✝ : i✝ < SD z  ⊢ nth ((spring z) ((scaling fun i => ent (Filt z 3) i i) v)) i✝ = nth ((scaling fun i => ent (Filt z 3) i i) ((spring z) v)) i✝ -/ simp only [nth_scaling, mul_left_comm]
  symm f g := by rw [real_inner_comm, Fir.inner_add_T, Fir.inner_add_T, add_comm]
  coer := ⟨_, inv_pos.2 (Mu_pos H hz), fun f => by rw [le_inv_mul_iff₀ (Mu_pos H hz), Fir.inner_add_T, ← two_mul]; /-> ⊢ Mu z * ↑(Ratio z 0) ^ 2 * ‖f‖ ^ 2 ≤ 2 * ⟪f, (fir z 1 0).op f⟫ -/ exact (coercive H hz).2 f⟩

lemma weak (ho : o < 2) : (model H hz).Weak (fir z 0 o) (Theta z / total z o) (Theta z) := by
  refine ⟨lever z o, fun r hr => ?_, (mul_div_left_comm ..).trans_le (mul_le_of_le_one_right (fact14 H z hz).1.le (div_self_le_one _))⟩
  --> r : (fir z 0 o).ι;  hr : r ∈ (fir z 0 o).s
  --> ⊢ 0 ≤ lever z o r ∧ ∀ (v : Vec (SD z)), ‖((fir z 0 o).M r) v‖ ≤ lever z o r * ‖(model H hz).lam v‖
  rw [lever, if_pos (mem_range.1 hr)]
  --> ⊢ 0 ≤ √(∑ j ∈ range (SD z), energy (Filt z 0 + r) o (SD z) j / stiff z j) ∧ ∀ (v : Vec (SD z)), ‖((fir z 0 o).M r) v‖ ≤ √(∑ j ∈ range (SD z), energy (Filt z 0 + r) o (SD z) j / stiff z j) * ‖(model H hz).lam v‖
  refine ⟨by positivity, fun v => le_of_eq_of_le (congrArg _ ?_)
    ((norm_mat_le (a := SD z) (b := SD z) (fun i j => entry (Filt z 0 + r) o i j / √(stiff z j)) ((model H hz).lam v)).trans ?_)⟩
  --> v : Vec (SD z)
  --> ⊢ ((fir z 0 o).M r) v = (mat (SD z) (SD z) fun i j => entry (Filt z 0 + r) o i j / √(stiff z j)) ((model H hz).lam v)
  · ext i hi
    --> i : ℕ;  hi : i < SD z  ⊢ nth (((fir z 0 o).M r) v) i = nth (… ((model H hz).lam v)) i
    simp [nth_mat, hi, model]
    --> ⊢ ∑ j ∈ range (SD z), entry (Filt z 0 + r) o i j * nth v j = ∑ x ∈ range (SD z), entry (Filt z 0 + r) o i x / √(stiff z x) * (√(stiff z x) * nth v x)
    exact sum_congr rfl fun j hj => by have := (stiff_bounds H hz hj).1; /-> j : ℕ;  hj : j ∈ range (SD z);  this : 0 < stiff z j  ⊢ entry (Filt z 0 + r) o i j * nth v j = entry (Filt z 0 + r) o i j / √(stiff z j) * (√(stiff z j) * nth v j) -/ field
  --> v : Vec (SD z)
  --> ⊢ √(∑ i ∈ range (SD z), ∑ j ∈ range (SD z), (entry (Filt z 0 + r) o i j / √(stiff z j)) ^ 2) * ‖(model H hz).lam v‖ ≤ …
  · rw [sum_comm]
    --> ⊢ √(∑ y ∈ range (SD z), ∑ x ∈ range (SD z), (entry (Filt z 0 + r) o x y / √(stiff z y)) ^ 2) * ‖(model H hz).lam v‖ ≤ …
    gcongr √(∑ j ∈ _, ?_) * _ with j hj
    --> j : ℕ;  hj : j ∈ range (SD z)
    --> ⊢ ∑ x ∈ range (SD z), (entry (Filt z 0 + r) o x j / √(stiff z j)) ^ 2 ≤ …
    have := (stiff_bounds H hz hj).1.le
    --> this : 0 ≤ stiff z j
    grw [← le_energy]
    --> ⊢ … ≤ (∑ i ∈ range (SD z), entry (Filt z 0 + r) o i j ^ 2) / stiff z j
    simp [div_pow, sum_div, this]

lemma bounds : (model H hz).Bounds (leak z 0) (leak z 1) (Theta z) (heft z) (1 + Stiff z) where
  pos := by
    --> ⊢ 0 < Theta z ∧ 0 < heft z ∧ 0 < 1 + Stiff z
    obtain ⟨a, b, -⟩ := fact14 H z hz
    --> a : 0 < Theta z;  b : 0 < heft z
    obtain ⟨c, -, d, -⟩ := stiff_bounds H hz (mem_range.2 (SD_bounds H hz).1)
    --> c : 0 < stiff z 0;  d : stiff z 0 ≤ 1 + Stiff z
    exact ⟨a, b, c.trans_le d⟩
  h := (total_le H hz).trans_eq' (.symm ((sum_disjSum ..).trans (by simp [model, Fir.total, two_mul])))
  lam v := (norm_stiff H hz v).trans_le (by rw [norm_sq_nth, mul_sum]; gcongr with i hi; /-> i : ℕ;  hi : i ∈ range (SD z)  ⊢ stiff z i ≤ 1 + Stiff z -/ exact (stiff_bounds H hz hi).2.2.1)
  a := ⟨weak H hz two_pos, (fir_T ▸ weak H hz one_lt_two :)⟩

lemma inner_Q {k} (hk : Feeds z p k) (f g) : ⟪Q z p (put z 0 f + put z 1 g), put z 0 f + put z 1 g⟫ =
    (model H hz).form' (Eta z * Ratio z 0 ^ 2) (Mu z * Ratio z 0 ^ 2) k ((fir z 2 (FlipU z)).op f) ((fir z 2 (FlipU z)).op g) := by
  obtain ⟨w, hw, h⟩ := exists_wires f g H hz hk
  --> w : ℕ → Sig (SD z)
  --> hw : ∀ (v : ℕ), 0 < v → v ≤ 30 → w v = ∑ e ∈ range 45, if code e / 10000 % 100 = v then if e = 25 then f else if e = 26 then g else sem z k (code e) (w (code e / 1000000)) else 0
  --> h : ⟪(Q z p) ((put z 0) f + (put z 1) g), (put z 0) f + (put z 1) g⟫ = ∑ e ∈ range 45, if 61 - code e / 10000 % 100 ≤ 30 then 2 * ⟪w (61 - code e / 10000 % 100), sem z k (code e) (w (code e / 1000000))⟫ else 0
  have e : let m := model H hz; (fir z 3 0).op = m.J' ∧ fir z 0 1 = m.a.T ∧ fir z 0 0 = m.a ∧ nu z = m.ν ∧ Rho z = m.V.ρ ∧
      ∀ f, ⟪f, (fir z 1 0).op f⟫ = m.store f / 2 ∧ ‖(Fir.one 0 m.lam).op f‖ ^ 2 = (1 + Stiff z) * ‖f‖ ^ 2 - Stiff z * ⟪f, (fir z 4 0).op f⟫ := by
    exact ⟨(fir_diag H hz (.inl rfl)).trans (DFunLike.ext _ _ (model H hz).J'_eq).symm, fir_T.symm, rfl, rfl, rfl, fun f =>
      ⟨by simp [Model.store, model, Fir.inner_add_T], norm_spring H hz f⟩⟩
  generalize model H hz = m at e
  --> m : Model (SD z);  e : let m := m; …
  --> ⊢ … = m.form' (Eta z * ↑(Ratio z 0) ^ 2) (Mu z * ↑(Ratio z 0) ^ 2) k ((fir z 2 (FlipU z)).op f) ((fir z 2 (FlipU z)).op g)
  have s (c : ℝ) f : m.store (c • f) = c ^ 2 * m.store f := by simp [Model.store, inner_smul_left, inner_smul_right, sq, mul_assoc]
  rw [h]
  --> ⊢ (∑ e ∈ range 45, if 61 - code e / 10000 % 100 ≤ 30 then 2 * ⟪w (61 - code e / 10000 % 100), sem z k (code e) (w (code e / 1000000))⟫ else 0) = …
  simp only [sum_range_succ, sum_range_zero] at e hw ⊢
  --> e : (fir z 3 0).op = m.J' ∧ fir z 0 1 = m.a.T ∧ fir z 0 0 = m.a ∧ nu z = m.ν ∧ Rho z = m.V.ρ ∧ ∀ (f : Sig (SD z)), ⟪f, (fir z 1 0).op f⟫ = m.store f / 2 ∧ ‖(Fir.one 0 m.lam).op f‖ ^ 2 = (1 + Stiff z) * ‖f‖ ^ 2 - Stiff z * ⟪f, (fir z 4 0).op f⟫
  --> ⊢ (long)
  simp [code] at hw ⊢
  simp [sem, factor, inner_smul_right, e, -inner_self_eq_norm_sq_to_K]
  simp [hw, sem, factor, e, s, -smul_add, -map_sub, norm_smul, Model.form', Model.net', Model.O', Model.B', Model.F', Model.W',
    ← sub_eq_add_neg, inner_smul_left, inner_smul_right]
  ring

lemma exists_gates {j : ℕ} (hj : j < Offsets z) :
    ∃ κ, Gates z j κ ∧ ∀ R L, 0 ≤ (model H hz).form (Eta z * Ratio z 0 ^ 2) (Mu z * Ratio z 0 ^ 2) κ R L := by
  have h0 g (x : ℤ) (hx : x < 0) :
      (if g < 5 then profile z j g x.toNat else if g = 5 ∧ x < Anchor z then 1 else 0) = if g < 2 ∨ g = 5 then 1 else 0 := by
    by_cases hg : g < 5
    --> hg : g < 5
    · rw [if_pos hg, profile, if_neg (by have := fact13 H z hz g hg 1; omega), if_pos (by have := fact13 H z hz g hg 0; /-> this : 0 < 2 → From z + NI + NC < KillZone z g 0 ∧ KillZone z g 0 ≤ From z + NY ∧ Long z 0 < NC  ⊢ x.toNat < KillZone z g 0 -/ omega)]
      --> ⊢ gate z 0 g x.toNat = if g < 2 ∨ g = 5 then 1 else 0
      simp [gate, hg.ne]
    --> hg : ¬g < 5
    · simp [hg, show x < Anchor z ∧ ¬g < 2 by omega]
  choose κ h1 h2 using fun g => exists_gate (model H hz).V _ _ 0 (KillZone z g 1 + Anchor z) (h0 g) (by clear * -; /-> g : ℕ  ⊢ ∀ x ≥ ↑(KillZone z g 1) + ↑(Anchor z), (if g < 5 then profile z j g x.toNat else if g = 5 ∧ x < ↑(Anchor z) then 1 else 0) = if g < 5 then profile z j g (↑(KillZone z g 1) + ↑(Anchor z)).toNat else if g = 5 ∧ ↑(KillZone z g 1) + ↑(Anchor z) < ↑(Anchor z) then 1 else 0 -/ grind [profile, gate])
  --> κ : ℕ → Gate (model H hz).V;  h1 : ∀ (g : ℕ), (κ g).lim = if g < 2 ∨ g = 5 then 1 else 0
  --> h2 : ∀ (g : ℕ) (x : ℤ), (κ g).k x = if g < 5 then profile z j g x.toNat else if g = 5 ∧ x < ↑(Anchor z) then 1 else 0
  have hκ : Gates z j κ := ⟨h1, by simp +contextual [h2], by simp [h2]⟩
  refine ⟨κ, hκ, fun R L => Model.form_nonneg _ R L h1 (fun g => ⟨0, fun x hx => by rw [h1, h2, h0 g x hx]⟩) fun M => ?_⟩
  --> R L : Ext (model H hz).V;  M : ℤ
  --> ⊢ ∃ ω, (∀ x ≥ M, ↑ω x = ↑(model H hz).V.Ω x) ∧ ∀ (c c' : ℝ) (f g : Sig (SD z)), (model H hz).form' (Eta z * ↑(Ratio z 0) ^ 2) (Mu z * ↑(Ratio z 0) ^ 2) (fun x => (κ x).bulk.k) (f + c • ω) (g + c' • ω) ≤ (model H hz).form' (Eta z * ↑(Ratio z 0) ^ 2) (Mu z * ↑(Ratio z 0) ^ 2) (fun x => (κ x).k) (f + c • ω) (g + c' • ω) + (model H hz).form' (Eta z * ↑(Ratio z 0) ^ 2) (Mu z * ↑(Ratio z 0) ^ 2) (fun x => (κ x).bulk.k) f g
  obtain ⟨w, hw⟩ := (fir z 2 (FlipU z)).exists_width
  --> w : ℤ;  hw : ∀ i ∈ (fir z 2 (FlipU z)).s, |(fir z 2 (FlipU z)).lag i| ≤ w
  obtain ⟨ω, hω⟩ := exists_trunc (vac H hz) (min 0 (M - w))
  --> ω : Sig (SD z);  hω : ∀ x ≥ min 0 (M - w), ↑ω x = (vac H hz).ρ ^ x • (vac H hz).e
  refine ⟨(vacuum z 2 (FlipU z) 0)⁻¹ • (fir z 2 (FlipU z)).op ω, fun x hx => ?_, fun c c' => ?_⟩
  --> x : ℤ;  hx : x ≥ M
  --> ⊢ ↑((vacuum z 2 (FlipU z) 0)⁻¹ • (fir z 2 (FlipU z)).op ω) x = ↑(model H hz).V.Ω x
  · obtain ⟨-, -, -, u0, hU, -⟩ := fact11 H z hz
    --> u0 : vacuum z 2 (FlipU z) 0 ≠ 0;  hU : FlipU z < 2
    rw [Sig.val_smul, inv_smul_eq_iff₀ u0, Fir.op_val, Ext.val_Ω]
    --> ⊢ ∑ i ∈ (fir z 2 (FlipU z)).s, ((fir z 2 (FlipU z)).M i) (↑ω (x + (fir z 2 (FlipU z)).lag i)) = vacuum z 2 (FlipU z) 0 • (model H hz).V.ρ ^ x • (model H hz).V.e
    refine (sum_congr rfl fun i hi => ?_).trans ((eig_fir H hz hU (by simp)).at x)
    --> i : (fir z 2 (FlipU z)).ι;  hi : i ∈ (fir z 2 (FlipU z)).s
    --> ⊢ … = (vac H hz).ρ ^ (x + (fir z 2 (FlipU z)).lag i) • ((fir z 2 (FlipU z)).M i) (vac H hz).e
    rw [hω _ (by linarith only [hx, min_le_right 0 (M - w), neg_le_of_abs_le (hw i hi)]), map_smul]
  --> c c' : ℝ  ⊢ (long)
  have C k {u v : Sig (SD z) × Sig (SD z) → _} (hu : Continuous u) (hv : Continuous v) :=
    ((model H hz).continuous_form' (Eta z * Ratio z 0 ^ 2) (Mu z * Ratio z 0 ^ 2) k).comp₂ hu hv
  --> C : ∀ (k : ℕ → ℤ →ᵇ ℝ) {u v : Sig (SD z) × Sig (SD z) → Sig (SD z)}, Continuous u → Continuous v → Continuous fun w => (model H hz).form' (Eta z * ↑(Ratio z 0) ^ 2) (Mu z * ↑(Ratio z 0) ^ 2) k (u w, v w).1 (u w, v w).2
  --> ⊢ (long)
  dsimp only at C
  --> C : ∀ (k : ℕ → ℤ →ᵇ ℝ) {u v : …}, Continuous u → Continuous v → Continuous fun w => (model H hz).form' (Eta z * ↑(Ratio z 0) ^ 2) (Mu z * ↑(Ratio z 0) ^ 2) k (u w) (v w)
  --> ⊢ (long)
  refine (coercive H hz).1.induction_on₂ (isClosed_le (C _ ?_ ?_) ((C _ ?_ ?_).fun_add (C _ ?_ ?_))) fun f g => ?_
  --> ⊢ Continuous fun q => q.1 + c • (vacuum z 2 (FlipU z) 0)⁻¹ • (fir z 2 (FlipU z)).op ω
  any_goals fun_prop
  --> f g : Sig (SD z)  ⊢ (long)
  rw [smul_smul, smul_smul, ← map_smul, ← map_smul, ← map_add, ← map_add]
  have k0 : Feeds z 0 (κ · |>.bulk.k) := by simp +contextual [Feeds, h1, gate, Nat.ne_of_lt]
  rw [← inner_Q H hz k0, ← inner_Q H hz k0, ← inner_Q (p := j + 2) H hz (by simpa [Feeds] using hκ.2)]
  refine line _ _ H hz (R := (put z · ω)) (by omega) (by omega) (fun a => (if a = 0 then c else c') * (vacuum z 2 (FlipU z) 0)⁻¹)
    (by simp [Nulls, sum_range_succ]; abel) fun a x hx => ?_
  --> a : ℕ;  x : ℤ;  hx : ↑(bound z 0) ≤ x  ⊢ ↑((put z a) ω) x = Rho z ^ x • axis (Port z) (Comp z a)
  ext i hi
  --> i : ℕ;  hi : i < Port z  ⊢ nth (↑((put z a) ω) x) i = nth (Rho z ^ x • axis (Port z) (Comp z a)) i
  simp [nth_put, hω x (by omega), vac, hi, Comp]
  --> ⊢ (if i < 2 * SD z ∧ a * SD z ≤ i then if i - a * SD z = 0 ∧ i - a * SD z < SD z then Rho z ^ x else 0 else 0) = if i = a * SD z then Rho z ^ x else 0
  have : Port z = 2 * SD z := rfl
  split_ifs <;> first | rfl | omega

theorem rates : RateLe (expo z) (growth z 1) ∧ RateGe (expo z) (growth z (-1)) := by
  obtain ⟨-, -, -, -, -, -, -, -, h, -⟩ := fact11 H z hz
  --> h : 0 < Eta z
  exact ((model H hz).exists_local _ (mul_pos h (Ratio_pos H hz)) (bounds H hz) (fact14 H z hz).2.2.2 fun p =>
    exists_blend H hz rfl rfl rfl (show ∀ i ∈ range (Long z 0), 0 ≤ (i * 1 : ℤ) ∧ (i * 1 : ℤ) < _ by simp)
      fun j => exists_gates H hz).elim fun ε h => Model.rates _ h.2 h.1

omit hz

theorem upper (h : NZ = 1) : Upper Claim :=
  ((rates H (by omega)).1.upper (model H (by omega)).pos.2.2.2.2.2.1).trans ((fact15 H).resolve_right (by omega)).2

theorem lower (h : NZ = 2) : Lower Claim := by
  obtain ⟨-, a, b, c, d, e⟩ := (fact15 H).resolve_left (by omega)
  --> a : expo 0 ≤ 1 / 32;  b : expo 1 ≤ 1 / 8;  c : 1 < Lever
  --> d : expo 0 * (1 + (Lever - 1) * (1.051 + expo 1 / 3)) ^ 2 * (1 + expo 1 ^ 2) ≤ Lever * expo 1
  --> e : Claim ≤ (Lever * growth 0 (-1) / expo 0 - growth 1 1 / expo 1) / (Lever - 1)
  have q z (hz : z < 2) := (model H (h ▸ hz)).pos.2.2.2.2.2.1
  --> q : ∀ (z : ℕ) (hz : z < 2), 0 < (model H ⋯).q
  exact e.trans (Admissible.lower ⟨q 0 two_pos, a, q 1 one_lt_two, b, c, d⟩ (rates H (by omega)).2 (rates H (by omega)).1)

end
end Eng

end

section

/-! A checker for linear inequalities between five values of `Z ^ q`, as a function of the weight of one site.
If `P` is the chance that the path visits the site, each is bounded by a rational function of `u ≥ 0`, where
`1000 P = (i + j u) / (1 + u)`. -/

namespace Chain
open Real Problem

def polyAdd : List ℤ → List ℤ → List ℤ
  | a :: p, b :: q => a.add b :: polyAdd p q
  | [], p | p, [] => p

def polyMul (p : List ℤ) : List ℤ → List ℤ
  | [] => []
  | a :: q => polyAdd (p.map a.mul) (0 :: polyMul p q)

@[simp] def polyVal (u : ℝ) : List ℤ → ℝ
  | [] => 0
  | a :: p => a + u * polyVal u p

@[simp] theorem polyVal_add (u : ℝ) (p q : List ℤ) : polyVal u (polyAdd p q) = polyVal u p + polyVal u q := by
  fun_induction polyAdd p q <;> simp [*]
  --> a✝ b✝ : ℤ;  ih1✝ : polyVal u (polyAdd p✝ q✝) = polyVal u p✝ + polyVal u q✝
  --> ⊢ ↑a✝ + ↑b✝ + u * (polyVal u p✝ + polyVal u q✝) = ↑a✝ + u * polyVal u p✝ + (↑b✝ + u * polyVal u q✝)
  ring

@[simp] theorem polyVal_mul (u : ℝ) (p q : List ℤ) : polyVal u (polyMul p q) = polyVal u p * polyVal u q := by
  have (a : ℤ) : polyVal u (p.map a.mul) = a * polyVal u p := by induction p <;> simp [*]; /-> tail_ih✝ : polyVal u (List.map a.mul tail✝) = ↑a * polyVal u tail✝  ⊢ ↑a * ↑head✝ + u * (↑a * polyVal u tail✝) = ↑a * (↑head✝ + u * polyVal u tail✝) -/ ring
  induction q <;> simp [polyMul, *]
  --> head✝ : ℤ;  tail_ih✝ : polyVal u (polyMul p tail✝) = polyVal u p * polyVal u tail✝
  --> ⊢ ↑head✝ * polyVal u p + u * (polyVal u p * polyVal u tail✝) = polyVal u p * (↑head✝ + u * polyVal u tail✝)
  ring

structure Frac where
  (num den : List ℤ)

namespace Frac

instance : RatCast Frac := ⟨fun c => ⟨[c.num], [c.den]⟩⟩
instance : Add Frac := ⟨fun f g => ⟨polyAdd (polyMul f.num g.den) (polyMul f.den g.num), polyMul f.den g.den⟩⟩
instance : Mul Frac := ⟨fun f g => ⟨polyMul f.num g.num, polyMul f.den g.den⟩⟩

def Is (f : Frac) (u x : ℝ) : Prop := 0 < polyVal u f.den ∧ polyVal u f.num = x * polyVal u f.den

variable {f g : Frac} {u x y : ℝ}

theorem Is.cast (c : ℚ) : Is c u c := by
  change Is ⟨[_], [_]⟩ _ _
  --> ⊢ { num := [c.num], den := [↑c.den] }.Is u ↑c
  simp [Is, c.pos, Rat.cast_def]

theorem Is.add (a : f.Is u x) (b : g.Is u y) : (f + g).Is u (x + y) := by
  change Is ⟨polyAdd _ _, polyMul _ _⟩ _ _
  --> ⊢ { num := polyAdd (polyMul f.num g.den) (polyMul f.den g.num), den := polyMul f.den g.den }.Is u (x + y)
  simp [Is, a.1, a.2, b.1, b.2]; /-> ⊢ x * polyVal u f.den * polyVal u g.den + polyVal u f.den * (y * polyVal u g.den) = (x + y) * (polyVal u f.den * polyVal u g.den) -/ ring

theorem Is.mul (a : f.Is u x) (b : g.Is u y) : (f * g).Is u (x * y) := by
  change Is ⟨polyMul _ _, polyMul _ _⟩ _ _
  --> ⊢ { num := polyMul f.num g.num, den := polyMul f.den g.den }.Is u (x * y)
  simp [Is, a.1, a.2, b.1, b.2]; /-> ⊢ x * polyVal u f.den * (y * polyVal u g.den) = x * y * (polyVal u f.den * polyVal u g.den) -/ ring

theorem Is.nonneg (a : f.Is u x) (u0 : 0 ≤ u) (h : ∀ c ∈ f.num, 0 ≤ c) : 0 ≤ x := by
  rw [← mul_nonneg_iff_of_pos_right a.1, ← a.2]
  --> ⊢ 0 ≤ polyVal u f.num
  generalize f.num = p at h
  --> p : List ℤ;  h : ∀ c ∈ p, 0 ≤ c  ⊢ 0 ≤ polyVal u p
  induction p with
  --> h : ∀ c ∈ [], 0 ≤ c  ⊢ 0 ≤ polyVal u []
  | nil => rfl
  --> c : ℤ;  ih : (∀ c ∈ p, 0 ≤ c) → 0 ≤ polyVal u p;  h : ∀ c_1 ∈ c :: p, 0 ≤ c_1
  --> ⊢ 0 ≤ polyVal u (c :: p)
  | cons c p ih => rw [List.forall_mem_cons] at h; /-> h : 0 ≤ c ∧ ∀ x ∈ p, 0 ≤ x -/ exact add_nonneg (mod_cast h.1) (mul_nonneg u0 (ih h.2))

theorem Is.horner (a : f.Is u x) :
    ∀ l : List ℚ, Is (l.foldr (fun (c : ℚ) r => f * (c + r)) (0 : ℚ)) u (l.foldr (fun (c : ℚ) r => x * (c + r)) (0 : ℚ))
  | [] => .cast 0
  | c :: l => a.mul (.add (.cast c) (a.horner l))

end Frac

noncomputable def boxCox (q x : ℝ) : ℝ := if q = 0 then x else (exp (q * x) - 1) / q

theorem mul_boxCox (q x : ℝ) : q * boxCox q x = exp (q * x) - 1 := by
  by_cases h : q = 0 <;> simp [boxCox, h, mul_div_cancel₀]

theorem exists_eq_mul {x z c : ℝ} (c0 : 0 ≤ c) (h : |x| ≤ c * |z|) : ∃ t, |t| ≤ c ∧ x = z * t := by
  obtain rfl | hz := eq_or_ne z 0
  --> h : |x| ≤ c * |0|  ⊢ ∃ t, |t| ≤ c ∧ x = 0 * t
  · exact ⟨0, by simpa, by simpa using h⟩
  --> hz : z ≠ 0
  · exact ⟨x / z, by rwa [abs_div, div_le_iff₀ (abs_pos.2 hz)], by field_simp⟩

theorem boxCox_approx {q x : ℝ} (q0 : 0 ≤ q) (q1 : q ≤ 0.011) (h : |x| ≤ 1.1) :
    |boxCox q x - (x + q * x ^ 2 / 2 + q ^ 2 * x ^ 3 / 6)| ≤ 0.00001 * q * |x| ^ 3 := by
  obtain rfl | q0 := q0.eq_or_lt
  --> q0 : 0 ≤ 0;  q1 : 0 ≤ 11e-3
  --> ⊢ |boxCox 0 x - (x + 0 * x ^ 2 / 2 + 0 ^ 2 * x ^ 3 / 6)| ≤ 1e-5 * 0 * |x| ^ 3
  · simp [boxCox]
  --> q0 : 0 < q
  have a := exp_bound (x := q * x) (by rw [abs_mul, abs_of_pos q0]; nlinarith) four_pos
  --> a : |rexp (q * x) - ∑ m ∈ Finset.range 4, (q * x) ^ m / ↑m.factorial| ≤ |q * x| ^ 4 * (↑(Nat.succ 4) / (↑(Nat.factorial 4) * ↑4))
  rw [show exp (q * x) - ∑ m ∈ Finset.range 4, (q * x) ^ m / m.factorial = q * (boxCox q x - (x + q * x ^ 2 / 2 + q ^ 2 * x ^ 3 / 6)) by
    rw [mul_sub, mul_boxCox]; norm_num [Finset.sum_range_succ, Nat.factorial]; ring, abs_mul, abs_mul, abs_of_pos q0] at a
  --> a : q * |boxCox q x - (x + q * x ^ 2 / 2 + q ^ 2 * x ^ 3 / 6)| ≤ (q * |x|) ^ 4 * …
  have b : q ^ 2 * |x| ≤ 0.011 ^ 2 * 1.1 := by gcongr
  have c : 0 ≤ q ^ 2 * |x| ^ 3 := by positivity
  norm_num [Nat.factorial] at a
  --> a : q * |boxCox q x - (x + q * x ^ 2 / 2 + q ^ 2 * x ^ 3 / 6)| ≤ (q * |x|) ^ 4 * (5 / 96)
  exact le_of_mul_le_mul_left (by linarith only [a, c, mul_le_mul_of_nonneg_left b c]) q0

theorem artanh_approx {z : ℝ} (h : |z| ≤ 1 / 2) (z2 : z ^ 2 ≤ 1 / 4) :
    ∃ l, log ((1 + z) / (1 - z)) = z * (2 + z ^ 2 * l) ∧ |l - 0.72| ≤ 0.08 ∧
      |l - (0.666833 + 0.388843 * z ^ 2 + 0.394658 * (z ^ 2) ^ 2)| ≤ 0.00022 ∧
      |2 * l + z ^ 2 * (0.72 * l - 0.2592) - (1.323 + 1.289 * z ^ 2)| ≤ 0.0132 := by
  have a := sum_range_sub_log_div_le (h.trans_lt (by norm_num)) 10
  --> a : |1 / 2 * log ((1 + z) / (1 - z)) - ∑ i ∈ Finset.range 10, z ^ (2 * i + 1) / (2 * ↑i + 1)| ≤ |z| ^ (2 * 10 + 1) / (1 - z ^ 2)
  obtain ⟨t, ht, e⟩ := exists_eq_mul (c := 0.0000051) (z := z ^ 3) (by norm_num) <| a.trans <| by
    --> ⊢ |z| ^ (2 * 10 + 1) / (1 - z ^ 2) ≤ 51e-7 * |z ^ 3|
    rw [show 2 * 10 + 1 = 18 + 3 from rfl, pow_add, mul_div_right_comm, abs_pow]; gcongr; grw [z2, h]; /-> ⊢ (1 / 2) ^ 18 / (1 - 1 / 4) ≤ 51e-7 -/ norm_num
  --> t : ℝ;  ht : |t| ≤ 51e-7
  --> e : 1 / 2 * log ((1 + z) / (1 - z)) - ∑ i ∈ Finset.range 10, z ^ (2 * i + 1) / (2 * ↑i + 1) = z ^ 3 * t
  refine ⟨2 * t + 2 * ∑ i ∈ Finset.range 9, (z ^ 2) ^ i / (2 * i + 3), ?_, ?_⟩
  --> ⊢ log ((1 + z) / (1 - z)) = z * (2 + z ^ 2 * (2 * t + 2 * ∑ i ∈ Finset.range 9, (z ^ 2) ^ i / (2 * ↑i + 3)))
  · norm_num [Finset.sum_range_succ] at e ⊢; /-> e : 1 / 2 * log ((1 + z) / (1 - z)) - (z + z ^ 3 / 3 + z ^ 5 / 5 + z ^ 7 / 7 + z ^ 9 / 9 + z ^ 11 / 11 + z ^ 13 / 13 + z ^ 15 / 15 + z ^ 17 / 17 + z ^ 19 / 19) = z ^ 3 * t  ⊢ log ((1 + z) / (1 - z)) = z * (2 + z ^ 2 * (2 * t + 2 * (1 / 3 + z ^ 2 / 5 + (z ^ 2) ^ 2 / 7 + (z ^ 2) ^ 3 / 9 + (z ^ 2) ^ 4 / 11 + (z ^ 2) ^ 5 / 13 + (z ^ 2) ^ 6 / 15 + (z ^ 2) ^ 7 / 17 + (z ^ 2) ^ 8 / 19))) -/ linear_combination 2 * e
  --> ⊢ |2 * t + 2 * ∑ i ∈ Finset.range 9, (z ^ 2) ^ i / (2 * ↑i + 3) - 0.72| ≤ 8e-2 ∧ |2 * t + 2 * ∑ i ∈ Finset.range 9, (z ^ 2) ^ i / (2 * ↑i + 3) - …| ≤ 22e-5 ∧ |2 * (2 * t + 2 * ∑ i ∈ Finset.range 9, (z ^ 2) ^ i / (2 * ↑i + 3)) + z ^ 2 * (0.72 * (2 * t + 2 * ∑ i ∈ Finset.range 9, (z ^ 2) ^ i / (2 * ↑i + 3)) - 0.2592) - (1.323 + 1.289 * z ^ 2)| ≤ 132e-4
  clear a e h
  obtain ⟨x, hx, e⟩ : ∃ x, |x| ≤ 1 ∧ z ^ 2 = (1 + x) / 8 :=
    ⟨8 * z ^ 2 - 1, abs_le.2 ⟨by linarith only [sq_nonneg z], by linarith only [z2]⟩, by ring⟩
  have p (k : ℕ) : |x ^ k| ≤ 1 := by grw [abs_pow, hx, one_pow]
  have := mul_le_mul_of_nonneg_left (le_of_abs_le (p 2)) (sq_nonneg x)
  --> this : x ^ 2 * x ^ 2 ≤ x ^ 2 * 1
  have := mul_le_mul_of_nonneg_left (le_of_abs_le hx) (sq_nonneg (2 * x + 1))
  --> this : (2 * x + 1) ^ 2 * x ≤ (2 * x + 1) ^ 2 * 1
  have := mul_le_mul_of_nonneg_left (neg_le_of_abs_le hx) (sq_nonneg (2 * x - 1))
  --> this : (2 * x - 1) ^ 2 * -1 ≤ (2 * x - 1) ^ 2 * x
  have := sq_nonneg (x ^ 2 - 1 / 2)
  --> this : 0 ≤ (x ^ 2 - 1 / 2) ^ 2
  have := sq_nonneg x
  --> this : 0 ≤ x ^ 2
  have p : ∀ k ∈ [1, 2, 5, 6, 7, 8, 9], |x ^ k| ≤ 1 := fun k _ => p k
  have xt : |x * t| ≤ 0.0000051 := by grw [abs_mul, hx, one_mul, ht]
  simp only [List.forall_mem_cons, abs_le, e] at p ht xt ⊢
  --> p : (-1 ≤ x ^ 1 ∧ x ^ 1 ≤ 1) ∧ (-1 ≤ x ^ 2 ∧ x ^ 2 ≤ 1) ∧ (-1 ≤ x ^ 5 ∧ x ^ 5 ≤ 1) ∧ (-1 ≤ x ^ 6 ∧ x ^ 6 ≤ 1) ∧ (-1 ≤ x ^ 7 ∧ x ^ 7 ≤ 1) ∧ (-1 ≤ x ^ 8 ∧ x ^ 8 ≤ 1) ∧ (-1 ≤ x ^ 9 ∧ x ^ 9 ≤ 1) ∧ ∀ x_1 ∈ [], -1 ≤ x ^ x_1 ∧ x ^ x_1 ≤ 1
  --> ht : -51e-7 ≤ t ∧ t ≤ 51e-7;  xt : -51e-7 ≤ x * t ∧ x * t ≤ 51e-7  ⊢ (long)
  norm_num only [Finset.sum_range_succ, Finset.sum_range_zero]
  casesm* _ ∧ _
  --> p : ∀ (k : ℕ), |x ^ k| ≤ 1;  left✝⁸ : -51e-7 ≤ t;  right✝⁹ : t ≤ 51e-7;  left✝⁷ : -51e-7 ≤ x * t
  --> right✝⁸ : x * t ≤ 51e-7;  left✝⁶ : -1 ≤ x ^ 1;  right✝⁷ : x ^ 1 ≤ 1;  left✝⁵ : -1 ≤ x ^ 2
  --> right✝⁶ : x ^ 2 ≤ 1;  left✝⁴ : -1 ≤ x ^ 5;  right✝⁵ : x ^ 5 ≤ 1;  left✝³ : -1 ≤ x ^ 6
  --> right✝⁴ : x ^ 6 ≤ 1;  left✝² : -1 ≤ x ^ 7;  right✝³ : x ^ 7 ≤ 1;  left✝¹ : -1 ≤ x ^ 8
  --> right✝² : x ^ 8 ≤ 1;  right✝¹ : ∀ x_1 ∈ [], -1 ≤ x ^ x_1 ∧ x ^ x_1 ≤ 1;  left✝ : -1 ≤ x ^ 9
  --> right✝ : x ^ 9 ≤ 1  ⊢ (long)
  clear e z2 hx
  and_intros <;> linarith

def boxCoxSeries (q s : ℚ) : List ℚ :=
  [2, q * 2, 0.666833 + q * q * 1.55 - s * (0.00022 + q / 100), q * 1.323, 0.388843, q * 1.289, 0.394658]

theorem boxCox_series {z : ℝ} (h : |z| ≤ 1 / 2) {q : ℚ} (q0 : (0 : ℝ) ≤ q) (q1 : q ≤ (0.011 : ℝ)) :
    |boxCox q (log ((1 + z) / (1 - z))) - (boxCoxSeries q 0).foldr (fun (c : ℚ) r => z * (c + r)) (0 : ℚ)| ≤
      (0.00022 + q / 100) * z ^ 2 * |z| := by
  have z0 := sq_nonneg z
  --> z0 : 0 ≤ z ^ 2
  have z2 : z ^ 2 ≤ 1 / 4 := by rw [← sq_abs]; grw [h]; /-> ⊢ (1 / 2) ^ 2 ≤ 1 / 4 -/ norm_num
  obtain ⟨l, e, a, b, c⟩ := artanh_approx h z2
  --> l : ℝ;  e : log ((1 + z) / (1 - z)) = z * (2 + z ^ 2 * l);  a : |l - 0.72| ≤ 8e-2
  --> b : |l - (0.666833 + 0.388843 * z ^ 2 + 0.394658 * (z ^ 2) ^ 2)| ≤ 22e-5
  --> c : |2 * l + z ^ 2 * (0.72 * l - 0.2592) - (1.323 + 1.289 * z ^ 2)| ≤ 132e-4
  rw [abs_le] at a c
  --> a : -8e-2 ≤ l - 0.72 ∧ l - 0.72 ≤ 8e-2
  --> c : -132e-4 ≤ … ∧ 2 * l + z ^ 2 * (0.72 * l - 0.2592) - (1.323 + 1.289 * z ^ 2) ≤ 132e-4
  have a2 := mul_le_mul_of_nonneg_left (sq_le_sq' a.1 a.2) z0
  --> a2 : z ^ 2 * (l - 0.72) ^ 2 ≤ z ^ 2 * 8e-2 ^ 2
  have l0 : 2 ≤ 2 + z ^ 2 * l := by linarith only [mul_le_mul_of_nonneg_left a.1 z0, z0]
  have l1 : 2 + z ^ 2 * l ≤ 2.2 := by linarith only [mul_le_mul_of_nonneg_left a.2 z0, z2]
  have hl : |2 + z ^ 2 * l| ≤ 2.2 := abs_le.2 ⟨by linarith only [l0], l1⟩
  have c : |2 * l + z ^ 2 * l ^ 2 / 2 - (1.323 + 1.289 * z ^ 2)| ≤ 0.014 :=
    abs_le.2 ⟨by linarith only [c.1, sq_nonneg (z * (l - 0.72))], by linarith only [c.2, a2, z2]⟩
  have f : |(2 + z ^ 2 * l) ^ 3 / 6 - 1.55| ≤ 0.23 :=
    abs_le.2 ⟨by linarith only [pow_le_pow_left₀ zero_le_two l0 3], by linarith only [pow_le_pow_left₀ (zero_le_two.trans l0) l1 3]⟩
  have d := boxCox_approx (x := z * (2 + z ^ 2 * l)) q0 q1 (by grw [abs_mul, h, hl]; /-> ⊢ 1 / 2 * 2.2 ≤ 1.1 -/ norm_num)
  --> d : |boxCox (↑q) (z * (2 + z ^ 2 * l)) - (z * (2 + z ^ 2 * l) + ↑q * (z * (2 + z ^ 2 * l)) ^ 2 / 2 + ↑q ^ 2 * (z * (2 + z ^ 2 * l)) ^ 3 / 6)| ≤ 1e-5 * ↑q * |z * (2 + z ^ 2 * l)| ^ 3
  grw [abs_mul z, hl] at d
  --> d : … ≤ 1e-5 * ↑q * (|z| * 2.2) ^ 3
  have key {B C D E F : ℝ} (b : |B| ≤ 0.00022) (c : |C| ≤ 0.014) (f : |F| ≤ 0.23) (d : |D| ≤ 0.00001 * q * (|z| * 2.2) ^ 3)
      (e : E = D + (B + q * (z * C + q * F)) * z ^ 3) : |E| ≤ (0.00022 + q / 100) * z ^ 2 * |z| := by
    have : |z * C + q * F| ≤ 1 / 2 * 0.014 + 0.011 * 0.23 := by grw [abs_add_le, abs_mul, abs_mul, c, f, h, abs_of_nonneg q0, q1]
    have : |B + q * (z * C + q * F)| ≤ 0.00022 + q * (1 / 2 * 0.014 + 0.011 * 0.23) := by
      grw [abs_add_le B, abs_mul, b, this, abs_of_nonneg q0]
    grw [e, abs_add_le, d, abs_mul, this, abs_pow, ← sq_abs z]
    --> ⊢ 1e-5 * ↑q * (|z| * 2.2) ^ 3 + (22e-5 + ↑q * (1 / 2 * 14e-3 + 11e-3 * 0.23)) * |z| ^ 3 ≤ (22e-5 + ↑q / 100) * |z| ^ 2 * |z|
    linarith only [mul_nonneg q0 (pow_nonneg (abs_nonneg z) 3)]
  exact key b c f d (by simp only [e, boxCoxSeries, List.foldr]; push_cast; ring)

/-- A bound on `boxCox q (log (Z w / Z v))`, from below if `0 ≤ m` and else from above. -/
def ratioBound (i j : ℤ) (q m v w : ℚ) : Frac :=
  let z : Frac := (w - v : ℚ) * ⟨[i, j].map (· * (v + w).den), [i, j].map fun k => (2000 - 2 * k) * (v + w).den + k * (v + w).num⟩
  (boxCoxSeries q (SignType.sign (m * (w - v)))).foldr (fun (c : ℚ) r => z * (c + r)) (0 : ℚ)

abbrev Near (v w : ℚ) : Prop := 0 < v ∧ v ≤ 3 * w ∧ w ≤ 3 * v

theorem ratioBound_spec {P u : ℝ} {i j : ℤ} {f : ℝ → ℝ} {q v w : ℚ} (P0 : 0 ≤ P) (P1 : P ≤ 1) (u0 : 0 ≤ u)
    (hu : i + u * j = 1000 * (1 + u) * P) (hf : ∀ s, exp (f s - f 0) = 1 + P * (exp s - 1)) (q0 : 0 ≤ q) (q1 : q ≤ 0.011)
    (m : ℚ) (h : Near v w) : ∃ x, (ratioBound i j q m v w).Is u x ∧ m * x ≤ m * boxCox q (f (log w) - f (log v)) := by
  obtain ⟨v0, vw, wv⟩ : (0 : ℝ) < v ∧ (v : ℝ) ≤ 3 * w ∧ (w : ℝ) ≤ 3 * v := mod_cast h
  have w0 : (0 : ℝ) < w := by linarith only [v0, vw]
  have pos {v : ℝ} (h : 0 < v) : 0 < 1 + P * (v - 1) := by rw [← exp_log h, ← hf]; /-> ⊢ 0 < rexp (f (log v) - f 0) -/ positivity
  have d : 0 < 2 + P * (v + w - 2) := by linarith only [pos v0, pos w0]
  obtain ⟨t, t0, ht⟩ : ∃ t ≥ 0, t * (2 + P * (v + w - 2)) = P := ⟨_, by positivity, div_mul_cancel₀ _ d.ne'⟩
  have hz : |(w - v) * t| ≤ 1 / 2 := by
    rw [abs_le, ← mul_le_mul_iff_of_pos_right d, ← mul_le_mul_iff_of_pos_right (c := 1 / 2) d, mul_assoc, ht]
    --> ⊢ -(1 / 2) * (2 + P * (↑v + ↑w - 2)) ≤ (↑w - ↑v) * P ∧ (↑w - ↑v) * P ≤ 1 / 2 * (2 + P * (↑v + ↑w - 2))
    constructor <;> nlinarith only [P0, P1, vw, wv]
  have e : f (log w) - f (log v) = log ((1 + (w - v) * t) / (1 - (w - v) * t)) := by
    rw [← log_exp (_ - _), ← sub_sub_sub_cancel_right _ _ (f 0), exp_sub, hf, hf, exp_log v0, exp_log w0]
    --> ⊢ log ((1 + P * (↑w - 1)) / (1 + P * (↑v - 1))) = log ((1 + (↑w - ↑v) * t) / (1 - (↑w - ↑v) * t))
    exact congrArg _ ((div_eq_div_iff (pos v0).ne' (by linarith only [le_of_abs_le hz])).2 (by linear_combination (v - w) * ht))
  refine ⟨_, .horner (.mul (.cast _) (y := t) ?_) _, ?_⟩
  --> ⊢ { num := List.map (fun x => x * ↑(v + w).den) [i, j], den := List.map (fun k => (2000 - 2 * k) * ↑(v + w).den + k * (v + w).num) [i, j] }.Is u t
  · have n : ((v + w).num : ℝ) = (v + w) * (v + w).den := mod_cast (v + w).mul_den_eq_num.symm
    have := (v + w).pos
    --> this : 0 < (v + w).den
    simp only [Frac.Is, List.map, polyVal]
    --> ⊢ 0 < ↑((2000 - 2 * i) * ↑(v + w).den + i * (v + w).num) + u * (↑((2000 - 2 * j) * ↑(v + w).den + j * (v + w).num) + u * 0) ∧ ↑(i * ↑(v + w).den) + u * (↑(j * ↑(v + w).den) + u * 0) = t * (↑((2000 - 2 * i) * ↑(v + w).den + i * (v + w).num) + u * (↑((2000 - 2 * j) * ↑(v + w).den + j * (v + w).num) + u * 0))
    push_cast [n, eq_sub_of_add_eq hu]
    exact ⟨lt_of_lt_of_eq (b := (v + w).den * (1000 * (1 + u) * (2 + P * (v + w - 2)))) (by positivity) (by ring),
      by linear_combination (-1000 * (1 + u) * (v + w).den) * ht⟩
  --> ⊢ ↑m * List.foldr (fun c r => ↑(w - v) * t * (↑c + r)) (↑0) (boxCoxSeries q ↑(SignType.sign (m * (w - v)))) ≤ …
  have a := mul_le_mul_of_nonneg_left (boxCox_series hz (q := q) (mod_cast q0) (by grw [q1]; norm_num)) (abs_nonneg (m : ℝ))
  --> a : |↑m| * |boxCox (↑q) (log ((1 + (↑w - ↑v) * t) / (1 - (↑w - ↑v) * t))) - List.foldr (fun c r => (↑w - ↑v) * t * (↑c + r)) (↑0) (boxCoxSeries q 0)| ≤ |↑m| * ((22e-5 + ↑q / 100) * ((↑w - ↑v) * t) ^ 2 * |(↑w - ↑v) * t|)
  have s := congrArg (Rat.cast (K := ℝ)) (sign_mul_self (m * (w - v)))
  --> s : ↑(↑(SignType.sign (m * (w - v))) * (m * (w - v))) = ↑|m * (w - v)|
  generalize (SignType.sign (m * (w - v)) : ℚ) = σ at s
  --> σ : ℚ;  s : ↑(σ * (m * (w - v))) = ↑|m * (w - v)|  ⊢ ↑m * List.foldr … (↑0) (boxCoxSeries q σ) ≤ …
  rw [← abs_mul, abs_mul _ t, abs_of_nonneg t0, ← e] at a
  --> a : |↑m * (boxCox (↑q) (f (log ↑w) - f (log ↑v)) - …)| ≤ |↑m| * (… * (|↑w - ↑v| * t))
  simp only [boxCoxSeries, List.foldr] at a ⊢
  --> a : |↑m * (… - (↑w - ↑v) * t * (↑2 + (↑w - ↑v) * t * (↑(q * 2) + (↑w - ↑v) * t * (↑(0.666833 + q * q * 1.55 - 0 * (22e-5 + q / 100)) + (↑w - ↑v) * t * (↑(q * 1.323) + (↑w - ↑v) * t * (↑0.388843 + (↑w - ↑v) * t * (↑(q * 1.289) + (↑w - ↑v) * t * (↑0.394658 + ↑0))))))))| ≤ …
  --> ⊢ ↑m * (↑(w - v) * t * (↑2 + ↑(w - v) * t * (↑(q * 2) + ↑(w - v) * t * (↑(0.666833 + q * q * 1.55 - σ * (22e-5 + q / 100)) + ↑(w - v) * t * (↑(q * 1.323) + ↑(w - v) * t * (↑0.388843 + ↑(w - v) * t * (↑(q * 1.289) + ↑(w - v) * t * (↑0.394658 + ↑0)))))))) ≤ …
  push_cast [abs_mul m] at a s ⊢
  --> a : |↑m * (… - (↑w - ↑v) * t * (2 + (↑w - ↑v) * t * (↑q * 2 + (↑w - ↑v) * t * (0.666833 + ↑q * ↑q * 1.55 - 0 * (22e-5 + ↑q / 100) + (↑w - ↑v) * t * (↑q * 1.323 + (↑w - ↑v) * t * (0.388843 + (↑w - ↑v) * t * (↑q * 1.289 + (↑w - ↑v) * t * (0.394658 + 0))))))))| ≤ …
  --> s : ↑σ * (↑m * (↑w - ↑v)) = |↑m| * |↑w - ↑v|
  --> ⊢ ↑m * ((↑w - ↑v) * t * (2 + (↑w - ↑v) * t * (↑q * 2 + (↑w - ↑v) * t * (0.666833 + ↑q * ↑q * 1.55 - ↑σ * (22e-5 + ↑q / 100) + (↑w - ↑v) * t * (↑q * 1.323 + (↑w - ↑v) * t * (0.388843 + (↑w - ↑v) * t * (↑q * 1.289 + (↑w - ↑v) * t * (0.394658 + 0)))))))) ≤ …
  linear_combination neg_le_of_abs_le a - (0.00022 + q / 100) * (w - v) ^ 2 * t ^ 3 * s

def cover (i : ℤ) : List ℤ → List (ℤ × ℤ)
  | [] => [(1000, i - 1)]
  | j :: l => (i, j) :: cover j l

theorem cover_spec {P : ℝ} (P1 : P ≤ 1) (l : List ℤ) (i : ℤ) (h : i ≤ 1000 * P) :
    ∃ e ∈ cover i l, ∃ u ≥ (0 : ℝ), e.1 + u * e.2 = 1000 * (1 + u) * P := by
  induction l generalizing i with
  | nil =>
    --> ⊢ ∃ e ∈ cover i [], ∃ u ≥ 0, ↑e.1 + u * ↑e.2 = 1000 * (1 + u) * P
    have h : 0 < 1000 * P + 1 - i := by linarith only [h]
    exact ⟨(1000, i - 1), .head _, (1000 - 1000 * P) / _, div_nonneg (by linarith only [P1]) h.le, by push_cast; /-> ⊢ 1000 + (1000 - 1000 * P) / (1000 * P + 1 - ↑i) * (↑i - 1) = 1000 * (1 + (1000 - 1000 * P) / (1000 * P + 1 - ↑i)) * P -/ field⟩
  | cons j l ih =>
    --> j : ℤ;  ih : ∀ (i : ℤ), ↑i ≤ 1000 * P → ∃ e ∈ cover i l, ∃ u ≥ 0, ↑e.1 + u * ↑e.2 = 1000 * (1 + u) * P
    --> ⊢ ∃ e ∈ cover i (j :: l), ∃ u ≥ 0, ↑e.1 + u * ↑e.2 = 1000 * (1 + u) * P
    obtain k | k := le_or_gt (j : ℝ) (1000 * P)
    --> k : ↑j ≤ 1000 * P
    · exact (ih j k).imp fun _ h => ⟨.tail _ h.1, h.2⟩
    --> k : 1000 * P < ↑j
    have k := sub_pos.2 k
    --> k : 0 < ↑j - 1000 * P
    exact ⟨(i, j), .head _, _, div_nonneg (sub_nonneg.2 h) k.le, by dsimp only; /-> ⊢ ↑i + (1000 * P - ↑i) / (↑j - 1000 * P) * ↑j = 1000 * (1 + (1000 * P - ↑i) / (↑j - 1000 * P)) * P -/ field⟩

/-- The list `n` splits the range of `1000 P`. -/
abbrev Certified (n : List ℤ) (q a b c ma mb mc ml m : ℚ) : Prop :=
  (0 ≤ q ∧ q ≤ 0.011) ∧ (∀ e ∈ [(1, a), (1, b), (3, c), (1, 3)], Near e.1 e.2) ∧ ∀ F ∈ (cover 0 n).map fun e => ratioBound e.1 e.2 q,
    ∀ f ∈ [F mc 3 c, m + ma * F ma 1 a + mb * F mb 1 b + mc * F mc 3 c * ((1 : ℚ) + q * F mc 1 3) + ml * F ml 1 3], ∀ k ∈ f.num, 0 ≤ k

variable {n : List ℤ} {q a b c ma mb mc ml m : ℚ} {S : Finset Site} {f : Finset Site → ℝ → ℝ} {g : ℝ → ℝ}

theorem OneSite.exists_prob (h : OneSite g) : ∃ P ≥ 0, P ≤ 1 ∧ ∀ s, exp (g s - g 0) = 1 + P * (exp s - 1) := by
  obtain ⟨a, ha, b, hb, h⟩ := h
  --> a : ℝ;  ha : a ≥ 0;  b : ℝ;  hb : b ≥ 0;  h : ∀ (s : ℝ), rexp (g s) = a + b * rexp s
  have h1 : 0 < a + b := by simpa [h] using exp_pos (g 0)
  exact ⟨b / (a + b), by positivity, by rw [div_le_one h1]; linarith, fun s => by rw [exp_sub, h, h, exp_zero, mul_one]; /-> s : ℝ  ⊢ (a + b * rexp s) / (a + b) = 1 + b / (a + b) * (rexp s - 1) -/ field⟩

theorem Certified.pointwise (h : Certified n q a b c ma mb mc ml m) (hg : OneSite g) :
    0 ≤ m + ma * boxCox q (g (log a) - g 0) + mb * boxCox q (g (log b) - g 0) +
      mc * boxCox q (g (log c) - g (log 3)) * exp (q * (g (log 3) - g 0)) + ml * boxCox q (g (log 3) - g 0) := by
  obtain ⟨P, P0, P1, hP⟩ := hg.exists_prob
  --> P : ℝ;  P0 : P ≥ 0;  P1 : P ≤ 1;  hP : ∀ (s : ℝ), rexp (g s - g 0) = 1 + P * (rexp s - 1)
  obtain ⟨e, he, u, u0, hu⟩ := cover_spec P1 n 0 (by simpa using P0)
  --> e : ℤ × ℤ;  he : e ∈ cover 0 n;  u : ℝ;  u0 : u ≥ 0;  hu : ↑e.1 + u * ↑e.2 = 1000 * (1 + u) * P
  have hF := List.mem_map_of_mem (f := fun e => ratioBound e.1 e.2 q) he
  --> hF : ratioBound e.1 e.2 q ∈ List.map (fun e => ratioBound e.1 e.2 q) (cover 0 n)
  have B m v w e := ratioBound_spec (v := v) (w := w) P0 P1 u0 hu hP h.1.1 h.1.2 m (h.2.1 (v, w) e)
  --> B : ∀ (m v w : ℚ), (v, w) ∈ [(1, a), (1, b), (3, c), (1, 3)] → ∃ x, (ratioBound e.1 e.2 q m v w).Is u x ∧ ↑m * x ≤ ↑m * boxCox (↑q) (g (log ↑w) - g (log ↑v))
  obtain ⟨xa, ia, la⟩ := B ma 1 a (by simp)
  --> xa : ℝ;  ia : (ratioBound e.1 e.2 q ma 1 a).Is u xa
  --> la : ↑ma * xa ≤ ↑ma * boxCox (↑q) (g (log ↑a) - g (log ↑1))
  obtain ⟨xb, ib, lb⟩ := B mb 1 b (by simp)
  --> xb : ℝ;  ib : (ratioBound e.1 e.2 q mb 1 b).Is u xb
  --> lb : ↑mb * xb ≤ ↑mb * boxCox (↑q) (g (log ↑b) - g (log ↑1))
  obtain ⟨xc, ic, lc⟩ := B mc 3 c (by simp)
  --> xc : ℝ;  ic : (ratioBound e.1 e.2 q mc 3 c).Is u xc
  --> lc : ↑mc * xc ≤ ↑mc * boxCox (↑q) (g (log ↑c) - g (log ↑3))
  obtain ⟨xd, id, ld⟩ := B mc 1 3 (by simp)
  --> xd : ℝ;  id : (ratioBound e.1 e.2 q mc 1 3).Is u xd
  --> ld : ↑mc * xd ≤ ↑mc * boxCox (↑q) (g (log ↑3) - g (log ↑1))
  obtain ⟨xl, il, ll⟩ := B ml 1 3 (by simp)
  --> xl : ℝ;  il : (ratioBound e.1 e.2 q ml 1 3).Is u xl
  --> ll : ↑ml * xl ≤ ↑ml * boxCox (↑q) (g (log ↑3) - g (log ↑1))
  have c0 := ic.nonneg u0 (h.2.2 _ hF _ (.head _))
  --> c0 : 0 ≤ xc
  have T := Frac.Is.nonneg (.add (.add (.add (.add (.cast _) (.mul (.cast _) ia)) (.mul (.cast _) ib))
    (.mul (.mul (.cast _) ic) (.add (.cast _) (.mul (.cast _) id)))) (.mul (.cast _) il)) u0 (h.2.2 _ hF _ (.tail _ (.head _)))
  --> T : 0 ≤ ↑m + ↑ma * xa + ↑mb * xb + ↑mc * xc * (↑1 + ↑q * xd) + ↑ml * xl
  simp only [Rat.cast_one, Rat.cast_ofNat, log_one] at la lb lc ld ll T
  --> la : ↑ma * xa ≤ ↑ma * boxCox (↑q) (g (log ↑a) - g 0)
  --> lb : ↑mb * xb ≤ ↑mb * boxCox (↑q) (g (log ↑b) - g 0)
  --> lc : ↑mc * xc ≤ ↑mc * boxCox (↑q) (g (log ↑c) - g (log 3))
  --> ld : ↑mc * xd ≤ ↑mc * boxCox (↑q) (g (log 3) - g 0)
  --> ll : ↑ml * xl ≤ ↑ml * boxCox (↑q) (g (log 3) - g 0)
  --> T : 0 ≤ ↑m + ↑ma * xa + ↑mb * xb + ↑mc * xc * (1 + ↑q * xd) + ↑ml * xl
  have q0 := h.1.1
  --> q0 : 0 ≤ q
  linear_combination T + la + lb + ll + exp (q * (g (log 3) - g 0)) * lc + q * xc * ld + mc * xc * mul_boxCox q (g (log 3) - g 0)

theorem avgSet_nonneg {f : Finset Site → ℝ} (h : ∀ A, 0 ≤ f A) : 0 ≤ avgSet S f :=
  div_nonneg (Finset.sum_nonneg fun A _ => h A) (by positivity)

theorem avgSet_const (x : ℝ) : avgSet S (fun _ => x) = x := by simp [avgSet]

theorem Certified.mean (h : Certified n 0 a b c ma mb mc ml m) (hf : ∀ A, OneSite (f A)) (hg : ∀ s, avgSet S (f · s) = g s) :
    0 ≤ m + ma * (g (log a) - g 0) + mb * (g (log b) - g 0) + mc * (g (log c) - g (log 3)) + ml * (g (log 3) - g 0) := by
  simpa [boxCox, avgSet_add, avgSet_sub, avgSet_const_mul, avgSet_const, hg] using avgSet_nonneg (S := S) fun A => h.pointwise (hf A)

theorem Certified.tilted (h : Certified n q a b c ma mb mc ml m) (hf : ∀ A, OneSite (f A)) {p : ℝ}
    (hg : ∀ s, expMean S p (f · s) = g s) (p0 : 0 < p) (hp : q = p) :
    0 ≤ p * m + ma * (exp (p * (g (log a) - g 0)) - 1) + mb * (exp (p * (g (log b) - g 0)) - 1) +
      mc * (exp (p * (g (log c) - g (log 3))) - 1) * exp (p * (g (log 3) - g 0)) + ml * (exp (p * (g (log 3) - g 0)) - 1) := by
  have this A : 0 ≤ ma * exp (p * f A (log a)) + mb * exp (p * f A (log b)) + mc * exp (p * f A (log c)) +
      (ml - mc) * exp (p * f A (log 3)) - (ma + mb + ml - p * m) * exp (p * f A 0) :=
    (mul_nonneg (h.pointwise (hf A)) (mul_pos p0 (exp_pos (p * f A 0))).le).trans_eq <| by
      --> A : Finset Site  ⊢ (long)
      simp only [hp, boxCox, if_neg p0.ne', mul_sub p, exp_sub]; field
  have := avgSet_nonneg (S := S) this
  --> this : 0 ≤ avgSet S fun A => …
  simp only [avgSet_add, avgSet_sub, avgSet_const_mul, ← exp_expMean p0, hg] at this
  --> this : 0 ≤ ↑ma * rexp (p * g (log ↑a)) + ↑mb * rexp (p * g (log ↑b)) + ↑mc * rexp (p * g (log ↑c)) + (↑ml - ↑mc) * rexp (p * g (log 3)) - (↑ma + ↑mb + ↑ml - p * ↑m) * rexp (p * g 0)
  exact (div_nonneg this (exp_nonneg (p * g 0))).trans_eq (by simp only [mul_sub p, exp_sub]; field)

theorem sub_le_of_oneSite (hf : ∀ A, OneSite (f A)) {p : ℝ} (hg : ∀ s, expMean S p (f · s) = g s) (p0 : 0 < p) {s t B : ℝ}
    (B0 : 0 ≤ B) (h : exp s ≤ exp B * exp t) : g s - g t ≤ B := by
  rw [← hg, ← hg]
  --> ⊢ ((expMean S p fun x => f x s) - expMean S p fun x => f x t) ≤ B
  refine expMean_sub_le p0 fun A => ?_
  --> A : Finset Site  ⊢ f A s - f A t ≤ B
  obtain ⟨a, ha, b, hb, e⟩ := hf A
  --> a : ℝ;  ha : a ≥ 0;  b : ℝ;  hb : b ≥ 0;  e : ∀ (s : ℝ), rexp (f A s) = a + b * rexp s
  rw [sub_le_iff_le_add, ← exp_le_exp, exp_add, e, e]
  --> ⊢ a + b * rexp s ≤ rexp B * (a + b * rexp t)
  nlinarith [one_le_exp B0]

theorem exists_expm1 {p D A B : ℝ} (p0 : 0 < p) (lo : -A ≤ D) (hi : D ≤ B) (h : p * A ≤ 0.012 ∧ 0 ≤ B ∧ p * B ≤ 0.012 := by norm_num) :
    ∃ x, exp (p * D) = 1 + x ∧ 0 ≤ x + p * A ∧ 0 ≤ 1.02 * p * B - x ∧ x - 0.513 * x ^ 2 ≤ p * D ∧ p * D ≤ x - 0.487 * x ^ 2 := by
  obtain ⟨A1, B0, B1⟩ := h
  --> A1 : p * A ≤ 12e-3;  B0 : 0 ≤ B;  B1 : p * B ≤ 12e-3
  rw [← mul_le_mul_iff_of_pos_left p0] at lo hi
  --> lo : p * -A ≤ p * D;  hi : p * D ≤ p * B
  generalize p * D = d at lo hi
  --> d : ℝ;  lo : p * -A ≤ d;  hi : d ≤ p * B
  --> ⊢ ∃ x, rexp d = 1 + x ∧ 0 ≤ x + p * A ∧ 0 ≤ 1.02 * p * B - x ∧ x - 0.513 * x ^ 2 ≤ d ∧ d ≤ x - 0.487 * x ^ 2
  have pB := mul_nonneg p0.le B0
  --> pB : 0 ≤ p * B
  have x1 := le_of_abs_le (abs_exp_sub_one_sub_id_le (x := p * B) (by rw [abs_of_nonneg pB]; /-> ⊢ p * B ≤ 1 -/ linarith only [B1]))
  --> x1 : rexp (p * B) - 1 - p * B ≤ (p * B) ^ 2
  have x1 : 0 ≤ 1.02 * p * B - (exp d - 1) := by nlinarith only [x1, pB, B1, exp_le_exp.2 hi]
  have x0 : 0 ≤ exp d - 1 + p * A := by linarith only [lo, add_one_le_exp d]
  have hx : |1 - exp d| ≤ 0.0125 := abs_le.2 ⟨by linarith only [x1, B1], by linarith only [x0, A1]⟩
  have l := abs_log_sub_add_sum_range_le (hx.trans_lt (by norm_num)) 2
  --> l : |∑ i ∈ Finset.range 2, (1 - rexp d) ^ (i + 1) / (↑i + 1) + log (1 - (1 - rexp d))| ≤ |1 - rexp d| ^ (2 + 1) / (1 - |1 - rexp d|)
  have l := l.trans (c := |1 - exp d| ^ 2 * 0.0125 / (1 - 0.0125)) (by rw [pow_succ]; /-> ⊢ |1 - rexp d| ^ 2 * |1 - rexp d| / (1 - |1 - rexp d|) ≤ |1 - rexp d| ^ 2 * 125e-4 / (1 - 125e-4) -/ gcongr)
  --> l : … ≤ |1 - rexp d| ^ 2 * 125e-4 / (1 - 125e-4)
  rw [sq_abs, sub_sub_cancel, log_exp, abs_le] at l
  --> l : -((1 - rexp d) ^ 2 * 125e-4 / (1 - 125e-4)) ≤ … + d ∧ ∑ i ∈ Finset.range 2, (1 - rexp d) ^ (i + 1) / (↑i + 1) + d ≤ (1 - rexp d) ^ 2 * 125e-4 / (1 - 125e-4)
  norm_num only [Finset.sum_range_succ, Finset.sum_range_zero] at l
  --> l : -((1 - rexp d) ^ 2 * (1 / 80) / (79 / 80)) ≤ 0 + (1 - rexp d) ^ 1 / 1 + (1 - rexp d) ^ 2 / 2 + d ∧ 0 + (1 - rexp d) ^ 1 / 1 + (1 - rexp d) ^ 2 / 2 + d ≤ (1 - rexp d) ^ 2 * (1 / 80) / (79 / 80)
  exact ⟨_, by ring, x0, x1, by linarith only [l.1, sq_nonneg (1 - exp d)], by linarith only [l.2, sq_nonneg (1 - exp d)]⟩

theorem exists_ratio (hf : ∀ A, OneSite (f A)) {p : ℝ} (hg : ∀ s, expMean S p (f · s) = g s) (p0 : 0 < p) (v w A B : ℝ)
    (h : ∀ e ∈ [(v, w, A), (w, v, B)], 0 < e.1 ∧ 0 ≤ e.2.2 ∧ p * e.2.2 ≤ 0.012 ∧
      e.1 ≤ (∑ k ∈ Finset.range 7, e.2.2 ^ k / k.factorial) * e.2.1 := by norm_num [Finset.sum_range_succ, Nat.factorial]) :
    ∃ x, exp (p * (g (log w) - g (log v))) = 1 + x ∧ 0 ≤ x + p * A ∧ 0 ≤ 1.02 * p * B - x ∧
      x - 0.513 * x ^ 2 ≤ p * (g (log w) - g (log v)) ∧ p * (g (log w) - g (log v)) ≤ x - 0.487 * x ^ 2 := by
  simp only [List.forall_mem_cons] at h
  --> h : (0 < v ∧ 0 ≤ A ∧ p * A ≤ 12e-3 ∧ v ≤ (∑ x ∈ Finset.range 7, A ^ x / ↑x.factorial) * w) ∧ (0 < w ∧ 0 ≤ B ∧ p * B ≤ 12e-3 ∧ w ≤ (∑ x ∈ Finset.range 7, B ^ x / ↑x.factorial) * v) ∧ ∀ x ∈ [], 0 < x.1 ∧ 0 ≤ x.2.2 ∧ p * x.2.2 ≤ 12e-3 ∧ x.1 ≤ (∑ k ∈ Finset.range 7, x.2.2 ^ k / ↑k.factorial) * x.2.1
  obtain ⟨⟨v0, A0, A1, hA⟩, ⟨w0, B0, B1, hB⟩, -⟩ := h
  --> v0 : 0 < v;  A0 : 0 ≤ A;  A1 : p * A ≤ 12e-3
  --> hA : v ≤ (∑ x ∈ Finset.range 7, A ^ x / ↑x.factorial) * w;  w0 : 0 < w;  B0 : 0 ≤ B
  --> B1 : p * B ≤ 12e-3;  hB : w ≤ (∑ x ∈ Finset.range 7, B ^ x / ↑x.factorial) * v
  grw [sum_le_exp_of_nonneg A0] at hA
  --> hA : v ≤ rexp A * w
  grw [sum_le_exp_of_nonneg B0] at hB
  --> hB : w ≤ rexp B * v
  rw [← exp_log v0, ← exp_log w0] at hA hB
  --> hA : rexp (log v) ≤ rexp A * rexp (log w);  hB : rexp (log w) ≤ rexp B * rexp (log v)
  exact exists_expm1 p0 (by linarith only [sub_le_of_oneSite hf hg p0 A0 hA]) (sub_le_of_oneSite hf hg p0 B0 hB) ⟨A1, B0, B1⟩

/-- Taylor's formula shows that `x - exp t` has the sign `s`. -/
def ExpNear (s t x : ℝ) : Prop := |t| ≤ 1 ∧ t ^ 10 / 3000000 ≤ s * (x - ∑ k ∈ Finset.range 10, t ^ k / k.factorial)

theorem ExpNear.abs_le {s t x : ℝ} (h : ExpNear s t x) : ∃ y, |exp t - y| ≤ s * (x - y) := by
  refine ⟨_, (exp_bound h.1 (n := 10) (by norm_num)).trans (le_trans ?_ h.2)⟩
  --> ⊢ |t| ^ 10 * (↑(Nat.succ 10) / (↑(Nat.factorial 10) * ↑10)) ≤ t ^ 10 / 3000000
  rw [(by decide : Even 10).pow_abs]
  --> ⊢ t ^ 10 * (↑(Nat.succ 10) / (↑(Nat.factorial 10) * ↑10)) ≤ t ^ 10 / 3000000
  exact mul_le_mul_of_nonneg_left (by norm_num [Nat.factorial]) (by positivity)

theorem ExpNear.log_le {t x : ℝ} (h : ExpNear (-1) t x) (x0 : 0 < x) : log x ≤ t :=
  h.abs_le.elim fun _ h => (log_le_iff_le_exp x0).2 (by linarith only [neg_le_of_abs_le h])

theorem ExpNear.le_log {t x : ℝ} (h : ExpNear 1 t x) (x0 : 0 < x) : t ≤ log x :=
  h.abs_le.elim fun _ h => (le_log_iff_exp_le x0).2 (by linarith only [le_of_abs_le h])

def Dominated (r : ℝ) (g₀ g₁ g₂ : ℝ → ℝ) : Prop := ∀ s₀ s₁ s₂, r * s₁ ≤ (r - 1) * s₀ + s₂ → r * g₁ s₁ ≤ (r - 1) * g₀ s₀ + g₂ s₂

theorem Dominated.at_log {r : ℝ} {g₀ g₁ g₂ : ℝ → ℝ} (H : Dominated r g₀ g₁ g₂) (u v w t : ℝ)
    (h : 0 ≤ r ∧ 0 < u ∧ 0 < v ∧ 0 < w ∧ ExpNear (-1) t (v / u) ∧ ExpNear 1 (r * t) (w / u) := by
      norm_num [ExpNear, Finset.sum_range_succ, Nat.factorial, abs_le]) : r * g₁ (log v) ≤ (r - 1) * g₀ (log u) + g₂ (log w) := by
  obtain ⟨r0, u0, v0, w0, a, b⟩ := h
  --> r0 : 0 ≤ r;  u0 : 0 < u;  v0 : 0 < v;  w0 : 0 < w;  a : ExpNear (-1) t (v / u)
  --> b : ExpNear 1 (r * t) (w / u)
  have a := a.log_le (div_pos v0 u0)
  --> a : log (v / u) ≤ t
  have b := b.le_log (div_pos w0 u0)
  --> b : r * t ≤ log (w / u)
  rw [log_div (by positivity) u0.ne'] at a b
  --> a : log v - log u ≤ t;  b : r * t ≤ log w - log u
  exact H _ _ _ (by linear_combination r * a + b)

theorem expMean_mono_exponent {p q : ℝ} (p0 : 0 < p) (h : p ≤ q) (f : Finset Site → ℝ) : expMean S p f ≤ expMean S q f := by
  have q0 := p0.trans_le h
  --> q0 : 0 < q
  have e := exp_expMean (S := S) p0 f
  --> e : rexp (p * expMean S p f) = avgSet S fun A => rexp (p * f A)
  generalize expMean S p f = c at e
  --> c : ℝ;  e : rexp (p * c) = avgSet S fun A => rexp (p * f A)  ⊢ c ≤ expMean S q f
  have this A : 0 ≤ p / q / exp (q * c) * exp (q * f A) + (1 - p / q) - 1 / exp (p * c) * exp (p * f A) := by
    have := convexOn_exp.2 (Set.mem_univ (q * (f A - c))) (Set.mem_univ 0) (div_pos p0 q0).le
      (sub_nonneg.2 ((div_le_one q0).2 h)) (by ring)
    --> this : rexp ((p / q) • (q * (f A - c)) + (1 - p / q) • 0) ≤ (p / q) • rexp (q * (f A - c)) + (1 - p / q) • rexp 0
    simp only [smul_eq_mul, ← mul_assoc, div_mul_cancel₀ _ q0.ne', mul_zero, add_zero, exp_zero] at this
    --> this : rexp (p * (f A - c)) ≤ p / q * rexp (q * (f A - c)) + (1 - p / q) * 1
    simp only [mul_sub, exp_sub] at this
    --> this : rexp (p * f A) / rexp (p * c) ≤ p / q * (rexp (q * f A) / rexp (q * c)) + (1 - p / q) * 1
    linear_combination this
  have := avgSet_nonneg (S := S) this
  --> this : 0 ≤ avgSet S fun A => p / q / rexp (q * c) * rexp (q * f A) + (1 - p / q) - 1 / rexp (p * c) * rexp (p * f A)
  rw [avgSet_sub, avgSet_add, avgSet_const_mul, avgSet_const_mul, ← e, ← exp_expMean q0, avgSet_const,
    one_div_mul_cancel (exp_ne_zero _)] at this
  --> this : 0 ≤ p / q / rexp (q * c) * rexp (q * expMean S q f) + (1 - p / q) - 1
  rw [← mul_le_mul_iff_of_pos_left q0, ← exp_le_exp, ← one_le_div (exp_pos _), ← mul_le_mul_iff_of_pos_left (div_pos p0 q0)]
  --> ⊢ p / q * 1 ≤ p / q * (rexp (q * expMean S q f) / rexp (q * c))
  linear_combination this

end Chain

end

section

/-! `Admissible.step` for fixed exponents, with a third shift of the log-weights. Generated by search.py. -/

namespace Chain
open Real Problem

variable {S : Finset Site} {f : Finset Site → ℝ → ℝ} {g : ℝ → ℝ}

noncomputable def defect (g₀ g₁ g₂ : ℝ → ℝ) : ℝ := (4.51963 - 1) * (g₀ 0 + g₀ (log 3)) + (g₂ 0 + g₂ (log 3)) - 4.51963 * (g₁ 0 + g₁ (log 3))

namespace Case0

theorem certified0 : Certified [372] (0) (0.73668674289) (1.00001797032) (3.00000481261) (-6) (-130235.693653) (-130240.306347) (0.693653) (0) := by decide +kernel
theorem certified1 : Certified [239] (0.00190031) (0.69997200036) (1.00002598156) (3.00001421745) (6) (130235.683653) (130240.296347) (-1.693653) (0) := by decide +kernel
theorem certified2 : Certified [238] (0.00190031) (0.69997200036) (1.00002598156) (3.00001421745) (6.000015750602375904) (130235.683653) (130238.2767719895824726288) (-1.6936402100746565817744) (0) := by decide +kernel
theorem certified3 : Certified [999] (0.00190031) (0.69997200036) (1.00002598156) (3.00001421745) (1) (0) (0) (0.33) (0) := by decide +kernel
theorem certified4 : Certified [933] (0.00916947) (0.58470551091) (1.00005417868) (3.00004731925) (-6) (-130235.693653) (-130240.306347) (5.363557) (0) := by decide +kernel
theorem certified5 : Certified [932] (0.00916947) (0.58470551091) (1.00005417868) (3.00004731925) (-6.000201141846027648) (-130235.693653) (-130230.756291895944878083488) (5.3633048618795655896368) (0) := by decide +kernel

noncomputable def shifted (g : ℝ → ℝ) (a b c : ℝ) : ℝ := 6 * g (log a) + 130235.693653 * g (log b) + 130240.306347 * g (log c) - 130241 * (g 0 + g (log 3))

theorem shifted₀ (hf : ∀ A, OneSite (f A)) (hg : ∀ s, avgSet S (f · s) = g s) : shifted g 0.73668674289 1.00001797032 3.00000481261 ≤ 0.000000000 := by
  have := certified0.mean hf hg
  --> this : 0 ≤ ↑0 + ↑(-6) * (g (log ↑0.73668674289) - g 0) + ↑(-130235.693653) * (g (log ↑1.00001797032) - g 0) + ↑(-130240.306347) * (g (log ↑3.00000481261) - g (log 3)) + ↑0.693653 * (g (log 3) - g 0)
  push_cast [shifted] at this ⊢
  --> this : 0 ≤ 0 + -6 * (g (log 0.73668674289) - g 0) + -130235.693653 * (g (log 1.00001797032) - g 0) + -130240.306347 * (g (log 3.00000481261) - g (log 3)) + 0.693653 * (g (log 3) - g 0)
  --> ⊢ 6 * g (log 0.73668674289) + 130235.693653 * g (log 1.00001797032) + 130240.306347 * g (log 3.00000481261) - 130241 * (g 0 + g (log 3)) ≤ 0e-9
  linarith only [this]

theorem shifted₁ (hf : ∀ A, OneSite (f A)) (hg : ∀ s, expMean S 0.00190031 (f · s) = g s) (lo : 0 ≤ g (log 3) - g 0)
    (hi : g (log 3) - g 0 ≤ 0.008) : g (log 3) - g 0 ≤ shifted g 0.69997200036 1.00002598156 3.00001421745 := by
  have p : (0 : ℝ) < 0.00190031 := by norm_num
  obtain ⟨a, ea, -, a0, la, -⟩ := exists_ratio hf hg p 1 0.69997200036 1.1 0
  --> a : ℝ;  ea : rexp (190031e-8 * (g (log 0.69997200036) - g (log 1))) = 1 + a
  --> a0 : 0 ≤ 1.02 * 190031e-8 * 0 - a
  --> la : a - 0.513 * a ^ 2 ≤ 190031e-8 * (g (log 0.69997200036) - g (log 1))
  obtain ⟨b, eb, b0, b1, lb, -⟩ := exists_ratio hf hg p 1 1.00002598156 0 0.000030
  --> b : ℝ;  eb : rexp (190031e-8 * (g (log 1.00002598156) - g (log 1))) = 1 + b
  --> b0 : 0 ≤ b + 190031e-8 * 0;  b1 : 0 ≤ 1.02 * 190031e-8 * 30e-6 - b
  --> lb : b - 0.513 * b ^ 2 ≤ 190031e-8 * (g (log 1.00002598156) - g (log 1))
  obtain ⟨c, ec, c0, c1, lc, -⟩ := exists_ratio hf hg p 3 3.00001421745 0 0.000030
  --> c : ℝ;  ec : rexp (190031e-8 * (g (log 3.00001421745) - g (log 3))) = 1 + c
  --> c0 : 0 ≤ c + 190031e-8 * 0;  c1 : 0 ≤ 1.02 * 190031e-8 * 30e-6 - c
  --> lc : c - 0.513 * c ^ 2 ≤ 190031e-8 * (g (log 3.00001421745) - g (log 3))
  obtain ⟨y, ey, y0, y1, -, ly⟩ := exists_expm1 p (neg_zero.trans_le lo) hi
  --> y : ℝ;  ey : rexp (190031e-8 * (g (log 3) - g 0)) = 1 + y;  y0 : 0 ≤ y + 190031e-8 * 0
  --> y1 : 0 ≤ 1.02 * 190031e-8 * 8e-3 - y;  ly : 190031e-8 * (g (log 3) - g 0) ≤ y - 0.487 * y ^ 2
  have h0 := certified1.tilted hf hg p (by norm_num)
  --> h0 : 0 ≤ 190031e-8 * ↑0 + ↑6 * (rexp (190031e-8 * (g (log ↑0.69997200036) - g 0)) - 1) + ↑130235.683653 * (rexp (190031e-8 * (g (log ↑1.00002598156) - g 0)) - 1) + ↑130240.296347 * (rexp (190031e-8 * (g (log ↑3.00001421745) - g (log 3))) - 1) * rexp (190031e-8 * (g (log 3) - g 0)) + ↑(-1.693653) * (rexp (190031e-8 * (g (log 3) - g 0)) - 1)
  have h1 := certified2.tilted hf hg p (by norm_num)
  --> h1 : 0 ≤ 190031e-8 * ↑0 + ↑6.000015750602375904 * (rexp (190031e-8 * (g (log ↑0.69997200036) - g 0)) - 1) + ↑130235.683653 * (rexp (190031e-8 * (g (log ↑1.00002598156) - g 0)) - 1) + ↑130238.2767719895824726288 * (rexp (190031e-8 * (g (log ↑3.00001421745) - g (log 3))) - 1) * rexp (190031e-8 * (g (log 3) - g 0)) + ↑(-1.6936402100746565817744) * (rexp (190031e-8 * (g (log 3) - g 0)) - 1)
  have a1 := certified3.tilted hf hg p (by norm_num)
  --> a1 : 0 ≤ 190031e-8 * ↑0 + ↑1 * (rexp (190031e-8 * (g (log ↑0.69997200036) - g 0)) - 1) + ↑0 * (rexp (190031e-8 * (g (log ↑1.00002598156) - g 0)) - 1) + ↑0 * (rexp (190031e-8 * (g (log ↑3.00001421745) - g (log 3))) - 1) * rexp (190031e-8 * (g (log 3) - g 0)) + ↑0.33 * (rexp (190031e-8 * (g (log 3) - g 0)) - 1)
  rw [log_one] at ea eb la lb
  --> ea : rexp (190031e-8 * (g (log 0.69997200036) - g 0)) = 1 + a
  --> la : a - 0.513 * a ^ 2 ≤ 190031e-8 * (g (log 0.69997200036) - g 0)
  --> eb : rexp (190031e-8 * (g (log 1.00002598156) - g 0)) = 1 + b
  --> lb : b - 0.513 * b ^ 2 ≤ 190031e-8 * (g (log 1.00002598156) - g 0)
  push_cast [shifted, ea, eb, ec, ey] at h0 h1 a1 ⊢
  --> h0 : 0 ≤ 190031e-8 * 0 + 6 * (1 + a - 1) + 130235.683653 * (1 + b - 1) + 130240.296347 * (1 + c - 1) * (1 + y) + -1.693653 * (1 + y - 1)
  --> h1 : 0 ≤ 190031e-8 * 0 + 6.000015750602375904 * (1 + a - 1) + 130235.683653 * (1 + b - 1) + 130238.2767719895824726288 * (1 + c - 1) * (1 + y) + -1.6936402100746565817744 * (1 + y - 1)
  --> a1 : 0 ≤ 190031e-8 * 0 + 1 * (1 + a - 1) + 0 * (1 + b - 1) + 0 * (1 + c - 1) * (1 + y) + 0.33 * (1 + y - 1)
  --> ⊢ g (log 3) - g 0 ≤ 6 * g (log 0.69997200036) + 130235.693653 * g (log 1.00002598156) + 130240.306347 * g (log 3.00001421745) - 130241 * (g 0 + g (log 3))
  linarith only [la, lb, lc, ly, b0, c0, mul_nonneg h0 y1, mul_nonneg h1 y0, mul_nonneg a0 a1, mul_nonneg b0 b1, mul_nonneg c0 c1,
    mul_nonneg c0 (sq_nonneg y)]

theorem shifted₂ (hf : ∀ A, OneSite (f A)) (hg : ∀ s, expMean S 0.00916947 (f · s) = g s) (lo : 0 ≤ g (log 3) - g 0)
    (hi : g (log 3) - g 0 ≤ 0.008) : shifted g 0.58470551091 1.00005417868 3.00004731925 ≤ 4.669904 * (g (log 3) - g 0) + 0.000000000 := by
  have p : (0 : ℝ) < 0.00916947 := by norm_num
  obtain ⟨a, ea, -, -, -, la⟩ := exists_ratio hf hg p 1 0.58470551091 1.1 0
  --> a : ℝ;  ea : rexp (916947e-8 * (g (log 0.58470551091) - g (log 1))) = 1 + a
  --> la : 916947e-8 * (g (log 0.58470551091) - g (log 1)) ≤ a - 0.487 * a ^ 2
  obtain ⟨b, eb, -, -, -, lb⟩ := exists_ratio hf hg p 1 1.00005417868 0 1
  --> b : ℝ;  eb : rexp (916947e-8 * (g (log 1.00005417868) - g (log 1))) = 1 + b
  --> lb : 916947e-8 * (g (log 1.00005417868) - g (log 1)) ≤ b - 0.487 * b ^ 2
  obtain ⟨c, ec, c0, -, -, lc⟩ := exists_ratio hf hg p 3 3.00004731925 0 1
  --> c : ℝ;  ec : rexp (916947e-8 * (g (log 3.00004731925) - g (log 3))) = 1 + c
  --> c0 : 0 ≤ c + 916947e-8 * 0;  lc : 916947e-8 * (g (log 3.00004731925) - g (log 3)) ≤ c - 0.487 * c ^ 2
  obtain ⟨y, ey, y0, y1, ly, -⟩ := exists_expm1 p (neg_zero.trans_le lo) hi
  --> y : ℝ;  ey : rexp (916947e-8 * (g (log 3) - g 0)) = 1 + y;  y0 : 0 ≤ y + 916947e-8 * 0
  --> y1 : 0 ≤ 1.02 * 916947e-8 * 8e-3 - y;  ly : y - 0.513 * y ^ 2 ≤ 916947e-8 * (g (log 3) - g 0)
  have h0 := certified4.tilted hf hg p (by norm_num)
  --> h0 : 0 ≤ 916947e-8 * ↑0 + ↑(-6) * (rexp (916947e-8 * (g (log ↑0.58470551091) - g 0)) - 1) + ↑(-130235.693653) * (rexp (916947e-8 * (g (log ↑1.00005417868) - g 0)) - 1) + ↑(-130240.306347) * (rexp (916947e-8 * (g (log ↑3.00004731925) - g (log 3))) - 1) * rexp (916947e-8 * (g (log 3) - g 0)) + ↑5.363557 * (rexp (916947e-8 * (g (log 3) - g 0)) - 1)
  have h1 := certified5.tilted hf hg p (by norm_num)
  --> h1 : 0 ≤ 916947e-8 * ↑0 + ↑(-6.000201141846027648) * (rexp (916947e-8 * (g (log ↑0.58470551091) - g 0)) - 1) + ↑(-130235.693653) * (rexp (916947e-8 * (g (log ↑1.00005417868) - g 0)) - 1) + ↑(-130230.756291895944878083488) * (rexp (916947e-8 * (g (log ↑3.00004731925) - g (log 3))) - 1) * rexp (916947e-8 * (g (log 3) - g 0)) + ↑5.3633048618795655896368 * (rexp (916947e-8 * (g (log 3) - g 0)) - 1)
  rw [log_one] at ea eb la lb
  --> ea : rexp (916947e-8 * (g (log 0.58470551091) - g 0)) = 1 + a
  --> la : 916947e-8 * (g (log 0.58470551091) - g 0) ≤ a - 0.487 * a ^ 2
  --> eb : rexp (916947e-8 * (g (log 1.00005417868) - g 0)) = 1 + b
  --> lb : 916947e-8 * (g (log 1.00005417868) - g 0) ≤ b - 0.487 * b ^ 2
  push_cast [shifted, ea, eb, ec, ey] at h0 h1 ⊢
  --> h0 : 0 ≤ 916947e-8 * 0 + -6 * (1 + a - 1) + -130235.693653 * (1 + b - 1) + -130240.306347 * (1 + c - 1) * (1 + y) + 5.363557 * (1 + y - 1)
  --> h1 : 0 ≤ 916947e-8 * 0 + -6.000201141846027648 * (1 + a - 1) + -130235.693653 * (1 + b - 1) + -130230.756291895944878083488 * (1 + c - 1) * (1 + y) + 5.3633048618795655896368 * (1 + y - 1)
  --> ⊢ 6 * g (log 0.58470551091) + 130235.693653 * g (log 1.00005417868) + 130240.306347 * g (log 3.00004731925) - 130241 * (g 0 + g (log 3)) ≤ 4.669904 * (g (log 3) - g 0) + 0e-9
  linarith only [la, lb, lc, ly, sq_nonneg b, sq_nonneg c, mul_nonneg h0 y1, mul_nonneg h1 y0, sq_nonneg (a + 0.46 * y),
    mul_nonneg c0 y0, mul_nonneg (mul_nonneg c0 y0) y1]

theorem bound {f₀ f₁ f₂ : Finset Site → ℝ → ℝ} (h0 : ∀ A, OneSite (f₀ A)) (h1 : ∀ A, OneSite (f₁ A)) (h2 : ∀ A, OneSite (f₂ A))
    {g₀ g₁ g₂ : ℝ → ℝ} (e0 : ∀ s, avgSet S (f₀ · s) = g₀ s) (e1 : ∀ s, expMean S 0.00190031 (f₁ · s) = g₁ s)
    (e2 : ∀ s, expMean S 0.00916947 (f₂ · s) = g₂ s) (H : Dominated 4.51963 g₀ g₁ g₂) (G0 : 0 ≤ defect g₀ g₁ g₂) (a2 : 0 ≤ g₂ (log 3) - g₂ 0)
    (b2 : g₂ (log 3) - g₂ 0 ≤ g₁ (log 3) - g₁ 0) (lo : 0 ≤ g₁ (log 3) - g₁ 0) (hi : g₁ (log 3) - g₁ 0 ≤ 0.008) :
    0.00190031 * (g₁ (log 3) - g₁ 0) * (4.51963 * (g₁ (log 3) - g₁ 0) - 4.6699040 * (g₂ (log 3) - g₂ 0)) ≤ 2 * defect g₀ g₁ g₂ := by
  have s0 := shifted₀ h0 e0
  --> s0 : shifted g₀ 0.73668674289 1.00001797032 3.00000481261 ≤ 0e-9
  have s1 := shifted₁ h1 e1 (a2.trans b2) hi
  --> s1 : g₁ (log 3) - g₁ 0 ≤ shifted g₁ 0.69997200036 1.00002598156 3.00001421745
  have s2 := shifted₂ h2 e2 a2 (b2.trans hi)
  --> s2 : shifted g₂ 0.58470551091 1.00005417868 3.00004731925 ≤ 4.669904 * (g₂ (log 3) - g₂ 0) + 0e-9
  have a := H.at_log 0.73668674289 0.69997200036 0.58470551091 (-0.0511224232966)
  --> a : 4.51963 * g₁ (log 0.69997200036) ≤ (4.51963 - 1) * g₀ (log 0.73668674289) + g₂ (log 0.58470551091)
  have b := H.at_log 1.00001797032 1.00002598156 1.00005417868 (0.0000080110658)
  --> b : 4.51963 * g₁ (log 1.00002598156) ≤ (4.51963 - 1) * g₀ (log 1.00001797032) + g₂ (log 1.00005417868)
  have c := H.at_log 3.00000481261 3.00001421745 3.00004731925 (0.0000031349372)
  --> c : 4.51963 * g₁ (log 3.00001421745) ≤ (4.51963 - 1) * g₀ (log 3.00000481261) + g₂ (log 3.00004731925)
  have X : 4.51963 * (g₁ (log 3) - g₁ 0) - 4.6699040 * (g₂ (log 3) - g₂ 0) ≤ 131557 * defect g₀ g₁ g₂ := by
    simp only [shifted, defect] at s0 s1 s2 G0 ⊢
    --> G0 : 0 ≤ (4.51963 - 1) * (g₀ 0 + g₀ (log 3)) + (g₂ 0 + g₂ (log 3)) - 4.51963 * (g₁ 0 + g₁ (log 3))
    --> s0 : 6 * g₀ (log 0.73668674289) + 130235.693653 * g₀ (log 1.00001797032) + 130240.306347 * g₀ (log 3.00000481261) - 130241 * (g₀ 0 + g₀ (log 3)) ≤ 0e-9
    --> s1 : g₁ (log 3) - g₁ 0 ≤ 6 * g₁ (log 0.69997200036) + 130235.693653 * g₁ (log 1.00002598156) + 130240.306347 * g₁ (log 3.00001421745) - 130241 * (g₁ 0 + g₁ (log 3))
    --> s2 : 6 * g₂ (log 0.58470551091) + 130235.693653 * g₂ (log 1.00005417868) + 130240.306347 * g₂ (log 3.00004731925) - 130241 * (g₂ 0 + g₂ (log 3)) ≤ …
    --> ⊢ … ≤ 131557 * ((4.51963 - 1) * (g₀ 0 + g₀ (log 3)) + (g₂ 0 + g₂ (log 3)) - 4.51963 * (g₁ 0 + g₁ (log 3)))
    linarith only [s0, s1, s2, a, b, c, lo, G0, a2]
  linarith only [G0, mul_le_mul_of_nonneg_left X (a2.trans b2), mul_le_mul_of_nonneg_left hi G0]

end Case0

namespace Case1

theorem certified0 : Certified [4, 375] (0) (0.73699035071) (1.00022484783) (3.00006061804) (-6) (-10412.697333) (-10417.302667) (0.697333) (0.000000004) := by decide +kernel
theorem certified1 : Certified [256] (0.00190031) (0.70044449082) (1.00032476967) (3.00017848035) (6) (10412.687333) (10417.292667) (-1.697333) (0) := by decide +kernel
theorem certified2 : Certified [241] (0.00190031) (0.70044449082) (1.00032476967) (3.00017848035) (6.0001968825296988) (10412.687333) (10415.27346628634126946) (-1.69717277855593117298) (0) := by decide +kernel
theorem certified3 : Certified [999] (0.00190031) (0.70044449082) (1.00032476967) (3.00017848035) (1) (0) (0) (0.33) (0) := by decide +kernel
theorem certified4 : Certified [2, 5, 939] (0.00916947) (0.58564152441) (1.00067653701) (3.00059334893) (-6) (-10412.697333) (-10417.302667) (5.365439) (0.000008862) := by decide +kernel
theorem certified5 : Certified [8, 932] (0.00916947) (0.58564152441) (1.00067653701) (3.00059334893) (-6.0025142730753456) (-10412.697333) (-10407.7543734171737900596) (5.36228637050779452242) (0.000008862) := by decide +kernel

-- Left out here: 9 repetitive declarations (shifted, shifted₀, shifted₁, …, certified3).
end Case1
namespace Case2
theorem certified4 : Certified [25, 31] (0.00916947) (0.59651164639) (1.00733043858) (3.00672799673) (-6) (-940.715237) (-945.284763) (5.36286) (0.001322075) := by decide +kernel

-- Left out here: 7 repetitive declarations (certified5, shifted, shifted₀, …, le_expMid_of_near).
end Case2

def Tuned (q₁ q₂ r : ℝ) : Prop := 0 < q₁ ∧ q₁ = 0.00190031 ∧ 0 < q₂ ∧ q₂ = 0.00916947 ∧ 1 < r ∧ r = 4.51963

theorem Tuned.step {q₁ q₂ r : ℝ} (h : Tuned q₁ q₂ r) {f₀ f₁ f₂ : Finset Site → ℝ → ℝ}
    (h0 : ∀ A, OneSite (f₀ A)) (h1 : ∀ A, OneSite (f₁ A)) (h2 : ∀ A, OneSite (f₂ A)) {g₀ g₁ g₂ : ℝ → ℝ}
    (e0 : ∀ s, avgSet S (f₀ · s) = g₀ s) (e1 : ∀ s, expMean S q₁ (f₁ · s) = g₁ s)
    (e2 : ∀ s, expMean S q₂ (f₂ · s) = g₂ s)
    (H : ∀ s₀ s₁ s₂, r * s₁ = (r - 1) * s₀ + s₂ → r * g₁ s₁ ≤ (r - 1) * g₀ s₀ + g₂ s₂) :
    r * expMid q₁ (g₁ 0) (g₁ (log 3)) ≤ (r - 1) * ((g₀ 0 + g₀ (log 3)) / 2) + expMid q₂ (g₂ 0) (g₂ (log 3)) := by
  obtain ⟨p1, rfl, p2, rfl, -, rfl⟩ := h
  --> e1 : ∀ (s : ℝ), (expMean S 190031e-8 fun x => f₁ x s) = g₁ s;  p1 : 0 < 190031e-8
  --> e2 : ∀ (s : ℝ), (expMean S 916947e-8 fun x => f₂ x s) = g₂ s;  p2 : 0 < 916947e-8
  --> H : ∀ (s₀ s₁ s₂ : ℝ), 4.51963 * s₁ = (4.51963 - 1) * s₀ + s₂ → 4.51963 * g₁ s₁ ≤ (4.51963 - 1) * g₀ s₀ + g₂ s₂
  --> ⊢ 4.51963 * expMid 190031e-8 (g₁ 0) (g₁ (log 3)) ≤ (4.51963 - 1) * ((g₀ 0 + g₀ (log 3)) / 2) + expMid 916947e-8 (g₂ 0) (g₂ (log 3))
  have H : Dominated 4.51963 g₀ g₁ g₂ := fun u v w h => by
    --> u v w : ℝ;  h : 4.51963 * v ≤ (4.51963 - 1) * u + w  ⊢ 4.51963 * g₁ v ≤ (4.51963 - 1) * g₀ u + g₂ w
    linear_combination H u (((4.51963 - 1) * u + w) / 4.51963) w (by ring) + 4.51963 * sub_le_of_oneSite (s := v) (t := ((4.51963 - 1) * u + w) / 4.51963) h1 e1 p1 le_rfl
      (by rw [← exp_add, exp_le_exp]; /-> ⊢ v ≤ 0 + ((4.51963 - 1) * u + w) / 4.51963 -/ linear_combination h / 4.51963)
  have a1 := expMean_sub_le (S := S) p1 fun A => (h1 A).bounds.1
  --> a1 : ((expMean S 190031e-8 fun A => f₁ A 0) - expMean S 190031e-8 fun A => f₁ A (log 3)) ≤ 0
  have b1 := expMean_sub_le (S := S) p1 fun A => (h1 A).bounds.2
  --> b1 : ((expMean S 190031e-8 fun A => f₁ A (log 3)) - expMean S 190031e-8 fun A => f₁ A 0) ≤ 1.1
  have a2 := expMean_sub_le (S := S) p2 fun A => (h2 A).bounds.1
  --> a2 : ((expMean S 916947e-8 fun A => f₂ A 0) - expMean S 916947e-8 fun A => f₂ A (log 3)) ≤ 0
  have b2 := expMean_sub_le (S := S) p2 fun A => (h2 A).bounds.2
  --> b2 : ((expMean S 916947e-8 fun A => f₂ A (log 3)) - expMean S 916947e-8 fun A => f₂ A 0) ≤ 1.1
  simp only [e1, e2] at a1 b1 a2 b2
  --> a1 : g₁ 0 - g₁ (log 3) ≤ 0;  b1 : g₁ (log 3) - g₁ 0 ≤ 1.1;  a2 : g₂ 0 - g₂ (log 3) ≤ 0
  --> b2 : g₂ (log 3) - g₂ 0 ≤ 1.1
  rw [sub_nonpos, ← sub_nonneg] at a1 a2
  --> a1 : 0 ≤ g₁ (log 3) - g₁ 0;  a2 : 0 ≤ g₂ (log 3) - g₂ 0
  have G0 : 0 ≤ defect g₀ g₁ g₂ := by
    rw [defect]; /-> ⊢ 0 ≤ (4.51963 - 1) * (g₀ 0 + g₀ (log 3)) + (g₂ 0 + g₂ (log 3)) - 4.51963 * (g₁ 0 + g₁ (log 3)) -/ linarith only [H 0 0 0 (by norm_num), H (log 3) (log 3) (log 3) (le_of_eq (by ring))]
  have c0 := Case0.bound h0 h1 h2 e0 e1 e2 H G0 a2
  --> c0 : g₂ (log 3) - g₂ 0 ≤ g₁ (log 3) - g₁ 0 → 0 ≤ g₁ (log 3) - g₁ 0 → g₁ (log 3) - g₁ 0 ≤ 8e-3 → 190031e-8 * (g₁ (log 3) - g₁ 0) * (4.51963 * (g₁ (log 3) - g₁ 0) - 4.6699040 * (g₂ (log 3) - g₂ 0)) ≤ 2 * defect g₀ g₁ g₂
  have c1 := Case1.bound h0 h1 h2 e0 e1 e2 H G0 a2
  --> c1 : g₂ (log 3) - g₂ 0 ≤ g₁ (log 3) - g₁ 0 → 8e-3 ≤ g₁ (log 3) - g₁ 0 → g₁ (log 3) - g₁ 0 ≤ 0.1 → 190031e-8 * (g₁ (log 3) - g₁ 0) * (4.51963 * (g₁ (log 3) - g₁ 0) - 4.6699040 * (g₂ (log 3) - g₂ 0)) ≤ 2 * defect g₀ g₁ g₂
  have c2 := Case2.bound h0 h1 h2 e0 e1 e2 H G0 a2
  --> c2 : g₂ (log 3) - g₂ 0 ≤ g₁ (log 3) - g₁ 0 → 0.1 ≤ g₁ (log 3) - g₁ 0 → g₁ (log 3) - g₁ 0 ≤ 1.1 → 190031e-8 * (g₁ (log 3) - g₁ 0) * (4.51963 * (g₁ (log 3) - g₁ 0) - 4.6699040 * (g₂ (log 3) - g₂ 0)) ≤ 2 * defect g₀ g₁ g₂
  grw [expMid_le p1, ← le_expMid_of_near p2 (by nlinarith only [a2, b2])]
  --> ⊢ 4.51963 * ((g₁ 0 + g₁ (log 3)) / 2 + 190031e-8 * (g₁ (log 3) - g₁ 0) ^ 2 / 8) ≤ … + ((g₂ 0 + g₂ (log 3)) / 2 + 916947e-8 / (1 + 916947e-8 ^ 2 / 6) * (g₂ (log 3) - g₂ 0) ^ 2 / 8)
  generalize g₁ (log 3) - g₁ 0 = D₁, g₂ (log 3) - g₂ 0 = D₂ at *
  --> D₁ D₂ : ℝ;  a1 : 0 ≤ D₁;  b1 : D₁ ≤ 1.1;  a2 : 0 ≤ D₂;  b2 : D₂ ≤ 1.1
  --> c0 : D₂ ≤ D₁ → 0 ≤ D₁ → D₁ ≤ 8e-3 → 190031e-8 * D₁ * (4.51963 * D₁ - 4.6699040 * D₂) ≤ 2 * defect g₀ g₁ g₂
  --> c1 : D₂ ≤ D₁ → 8e-3 ≤ D₁ → D₁ ≤ 0.1 → 190031e-8 * D₁ * (4.51963 * D₁ - 4.6699040 * D₂) ≤ 2 * defect g₀ g₁ g₂
  --> c2 : D₂ ≤ D₁ → 0.1 ≤ D₁ → D₁ ≤ 1.1 → 190031e-8 * D₁ * (4.51963 * D₁ - 4.6699040 * D₂) ≤ 2 * defect g₀ g₁ g₂
  --> ⊢ 4.51963 * ((g₁ 0 + g₁ (log 3)) / 2 + 190031e-8 * D₁ ^ 2 / 8) ≤ … + ((g₂ 0 + g₂ (log 3)) / 2 + 916947e-8 / (1 + 916947e-8 ^ 2 / 6) * D₂ ^ 2 / 8)
  have X : 0.00190031 * D₁ * (4.51963 * D₁ - 4.6699040 * D₂) ≤ 2 * defect g₀ g₁ g₂ := by
    obtain h | h := le_total D₁ D₂
    --> h : D₁ ≤ D₂
    · linarith only [G0, mul_le_mul_of_nonneg_left h a1, sq_nonneg D₁]
    --> h : D₂ ≤ D₁
    exact (le_total D₁ 0.008).elim (c0 h a1) fun a => (le_total D₁ 0.1).elim (c1 h a) (c2 h · b1)
  rw [defect] at X
  --> X : … ≤ 2 * ((4.51963 - 1) * (g₀ 0 + g₀ (log 3)) + (g₂ 0 + g₂ (log 3)) - 4.51963 * (g₁ 0 + g₁ (log 3)))
  linarith only [X, sq_nonneg D₂, sq_nonneg (4.51963 * D₁ - 4.6699040 * D₂)]

theorem Tuned.tensor {q₁ q₂ r : ℝ} (h : Tuned q₁ q₂ r) {φ : (Site → ℝ) → ℝ}
    (h1 : ∀ (x : Site → ℝ) (z : Site), OneSite fun s => φ (x + Pi.single z s))
    (hc : ∀ x₀ x₁ x₂, (∀ z, r * x₁ z = (r - 1) * x₀ z + x₂ z) → r * φ x₁ ≤ (r - 1) * φ x₀ + φ x₂)
    (S : Finset Site) (x₀ x₁ x₂ : Site → ℝ) (hx : ∀ z, r * x₁ z = (r - 1) * x₀ z + x₂ z) :
    r * expMean S q₁ (fun A => φ (logField A + x₁)) ≤
      (r - 1) * avgSet S (fun A => φ (logField A + x₀)) + expMean S q₂ fun A => φ (logField A + x₂) := …  -- left out, as it's much like another proof

theorem Tuned.convex {q₁ q₂ r : ℝ} (h : Tuned q₁ q₂ r) (n : ℕ) :
    r * (log (M q₁ n) / q₁) ≤ (r - 1) * meanLog n + log (M q₂ n) / q₂ := …  -- left out, as it's much like another proof

def Wider (q₁ q₂ r : ℝ) : Prop := 0 < q₁ ∧ q₁ ≤ 0.00190031 ∧ 0 < q₂ ∧ 0.00916947 ≤ q₂ ∧ 1 < r ∧ r = 4.51963

theorem Wider.convex {q₁ q₂ r : ℝ} (h : Wider q₁ q₂ r) (n : ℕ) : r * (log (M q₁ n) / q₁) ≤ (r - 1) * meanLog n + log (M q₂ n) / q₂ := by
  obtain ⟨p1, a, -, b, -, rfl⟩ := h
  --> p1 : 0 < q₁;  a : q₁ ≤ 190031e-8;  b : 916947e-8 ≤ q₂
  --> ⊢ 4.51963 * (log (M q₁ n) / q₁) ≤ (4.51963 - 1) * meanLog n + log (M q₂ n) / q₂
  have m {p q : ℝ} (p0 : 0 < p) (h : p ≤ q) : log (M p n) / p ≤ log (M q n) / q := by
    rw [M_eq, M_eq]; /-> ⊢ log (avgSet (box n) fun A => rexp (p * logZ (logField A) n 0)) / p ≤ log (avgSet (box n) fun A => rexp (q * logZ (logField A) n 0)) / q -/ exact expMean_mono_exponent p0 h _
  linarith only [m p1 a, m (by norm_num) b, Tuned.convex (q₁ := 0.00190031) (q₂ := 0.00916947) (r := 4.51963) (by norm_num [Tuned]) n]

theorem Wider.lower {q₁ q₂ r Λ₁ Λ₂ : ℝ} (h : Wider q₁ q₂ r) (h1 : RateGe q₁ Λ₁) (h2 : RateLe q₂ Λ₂) :
    Lower ((r * Λ₁ / q₁ - Λ₂ / q₂) / (r - 1)) := …  -- left out, as it's much like another proof

end Chain

end

theorem tuned (H : Facts) (n : Numerics.NZ = 2) : Lower (1.378090408072) := by
  obtain ⟨a, b, c⟩ := H.2.2.2.2.2.2.2.2.2.2.2.2.2.2.2.2.1
  --> a : Numerics.expo 0 ≤ 190031e-8;  b : 916947e-8 ≤ Numerics.expo 1
  --> c : 1.378090408072 ≤ (4.51963 * Numerics.growth 0 (-1) / Numerics.expo 0 - Numerics.growth 1 1 / Numerics.expo 1) / (4.51963 - 1)
  have q z (hz : z < 2) := (Eng.model H (n ▸ hz)).pos.2.2.2.2.2.1
  --> q : ∀ (z : ℕ) (hz : z < 2), 0 < (Eng.model H ⋯).q
  exact c.trans (Chain.Wider.lower ⟨q 0 two_pos, a, q 1 one_lt_two, b, by norm_num, rfl⟩
    (Eng.rates H (n ▸ two_pos)).2 (Eng.rates H (n ▸ one_lt_two)).1)

theorem main : Facts → Lower (1.378090408072) :=
  fun H => tuned H literals.1
```

## Numerical facts for the upper bound

The proof assumes some finite numerical facts, as the proposition `Facts`, with their definitions in the namespace `Numerics`. They were checked in ball arithmetic by a generated program, which isn't shown.

Some assertions are random. `Passes d` says that those hold for a draw `d` of independent uniform numbers, whose law is `Chance.law`. Of them, `Facts` says only that they hold with probability above 10⁻⁹.

## Proof for the upper bound

What is the same as in the lower bound's proof, or nearly so, is left out.

```lean
theorem literals : Numerics.NZ = 1 ∧ Numerics.Claim = 1.378091014116 := ⟨rfl, rfl⟩

-- Left out here: 160 repetitive declarations (Run, Print, column, …, fact15).
section
namespace Eng

theorem fact_law (H : Facts) : (1 : ℝ) / 10 ^ 9 < Chance.law.real {d | Passes d} := H.2.2.2.2.2.2.2.2.2.2.2.2.2.2.2.2.1

-- Left out here: 524 repetitive declarations (mix, digits, iterate, …, lower).
end Eng
end

theorem main : Facts → Upper (1.378091014116) :=
  fun H => literals.2 ▸ Eng.upper H literals.1
```
